# Energy of the cluster LiSiNH₃⁻: bounds proved in Lean

## Problem

I want rigorous lower and upper bounds on the ground-state energy of the cluster LiSiNH₃⁻, in hartree. It has 28 electrons, whose total spin is free. The Hamiltonian is the nonrelativistic Coulomb one, with fixed point nuclei, and the energy includes their repulsion. The Lean file below gives their positions in bohr.

## Result

The exact value is between -364.082 and -352.5135. The bounds differ by 3.2% of the size of the lower one.

## The claim in Lean 4

```lean
import Mathlib

open MeasureTheory

abbrev Space := EuclideanSpace ℝ (Fin 3)

/-- `N` quantum particles: their masses, their potential energy, and a condition on their wave function. -/
structure Particles (N : ℕ) where
  mass : Fin N → ℝ
  potential : (Fin N → Space) → ℝ
  Allowed : ((Fin N → Space) → ℝ) → Prop

def Particles.IsState {N : ℕ} (S : Particles N) (ψ : (Fin N → Space) → ℝ) : Prop :=
  ContDiff ℝ (⊤ : ℕ∞) ψ ∧ HasCompactSupport ψ ∧ S.Allowed ψ ∧ ∫ x, ψ x ^ 2 = 1

noncomputable def kinetic {N : ℕ} (mass : Fin N → ℝ) (ψ : (Fin N → Space) → ℝ)
    (x : Fin N → Space) : ℝ :=
  ∑ i, ∑ k, fderiv ℝ ψ x (Pi.single i (EuclideanSpace.single k 1)) ^ 2 / (2 * mass i)

noncomputable def Particles.energy {N : ℕ} (S : Particles N) (ψ : (Fin N → Space) → ℝ) : ℝ :=
  ∫ x, (kinetic S.mass ψ x + S.potential x * ψ x ^ 2)

noncomputable def Particles.groundEnergy {N : ℕ} (S : Particles N) : ℝ :=
  sInf (S.energy '' {ψ | S.IsState ψ})

/-- The Pauli principle for electrons, of which the first `up` have spin up and the rest spin down. -/
def Pauli {N : ℕ} (up : ℕ) (ψ : (Fin N → Space) → ℝ) : Prop :=
  ∀ i j : Fin N, i ≠ j → (i.val < up ↔ j.val < up) → ∀ x, ψ (x ∘ Equiv.swap i j) = -ψ x

/-- The Coulomb energy of electrons at `x`, among nuclei given as (charge, position). -/
noncomputable def coulomb {N : ℕ} (nuclei : List (ℝ × Space)) (x : Fin N → Space) : ℝ :=
  ∑ i, ((∑ j ∈ Finset.Iio i, 1 / ‖x i - x j‖) - (nuclei.map fun n => n.1 / ‖x i - n.2‖).sum)

/-- The Coulomb repulsion of the nuclei, with each pair counted once. -/
noncomputable def nuclearRepulsion : List (ℝ × Space) → ℝ
  | [] => 0
  | n :: rest => (rest.map fun m => n.1 * m.1 / ‖n.2 - m.2‖).sum + nuclearRepulsion rest

/-- `N` electrons, `up` of them with spin up, among fixed nuclei. -/
noncomputable def molecule (N up : ℕ) (nuclei : List (ℝ × Space)) : Particles N where
  mass _ := 1
  potential x := coulomb nuclei x + nuclearRepulsion nuclei
  Allowed := Pauli up

/-- The same particles, with a further condition on their wave function. -/
def Particles.restrict {N : ℕ} (S : Particles N) (P : ((Fin N → Space) → ℝ) → Prop) : Particles N :=
  { S with Allowed := fun ψ => S.Allowed ψ ∧ P ψ }

/-- The same particles, with `V` added to their potential energy. -/
def Particles.perturb {N : ℕ} (S : Particles N) (V : (Fin N → Space) → ℝ) : Particles N :=
  { S with potential := fun x => S.potential x + V x }

/-- The energy levels, by the min-max principle. They are counted from 0, with multiplicity. -/
noncomputable def Particles.level {N : ℕ} (S : Particles N) (k : ℕ) : ℝ :=
  sInf {E | ∃ ψ : Fin (k + 1) → (Fin N → Space) → ℝ, ∀ c : Fin (k + 1) → ℝ, ∑ a, c a ^ 2 = 1 →
    S.IsState (∑ a, c a • ψ a) ∧ S.energy (∑ a, c a • ψ a) ≤ E}

noncomputable def mean {N : ℕ} (f ψ : (Fin N → Space) → ℝ) : ℝ :=
  ∫ x, f x * ψ x ^ 2

/-- The value of `A` in the ground state, or its least value if there are several: the lower limit of
`A ψ` as the energy of `ψ` tends to the lowest. -/
noncomputable def Particles.groundValue {N : ℕ} (S : Particles N) (A : ((Fin N → Space) → ℝ) → ℝ) : ℝ :=
  sSup {a | ∃ ε > 0, ∀ ψ, S.IsState ψ → S.energy ψ ≤ S.groundEnergy + ε → a ≤ A ψ}

noncomputable def nuclei : List (ℝ × Space) :=
  [(3, !₂[0.063, 0.604, -5.491]), (7, !₂[-0.088, 1.358, 2.47]), (14, !₂[-0.016, -1.121, 0.586]),
   (1, !₂[0.306, 3.141, 1.833]), (1, !₂[0.81, 0.063, -2.306]), (1, !₂[-0.466, 1.164, -8.556])]

noncomputable def quantity : ℝ :=
  (molecule 28 14 nuclei).groundEnergy

def Claim (bound : ℝ) : Prop :=
  bound ≤ quantity
```

## Numerical facts

These assertions were checked in ball arithmetic. The proof assumes them, as the proposition `Facts` about exact real numbers, with their definitions in the namespace `Numerics`. A body of `...` stands for an array in the certificate.

```python
bits = 128

# ---- Integrals of s-type Gaussians
def dd(x: Real, y: Real, z: Real) -> Real:
    return x*x+y*y+z*z
def p32(t: Real) -> Real:
    return t*sqrt(t)
def pf(a: Real, b: Real, d: Real) -> Real:
    return exp(-(a*b/(a+b)*d))
def mid(a: Real, b: Real, x: Real, y: Real) -> Real:
    return (a*x+b*y)/(a+b)
def ov(a: Real, b: Real, d: Real) -> Real:
    return p32(pi/(a+b))*pf(a,b,d)
def kin(a: Real, b: Real, d: Real) -> Real:
    m = a*b/(a+b)
    return ov(a,b,d)*(m*(6-4*m*d))
def kin2(a: Real, b: Real, d: Real) -> Real:
    m = a*b/(a+b)
    return ov(a,b,d)*(m*m*(60-80*m*d+16*m*m*d*d))
def ei(w: Real, d: Real) -> Real:
    return w*boys(0,d*w*w) if d < 0.00000000000001234567 else sqrt(pi)/2*erf(sqrt(d)*w)/sqrt(d)
def cou(a: Real, b: Real, d: Real) -> Real:
    return p32(pi/a)*p32(pi/b)*(2/sqrt(pi)*ei(1/sqrt(1/a+1/b),d))
def tw(i: Nat, j: Nat) -> Real:
    return 2 if j < i else 1
def Rx(A: Nat) -> Real:
    return 0.063 if A==0 else -0.088 if A==1 else -0.016 if A==2 else 0.306 if A==3 else 0.81 if A==4 else -0.466 if A==5 else -0.05
def Ry(A: Nat) -> Real:
    return 0.604 if A==0 else 1.358 if A==1 else -1.121 if A==2 else 3.141 if A==3 else 0.063 if A==4 else 1.164 if A==5 else -0.01
def Rz(A: Nat) -> Real:
    return -5.491 if A==0 else 2.47 if A==1 else 0.586 if A==2 else 1.833 if A==3 else -2.306 if A==4 else -8.556 if A==5 else 1.43
def Zc(A: Nat) -> Real:
    return 3 if A==0 else 7 if A==1 else 14 if A==2 else 1 if A<6 else 0

# ---- Upper bound: one Slater determinant
def nB() -> Nat: ...
def Ba(i: Nat) -> Real: ...
def Bx(i: Nat) -> Real: ...
def By(i: Nat) -> Real: ...
def Bz(i: Nat) -> Real: ...
def Bc(p: Nat, i: Nat) -> Real: ...
assert all(0 < Ba(i) for i in range(nB()))
@table(14, 14)
def BS(p: Nat, q: Nat) -> Real:
    return sum(Bc(p,i)*Bc(q,j)*ov(Ba(i),Ba(j),dd(Bx(i)-Bx(j),By(i)-By(j),Bz(i)-Bz(j))) for i in range(nB()) for j in range(nB()))
@table(14, 14)
def BL(j: Nat, i: Nat) -> Real:
    return (BS(j,i)-sum(BL(k,j)*BL(k,i) for k in range(j)))/sqrt(BS(j,j)-sum(BL(k,j)*BL(k,j) for k in range(j)))
@table(14, nB())
def BC(j: Nat, i: Nat) -> Real:
    return (Bc(j,i)-sum(BL(k,j)*BC(k,i) for k in range(j)))/sqrt(BS(j,j)-sum(BL(k,j)*BL(k,j) for k in range(j)))
assert all(0 < BS(j,j)-sum(BL(k,j)*BL(k,j) for k in range(j)) for j in range(14))
@table(nB(), nB())
def BD(i: Nat, j: Nat) -> Real:
    return sum(BC(p,i)*BC(p,j) for p in range(14))
@table(nB(), nB())
def BBf(i: Nat, j: Nat) -> Real:
    return pf(Ba(i),Ba(j),dd(Bx(i)-Bx(j),By(i)-By(j),Bz(i)-Bz(j)))
@table(nB(), nB())
def BBx(i: Nat, j: Nat) -> Real:
    return mid(Ba(i),Ba(j),Bx(i),Bx(j))
@table(nB(), nB())
def BBy(i: Nat, j: Nat) -> Real:
    return mid(Ba(i),Ba(j),By(i),By(j))
@table(nB(), nB())
def BBz(i: Nat, j: Nat) -> Real:
    return mid(Ba(i),Ba(j),Bz(i),Bz(j))
Ekin = sum(BD(i,j)*kin(Ba(i),Ba(j),dd(Bx(i)-Bx(j),By(i)-By(j),Bz(i)-Bz(j))) for i in range(nB()) for j in range(nB()))
def Enuc(A: Nat) -> Real:
    return sum(BD(i,j)*(BBf(i,j)*(p32(pi/(Ba(i)+Ba(j)))*(2/sqrt(pi)*ei(1/sqrt(1/(Ba(i)+Ba(j))),dd(BBx(i,j)-Rx(A),BBy(i,j)-Ry(A),BBz(i,j)-Rz(A)))))) for i in range(nB()) for j in range(nB()))
def eri(i: Nat, j: Nat, k: Nat, l: Nat) -> Real:
    return BBf(i,j)*BBf(k,l)*cou(Ba(i)+Ba(j),Ba(k)+Ba(l),dd(BBx(i,j)-BBx(k,l),BBy(i,j)-BBy(k,l),BBz(i,j)-BBz(k,l)))
def Eik(i: Nat, k: Nat) -> Real:
    return sum((tw(i,j)*sum((tw(k,l)*((2*BD(i,j)*BD(k,l)-(BD(i,l)*BD(j,k)+BD(i,k)*BD(j,l))/2)*eri(i,j,k,l)) if l <= k else 0) for l in range(nB())) if j <= i else 0) for j in range(nB()))
Eee = sum((tw(i,k)*Eik(i,k) if k <= i else 0) for k in range(nB()) for i in range(nB()))
Enn = sum(Zc(A)*Zc(B)/sqrt(dd(Rx(B)-Rx(A),Ry(B)-Ry(A),Rz(B)-Rz(A))) for A in range(6) for B in range(A))
assert show(Ekin-2*sum(Zc(A)*Enuc(A) for A in range(7))+Eee+Enn) < -352.5135

# ---- Long-range repulsion: position-dependent Onsager inequality
def nl() -> Nat: ...
def hn(l: Nat, a: Nat) -> Nat: ...
def hA(l: Nat, a: Nat) -> Nat: ...
def sn(l: Nat, a: Nat) -> Nat: ...
def sA(l: Nat, a: Nat, r: Nat) -> Nat: ...
def nk() -> Nat: ...
def nU() -> Nat: ...
def UA(t: Nat) -> Nat: ...
def lw(l: Nat) -> Real: ...
def lb(l: Nat) -> Real: ...
def leps(l: Nat) -> Real: ...
def ldl(l: Nat) -> Real: ...
def lout(l: Nat) -> Real: ...
def lamp(l: Nat) -> Real: ...
def rho(l: Nat, a: Nat) -> Real: ...
def hc(l: Nat, a: Nat, t: Nat) -> Real: ...
def he(l: Nat, a: Nat, t: Nat) -> Real: ...
def sc(l: Nat, a: Nat, r: Nat) -> Real: ...
def se(l: Nat, a: Nat, r: Nat) -> Real: ...
def kc(t: Nat) -> Real: ...
def kb(t: Nat) -> Real: ...
def wconst() -> Real: ...
def Uc(t: Nat) -> Real: ...
def Ua(t: Nat) -> Real: ...
def U0(A: Nat) -> Real: ...
def theta(A: Nat) -> Real: ...
assert all(0 <= lw(l) and 0 < lb(l) and 0 < leps(l) and 0 < ldl(l) and 0 <= lamp(l) and lamp(l)+3*lout(l)+leps(l) <= 1 and hn(l,3) == 1 and hc(l,3,0) == -1 and he(l,3,0) == 0 for l in range(nl()))
assert all(all(0 <= he(l,a,t) for t in range(hn(l,a))) and all(0 < se(l,a,r) for r in range(sn(l,a))) for l in range(nl()) for a in range(4))
def RR(A: Nat, B: Nat) -> Real:
    return sqrt(dd(Rx(A)-Rx(B),Ry(A)-Ry(B),Rz(A)-Rz(B)))
assert all(rho(l,0)+rho(l,1) <= RR(hA(l,0),hA(l,1)) and rho(l,0)+rho(l,2)+ldl(l) <= RR(hA(l,0),hA(l,2)) and rho(l,1)+rho(l,2)+ldl(l) <= RR(hA(l,1),hA(l,2)) for l in range(nl()))
def Ja(l: Nat, a: Nat, t: Nat, r: Nat) -> Real:
    return he(l,a,t)+se(l,a,r)
def Jc(l: Nat, a: Nat, t: Nat, r: Nat) -> Real:
    return hc(l,a,t)*sc(l,a,r)*pf(he(l,a,t),se(l,a,r),dd(Rx(hA(l,a))-Rx(sA(l,a,r)),Ry(hA(l,a))-Ry(sA(l,a,r)),Rz(hA(l,a))-Rz(sA(l,a,r))))
def Jx(l: Nat, a: Nat, t: Nat, r: Nat) -> Real:
    return mid(he(l,a,t),se(l,a,r),Rx(hA(l,a)),Rx(sA(l,a,r)))
def Jy(l: Nat, a: Nat, t: Nat, r: Nat) -> Real:
    return mid(he(l,a,t),se(l,a,r),Ry(hA(l,a)),Ry(sA(l,a,r)))
def Jz(l: Nat, a: Nat, t: Nat, r: Nat) -> Real:
    return mid(he(l,a,t),se(l,a,r),Rz(hA(l,a)),Rz(sA(l,a,r)))
def JI(l: Nat, a: Nat, e: Real, x: Real, y: Real, z: Real) -> Real:
    return sum(Jc(l,a,t,r)*ov(Ja(l,a,t,r),e,dd(Jx(l,a,t,r)-x,Jy(l,a,t,r)-y,Jz(l,a,t,r)-z)) for t in range(hn(l,a)) for r in range(sn(l,a)))
def JJ(l: Nat) -> Real:
    return sum(sc(l,a,r)*JI(l,a,se(l,a,r),Rx(sA(l,a,r)),Ry(sA(l,a,r)),Rz(sA(l,a,r))) for a in range(3) for r in range(sn(l,a)))+sum(Jc(l,b,t,r)*JI(l,a,Ja(l,b,t,r),Jx(l,b,t,r),Jy(l,b,t,r),Jz(l,b,t,r)) for a in range(4) for b in range(4) for t in range(hn(l,b)) for r in range(sn(l,b)))/leps(l)
@table(nl())
def nu(l: Nat) -> Real:
    return lw(l)/p32(pi/(2*lb(l)+2*lb(l)))
Eons = sum(nu(l)*JJ(l)/2+14*lw(l)*leps(l) for l in range(nl()))

# ---- Radial inequalities, by Taylor enclosures in s = r^2
def tm(k: Nat, e: Real, s: Real) -> Real:
    return e**k*exp(-(e*s)) if k < 5 else (real(1) if e == 0 else 0) if k == 5 else (0 if e == 0 else exp(-(e*s)))
def mo(k: Nat, c: Real, e: Real, s: Real) -> Real:
    return (abs(c) if k == 4 or k == 6 else c)*tm(k,e,s)
@table(nl(), 160)
def Vcf(l: Nat, r: Nat) -> Real:
    return nu(l)*sc(l,3,r)*p32(pi/(se(l,3,r)+2*lb(l)))
@table(nl(), 160)
def Vex(l: Nat, r: Nat) -> Real:
    return se(l,3,r)*(2*lb(l))/(se(l,3,r)+2*lb(l))
@table(nl(), 3, 16)
def Hcf(l: Nat, a: Nat, t: Nat) -> Real:
    return -nu(l)/2*hc(l,a,t)*p32(pi/(he(l,a,t)+4*lb(l)))
@table(nl(), 3, 16)
def Hex(l: Nat, a: Nat, t: Nat) -> Real:
    return he(l,a,t)*(4*lb(l))/(he(l,a,t)+4*lb(l))
def mV(A: Nat, k: Nat, s: Real) -> Real:
    return sum(sum((mo(k,Vcf(l,r),Vex(l,r),s) if sA(l,3,r) == A else 0) for r in range(sn(l,3)))+sum((mo(k,Hcf(l,a,t),Hex(l,a,t),s) if hA(l,a) == A else 0) for a in range(3) for t in range(hn(l,a))) for l in range(nl()))
def mU(A: Nat, k: Nat, s: Real) -> Real:
    return mV(A,k,s)+sum((mo(k,-Uc(t),Ua(t),s) if UA(t) == A else 0) for t in range(nU()))
def mK(k: Nat, s: Real) -> Real:
    return sum(mo(k,kc(t),kb(t),s) for t in range(nk()))
def mW(k: Nat, s: Real) -> Real:
    return sum(mo(k,lw(l),lb(l),s) for l in range(nl()))
def mH(l: Nat, a: Nat, k: Nat, s: Real) -> Real:
    return sum(mo(k,hc(l,a,t),he(l,a,t),s) for t in range(hn(l,a)))
assert all(0 <= kb(t) for t in range(nk())) and all(0 < Ua(t) and UA(t) < 7 for t in range(nU())) and all(0 <= theta(A) for A in range(7)) and all(all(hA(l,a) < 7 for a in range(3)) and all(sA(l,3,r) < 7 for r in range(sn(l,3))) for l in range(nl()))
def nr() -> Nat: ...
def rg(i: Nat) -> Real: ...
assert rg(0) == 0 and all(0 <= rg(i) and rg(i) < rg(i+1) for i in range(nr())) and 0 < rg(nr())
def sg(i: Nat) -> Real:
    return rg(i)**2
def er(i: Nat, a: Real, b: Real, c: Real) -> Real:
    return abs(a)*(sg(i+1)-sg(i))**2/2+abs(b)*(sg(i+1)-sg(i))**3/6+c*(sg(i+1)-sg(i))**4
def invlo(i: Nat, s: Real) -> Real:
    return 1/rg(i+1)+(sg(i+1)-s)/(2*rg(i+1)**3)
def invhi(i: Nat, s: Real) -> Real:
    return 1/rg(i)-(s-sg(i))/(rg(i)*rg(i+1)*(rg(i)+rg(i+1)))
def qq(A: Nat, i: Nat) -> Real:
    return theta(A)/(4*rg(i+1))-Zc(A)
def nlo(A: Nat, i: Nat, s: Real) -> Real:
    return qq(A,i)*(invlo(i,s) if 0 <= qq(A,i) else invhi(i,s))-theta(A)/(8*sg(i+1))
assert all((0 <= qq(A,i) or 0 < rg(i)) and U0(A) <= mU(A,0,sg(i))-er(i,mU(A,2,sg(i)),mU(A,3,sg(i)),mU(A,4,sg(i)))+min(nlo(A,i,sg(i)),nlo(A,i,sg(i+1))-mU(A,1,sg(i))*(sg(i+1)-sg(i))) for A in range(7) for i in range(nr()))
assert all(U0(A) <= mU(A,5,sg(nr()))-mU(A,6,sg(nr()))-Zc(A)/rg(nr()) for A in range(7))
def klo(i: Nat, s: Real) -> Real:
    return mK(0,sg(i))-mK(1,sg(i))*(s-sg(i))-er(i,mK(2,sg(i)),mK(3,sg(i)),mK(4,sg(i)))
def whi(i: Nat, s: Real) -> Real:
    return mW(0,sg(i))-mW(1,sg(i))*(s-sg(i))+er(i,mW(2,sg(i)),mW(3,sg(i)),mW(4,sg(i)))+wconst()
assert all(0 < klo(i,sg(i+e)) and whi(i,sg(i+e))+1/klo(i,sg(i+e)) <= invlo(i,sg(i+e)) for i in range(nr()) for e in range(2))
assert 0 < mK(5,sg(nr()))-mK(6,sg(nr())) and mW(5,sg(nr()))+mW(6,sg(nr()))+wconst()+1/(mK(5,sg(nr()))-mK(6,sg(nr()))) <= 0
def ramp(x: Real) -> Real:
    return min(1,max(0,1/2+x))
def her(l: Nat, a: Nat, i: Nat) -> Real:
    return abs(mH(l,a,1,sg(i)))*(sg(i+1)-sg(i))+er(i,mH(l,a,2,sg(i)),mH(l,a,3,sg(i)),mH(l,a,4,sg(i)))
assert all(all(her(l,a,i) <= min(mH(l,a,0,sg(i)),lout(l)+lamp(l)*ramp((rho(l,a)-rg(i+1))/ldl(l))-mH(l,a,0,sg(i))) for i in range(nr())) and mH(l,a,6,sg(nr())) <= min(mH(l,a,5,sg(nr())),lout(l)-mH(l,a,5,sg(nr()))) for l in range(nl()) for a in range(3))

# ---- Covering of the one-body potential by Gaussian Poincare and Hardy inequalities
def nX() -> Nat: ...
def nY() -> Nat: ...
def nR() -> Nat: ...
def ne() -> Nat: ...
def Xa(i: Nat) -> Real: ...
def Xx(i: Nat) -> Real: ...
def Xy(i: Nat) -> Real: ...
def Xz(i: Nat) -> Real: ...
def pc(b: Nat) -> Real: ...
def dc(A: Nat) -> Real: ...
def da(A: Nat) -> Real: ...
def mu() -> Real: ...
def eta() -> Real: ...
def tp() -> Real: ...
def edge(i: Nat) -> Real: ...
tau = (1-sum(theta(A) for A in range(7)))/2
kappa = sum(U0(A) for A in range(7))-mu()
assert all(0 < Xa(i) for i in range(nX())) and all(0 <= pc(b) for b in range(nR())) and all(0 <= dc(A) and 0 < da(A) for A in range(6)) and 0 < eta() and 0 < tp() and nY()+nR() <= nX()
@table(nU())
def Ux(t: Nat) -> Real:
    return Rx(UA(t))
@table(nU())
def Uy(t: Nat) -> Real:
    return Ry(UA(t))
@table(nU())
def Uz(t: Nat) -> Real:
    return Rz(UA(t))
nC = nR()+(6+nU())
@table(2, nC)
def Cc(f: Nat, t: Nat) -> Real:
    return (-pc(t) if f == 0 else pc(t)*Xa(nY()+t)) if t < nR() else (-dc(t-nR()) if f == 0 else -dc(t-nR())*da(t-nR())/2) if t-nR() < 6 else (0 if f == 0 else Uc(t-nR()-6))
@table(nC)
def Ca(t: Nat) -> Real:
    return Xa(nY()+t) if t < nR() else da(t-nR()) if t-nR() < 6 else Ua(t-nR()-6)
@table(nC)
def Cx(t: Nat) -> Real:
    return Xx(nY()+t) if t < nR() else Rx(t-nR()) if t-nR() < 6 else Ux(t-nR()-6)
@table(nC)
def Cy(t: Nat) -> Real:
    return Xy(nY()+t) if t < nR() else Ry(t-nR()) if t-nR() < 6 else Uy(t-nR()-6)
@table(nC)
def Cz(t: Nat) -> Real:
    return Xz(nY()+t) if t < nR() else Rz(t-nR()) if t-nR() < 6 else Uz(t-nR()-6)
def C0(f: Nat) -> Real:
    return 2*(tau-tp()) if f == 0 else kappa-eta()
def cut(t: Nat) -> Real: ...
@table(nC)
def cut2(t: Nat) -> Real:
    return 4/3*cut(t)
@table(2, nC)
def Cfar(f: Nat, t: Nat) -> Real:
    return min(Cc(f,t),0)*exp(-(Ca(t)*cut(t)))
def hardy(f: Nat, A: Nat, s: Real) -> Real:
    return 0 if f == 0 else dc(A)*exp(-(da(A)*s))/(8*(s+0.00000000000000000001))
def near(c: Real, a: Real, s: Real, q: Real, m: Real) -> Real:
    return c*exp(-(a*s))*(1-a*q if 0 <= c else 1+m*m*(1/2+m/3))
def box(f: Nat, x: Real, y: Real, z: Real, u: Real, v: Real, w: Real) -> Real:
    q = dd(u,v,w)
    q4 = 4*q
    @table(nC)
    def s(t: Nat) -> Real:
        return dd(x-Cx(t),y-Cy(t),z-Cz(t))
    def m(t: Nat) -> Real:
        return Ca(t)*(2*sqrt(s(t)*q)+q)
    @table(nC)
    def mode(t: Nat) -> Nat:
        return 0 if cut2(t)+q4 < s(t) else 1 if 2 < m(t) else 2
    @table(nC)
    def g(t: Nat) -> Real:
        return 2*Ca(t)*Cc(f,t)*exp(-(Ca(t)*s(t))) if mode(t) == 2 else 0
    return C0(f)+sum(hardy(f,A,dd(abs(x-Rx(A))+u,abs(y-Ry(A))+v,abs(z-Rz(A))+w)) for A in range(6))+sum((Cfar(f,t) if mode(t) == 0 else min(Cc(f,t),0)*exp(min(0,m(t)-Ca(t)*s(t))) if mode(t) == 1 else near(Cc(f,t),Ca(t),s(t),q,m(t))) for t in range(nC))-abs(sum((g(t)*(x-Cx(t)) if mode(t) == 2 else 0) for t in range(nC)))*u-abs(sum((g(t)*(y-Cy(t)) if mode(t) == 2 else 0) for t in range(nC)))*v-abs(sum((g(t)*(z-Cz(t)) if mode(t) == 2 else 0) for t in range(nC)))*w
def bad(n: Nat, f: Nat, x: Real, y: Real, z: Real, u: Real, v: Real, w: Real) -> Nat:
    return 1 if n == 0 else 0 if 0 < box(f,x,y,z,u,v,w) else (bad(n-1,f,x+u/2,y,z,u/2,v,w) if bad(n-1,f,x-u/2,y,z,u/2,v,w) == 0 else 1) if v <= u and w <= u else (bad(n-1,f,x,y+v/2,z,u,v/2,w) if bad(n-1,f,x,y-v/2,z,u,v/2,w) == 0 else 1) if w <= v else (bad(n-1,f,x,y,z+w/2,u,v,w/2) if bad(n-1,f,x,y,z-w/2,u,v,w/2) == 0 else 1)
def ec(i: Nat) -> Real:
    return (edge(i)+edge(i+1))/2
def eh(i: Nat) -> Real:
    return (edge(i+1)-edge(i))/2
assert all(bad(110,f,ec(n//ne()),ec(n%ne()),ec(k),eh(n//ne()),eh(n%ne()),eh(k)) == 0 for n in range(ne()*ne()) for k in range(ne()) for f in range(2))
assert edge(0) == -1000 and edge(ne()) == 1000 and all(0 < Ca(t) and abs(Cx(t)) <= 100 and abs(Cy(t)) <= 100 and abs(Cz(t)) <= 100 for t in range(nC)) and all(0 <= C0(f)+sum(min(Cc(f,t),0)*exp(-(Ca(t)*810000)) for t in range(nC)) for f in range(2))

# ---- Orbitals
def nP() -> Nat: ...
def nm() -> Nat: ...
def vP(k: Nat, i: Nat) -> Real: ...
def vE(k: Nat, i: Nat) -> Real: ...
nM = nP()+nY()
assert nP()+nY()+nR() <= nm()
@table(nm(), nX())
def Cv(k: Nat, i: Nat) -> Real:
    return vP(k,i) if k < nP() else (real(1) if i == k-nP() else 0) if k < nP()+nY()+nR() else vE(k-(nP()+nY()+nR()),i)
@table(nX(), nX())
def XS(i: Nat, j: Nat) -> Real:
    return ov(Xa(i),Xa(j),dd(Xx(i)-Xx(j),Xy(i)-Xy(j),Xz(i)-Xz(j)))
@table(nm(), nX())
def vX(k: Nat, i: Nat) -> Real:
    return sum(Cv(k,j)*XS(i,j) for j in range(nX()))
@table(nM, nM)
def vS(k: Nat, l: Nat) -> Real:
    return sum(Cv(k,i)*vX(l,i) for i in range(nX()))
def T0(p: Nat, k: Nat) -> Real: ...
@table(nM, nM)
def TS(p: Nat, k: Nat) -> Real:
    return sum(T0(p,l)*vS(k,l) for l in range(nM))
@table(nM, nM)
def OS(p: Nat, q: Nat) -> Real:
    return sum(T0(p,k)*TS(q,k) for k in range(nM))
@table(nM, nM)
def OL(j: Nat, i: Nat) -> Real:
    return (OS(j,i)-sum(OL(k,j)*OL(k,i) for k in range(j)))/sqrt(OS(j,j)-sum(OL(k,j)*OL(k,j) for k in range(j)))
@table(nM, nM)
def OC(j: Nat, i: Nat) -> Real:
    return (T0(j,i)-sum(OL(k,j)*OC(k,i) for k in range(j)))/sqrt(OS(j,j)-sum(OL(k,j)*OL(k,j) for k in range(j)))
assert all(0 < OS(j,j)-sum(OL(k,j)*OL(k,j) for k in range(j)) for j in range(nM))
@table(nM, nY())
def oy(p: Nat, a: Nat) -> Real:
    return sum(OC(p,l)*vS(nP()+a,l) for l in range(nM))

# ---- Short-range repulsion: Bazley-type inequality, with weight k(r)
def off(a: Nat) -> Nat: ...
def cnt(a: Nat) -> Nat: ...
def pu(n: Nat) -> Nat: ...
def pv(n: Nat) -> Nat: ...
def pid(n: Nat) -> Nat: ...
def psw(n: Nat) -> Nat: ...
def Yd(n: Nat, i: Nat, j: Nat) -> Real: ...
def Yn(a: Nat) -> Real: ...
nQ = off(nY())
assert off(0) == 0 and all(off(a+1) == off(a)+cnt(a) and all(pu(off(a)+r) == a for r in range(cnt(a))) for a in range(nY())) and all(pu(n) < nY() and pv(n) < nY() for n in range(nQ))
@table(nP(), nP(), nQ)
def Yc(i: Nat, j: Nat, n: Nat) -> Real:
    return Yn(pu(n))*Yn(pv(n))*(Yd(pid(n),i,j) if psw(n) == 0 else Yd(pid(n),j,i))
@table(nX(), nX())
def XXf(i: Nat, j: Nat) -> Real:
    return pf(Xa(i),Xa(j),dd(Xx(i)-Xx(j),Xy(i)-Xy(j),Xz(i)-Xz(j)))
@table(nX(), nX())
def XXx(i: Nat, j: Nat) -> Real:
    return mid(Xa(i),Xa(j),Xx(i),Xx(j))
@table(nX(), nX())
def XXy(i: Nat, j: Nat) -> Real:
    return mid(Xa(i),Xa(j),Xy(i),Xy(j))
@table(nX(), nX())
def XXz(i: Nat, j: Nat) -> Real:
    return mid(Xa(i),Xa(j),Xz(i),Xz(j))
def two(b: Real, p: Real, s: Real, d: Real) -> Real:
    return p32(pi*pi/(p+b*s))*exp(-(p*b/(p+b*s)*d))
def ksum(p: Real, s: Real, d: Real) -> Real:
    return sum(kc(t)*two(kb(t),p,s,d) for t in range(nk()))
def kint(i: Nat, j: Nat, k: Nat, l: Nat) -> Real:
    return XXf(i,j)*XXf(k,l)*ksum((Xa(i)+Xa(j))*(Xa(k)+Xa(l)),(Xa(i)+Xa(j))+(Xa(k)+Xa(l)),dd(XXx(i,j)-XXx(k,l),XXy(i,j)-XXy(k,l),XXz(i,j)-XXz(k,l)))
@table(nQ, nQ)
def Kt(n: Nat, m: Nat) -> Real:
    return tw(n,m)*kint(pu(n),pu(m),pv(n),pv(m)) if m <= n else 0
@table(nQ, nP(), nP())
def KY(n: Nat, k: Nat, l: Nat) -> Real:
    return sum(Kt(n,m)*Yc(k,l,m) for m in range(n+1))
@table(nP(), nP(), nP(), nP())
def KK(i: Nat, j: Nat, k: Nat, l: Nat) -> Real:
    return sum(Yc(i,j,n)*KY(n,k,l) for n in range(nQ))
@table(nP(), nP(), nM, nY())
def Yh(i: Nat, j: Nat, q: Nat, a: Nat) -> Real:
    return sum(Yc(i,j,off(a)+r)*oy(q,pv(off(a)+r)) for r in range(cnt(a)))
@table(nP(), nP(), nM, nM)
def Y0(i: Nat, j: Nat, p: Nat, q: Nat) -> Real:
    return sum(oy(p,a)*Yh(i,j,q,a) for a in range(nY()))
def Ys(i: Nat, j: Nat, p: Nat, q: Nat) -> Real:
    return (Y0(i,j,p,q)+Y0(j,i,q,p))/2

# ---- Fermionic sums of squares
def e1(a: Nat) -> Real: ...
def e2(a: Nat) -> Real: ...
def uu(i: Nat, j: Nat) -> Real: ...
def Ga(r: Nat, i: Nat, j: Nat) -> Real: ...
def Gb(r: Nat, i: Nat, j: Nat) -> Real: ...
assert all(0 < e1(a) and 0 < e2(a) for a in range(nY())) and all(all(0 < uu(i,j) for i in range(nP())) and sum(2/uu(i,j) for i in range(nP())) <= 1 for j in range(nP()))
@table(nP(), nP(), nY(), nY())
def tq(i: Nat, j: Nat, a: Nat, b: Nat) -> Real:
    return e1(a)*Ys(i,j,nP()+a,nP()+b)/(e1(a)**2+e1(b)**2)
@table(nY(), nY(), nP(), nP())
def tr(b: Nat, a: Nat, i: Nat, j: Nat) -> Real:
    return tq(i,j,a,b)
@table(nY(), nY(), nP(), nP())
def tu(b: Nat, a: Nat, i: Nat, j: Nat) -> Real:
    return (uu(i,j)+uu(j,i)-1)*(2*tq(i,j,a,b)-tq(j,i,a,b))
@table(nY(), nP(), nP(), nP())
def ts(a: Nat, i: Nat, j: Nat, k: Nat) -> Real:
    return Ys(i,j,nP()+a,k)/e2(a)
def GA(i: Nat, j: Nat, k: Nat, l: Nat) -> Real:
    return sum(Ga(r,i,j)*Ga(r,k,l) for r in range(nP()*nP()))
def GB(i: Nat, j: Nat, k: Nat, l: Nat) -> Real:
    return sum(Gb(r,i,j)*Gb(r,k,l) for r in range(nP()*nP()))
@table(nP(), nP(), nP(), nP())
def AA(i: Nat, j: Nat, k: Nat, l: Nat) -> Real:
    return Ys(i,j,k,l)-KK(i,j,k,l)/2-sum(tq(i,j,a,b)*tq(k,l,a,b) for a in range(nY()) for b in range(nY()))-GA(k,i,j,l)/2+GB(k,i,j,l)/2+GB(l,i,j,k)
def Bq(a: Nat, i: Nat, j: Nat, k: Nat, l: Nat) -> Real:
    return sum(ts(a,j,m,k)*ts(a,l,m,i)-ts(a,i,j,m)*ts(a,k,l,m)-2*(ts(a,m,j,l)*ts(a,m,k,i))+ts(a,j,m,l)*ts(a,m,k,i)+ts(a,m,j,l)*ts(a,k,m,i) for m in range(nP()))
@table(nP(), nP(), nP(), nP())
def VV(i: Nat, j: Nat, k: Nat, l: Nat) -> Real:
    return AA(i,j,k,l)+sum(Bq(a,i,j,k,l) for a in range(nY()))
assert psd(nP()*nP(), lambda n, m: VV(n//nP(),n%nP(),m//nP(),m%nP())+VV(n%nP(),n//nP(),m%nP(),m//nP()))
@table(nP(), nP())
def hole(k: Nat, l: Nat) -> Real:
    return sum(ts(a,i,j,k)*(2*ts(a,i,j,l)-ts(a,j,i,l)) for a in range(nY()) for i in range(nP()) for j in range(nP()))
def fa(j: Nat, l: Nat) -> Real:
    return sum(2*AA(i,j,i,l)+2*AA(j,i,l,i)-AA(i,j,l,i)-AA(j,i,i,l) for i in range(nP()))
def Fpp(j: Nat, l: Nat) -> Real:
    return fa(j,l)+hole(j,l)-sum(GA(i,j,i,l) for i in range(nP()))/2-3/2*sum(GB(i,j,i,l) for i in range(nP()))
def Fqp(a: Nat, i: Nat) -> Real:
    return 2*e2(a)*sum(2*ts(a,i,k,k)-ts(a,k,i,k) for k in range(nP()))
def Fqq(b: Nat, c: Nat) -> Real:
    return -sum(tr(b,a,i,j)*tu(c,a,i,j) for a in range(nY()) for i in range(nP()) for j in range(nP()))-(e1(b)**2+e2(b)**2 if b == c else 0)
@table(nM, nM)
def FF(p: Nat, q: Nat) -> Real:
    return (Fpp(p,q) if q < nP() else 0) if p < nP() else (Fqp(p-nP(),q) if q < nP() else Fqq(p-nP(),q-nP()))
Esos = sum(fa(j,j)+2*hole(j,j) for j in range(nP()))
@table(nM, nM)
def FT(p: Nat, l: Nat) -> Real:
    return sum(OC(q,l)*FF(p,q) for q in range(nM))
def Fv(k: Nat, l: Nat) -> Real:
    return (sum(OC(p,k)*FT(p,l) for p in range(nM)) if l < nM else 0) if k < nM else 0
def nf() -> Nat: ...
def fc(n: Nat, k: Nat) -> Real: ...
@table(nf(), nX())
def fX(n: Nat, i: Nat) -> Real:
    return sum(fc(n,k)*Cv(k,i) for k in range(nm()))
Epauli = sum(fX(n,i)*fX(n,j)*XS(i,j) for n in range(nf()) for i in range(nX()) for j in range(nX()))
assert -364.082 <= show(Enn+378*wconst()-Eons+28*mu()-Esos-2*Epauli)

# ---- The one-body inequality, with residuals measured in L^2 and H^-1
def zx(k: Nat, i: Nat) -> Real: ...
def zy(k: Nat, i: Nat) -> Real: ...
def zg(k: Nat, i: Nat) -> Real: ...
def zm(k: Nat, l: Nat) -> Real: ...
@table(nX(), nU())
def XUf(i: Nat, j: Nat) -> Real:
    return pf(Xa(i),Ua(j),dd(Xx(i)-Ux(j),Xy(i)-Uy(j),Xz(i)-Uz(j)))
@table(nX(), nU())
def XUx(i: Nat, j: Nat) -> Real:
    return mid(Xa(i),Ua(j),Xx(i),Ux(j))
@table(nX(), nU())
def XUy(i: Nat, j: Nat) -> Real:
    return mid(Xa(i),Ua(j),Xy(i),Uy(j))
@table(nX(), nU())
def XUz(i: Nat, j: Nat) -> Real:
    return mid(Xa(i),Ua(j),Xz(i),Uz(j))
@table(nU(), nU())
def UUf(i: Nat, j: Nat) -> Real:
    return pf(Ua(i),Ua(j),dd(Ux(i)-Ux(j),Uy(i)-Uy(j),Uz(i)-Uz(j)))
@table(nU(), nU())
def UUx(i: Nat, j: Nat) -> Real:
    return mid(Ua(i),Ua(j),Ux(i),Ux(j))
@table(nU(), nU())
def UUy(i: Nat, j: Nat) -> Real:
    return mid(Ua(i),Ua(j),Uy(i),Uy(j))
@table(nU(), nU())
def UUz(i: Nat, j: Nat) -> Real:
    return mid(Ua(i),Ua(j),Uz(i),Uz(j))
def keep(s: Nat, t: Nat) -> Nat: ...
@table(nU(), nU())
def UUc(s: Nat, t: Nat) -> Real:
    return tw(s,t)*(Uc(s)*Uc(t)*UUf(s,t)) if t <= s else 0
@table(nU(), nU())
def UUw(s: Nat, t: Nat) -> Real:
    return UUc(s,t)*p32(pi/(Ua(s)+Ua(t)))
@table(nU(), nU())
def UUi(s: Nat, t: Nat) -> Real:
    return 1/(Ua(s)+Ua(t))
drop = sum((abs(UUc(s,t)) if keep(s,t) == 0 else 0) for s in range(nU()) for t in range(nU()))
def fast(c: Real, w: Real, d: Real) -> Real:
    return c/(p32(w)*exp(d/w))
def usum(w: Real, x: Real, y: Real, z: Real) -> Real:
    return sum((0 if keep(s,t) == 0 else fast(UUw(s,t),w+UUi(s,t),dd(x-UUx(s,t),y-UUy(s,t),z-UUz(s,t)))) for s in range(nU()) for t in range(s+1))
def MU0(i: Nat, j: Nat) -> Real:
    return tw(i,j)*(XXf(i,j)/p32(Xa(i)+Xa(j))*usum(1/(Xa(i)+Xa(j)),XXx(i,j),XXy(i,j),XXz(i,j))) if j <= i else 0
def wn(i: Nat) -> Real: ...
assert all(0 < wn(i) for i in range(nX()))
@table(nX(), nU(), nU())
def bb(i: Nat, s: Nat, t: Nat) -> Real:
    return 0 if keep(s,t) == 0 else XXf(i,i)/p32(Xa(i)+Xa(i))*fast(UUw(s,t),1/(Xa(i)+Xa(i))+UUi(s,t),dd(XXx(i,i)-UUx(s,t),XXy(i,i)-UUy(s,t),XXz(i,i)-UUz(s,t)))/wn(i)**2
@table(nU(), nU())
def UUa(s: Nat, t: Nat) -> Real:
    return abs(UUw(s,t))
def usum2(i: Nat, j: Nat, e: Real, w: Real, x: Real, y: Real, z: Real) -> Real:
    return sum((0 if keep(s,t) == 0 else 0 if UUa(s,t) < e or bb(i,s,t)*bb(j,s,t) < 1 else fast(UUw(s,t),w+UUi(s,t),dd(x-UUx(s,t),y-UUy(s,t),z-UUz(s,t)))) for s in range(nU()) for t in range(s+1))
def MU1(i: Nat, j: Nat) -> Real:
    return tw(i,j)*(XXf(i,j)/p32(Xa(i)+Xa(j))*usum2(i,j,wn(i)*wn(j)/XXf(i,j),1/(Xa(i)+Xa(j)),XXx(i,j),XXy(i,j),XXz(i,j))) if j <= i else 0
@table(nX(), nX())
def MUU(i: Nat, j: Nat) -> Real:
    return MU1(i,j)+(2*real(nU())**2*nX()*wn(i)**2 if i == j else 0)
@table(nX(), nX())
def MU(i: Nat, j: Nat) -> Real:
    return sum(Uc(t)*XUf(j,t)*ov(Xa(i),Xa(j)+Ua(t),dd(Xx(i)-XUx(j,t),Xy(i)-XUy(j,t),Xz(i)-XUz(j,t))) for t in range(nU()))
@table(nX(), nX())
def MLU(i: Nat, j: Nat) -> Real:
    return sum(Uc(t)*XUf(j,t)*kin(Xa(i),Xa(j)+Ua(t),dd(Xx(i)-XUx(j,t),Xy(i)-XUy(j,t),Xz(i)-XUz(j,t))) for t in range(nU()))
@table(nX(), nX())
def ML(i: Nat, j: Nat) -> Real:
    return kin(Xa(i),Xa(j),dd(Xx(i)-Xx(j),Xy(i)-Xy(j),Xz(i)-Xz(j)))
@table(nX(), nX())
def MLL(i: Nat, j: Nat) -> Real:
    return kin2(Xa(i),Xa(j),dd(Xx(i)-Xx(j),Xy(i)-Xy(j),Xz(i)-Xz(j)))
@table(nX(), nX())
def MC(i: Nat, j: Nat) -> Real:
    return cou(Xa(i),Xa(j),dd(Xx(i)-Xx(j),Xy(i)-Xy(j),Xz(i)-Xz(j)))/(4*pi)
@table(nX(), nX())
def MH(i: Nat, j: Nat) -> Real:
    return tau*ML(i,j)+MU(i,j)+(kappa-drop/eta())*XS(i,j)+(-1/eta())*MUU(i,j)
@table(nm(), nX())
def zp(k: Nat, i: Nat) -> Real:
    return tau*zx(k,i)+(-tp())*zy(k,i)
@table(nX(), nm())
def CvT(i: Nat, j: Nat) -> Real:
    return Cv(j,i)
@table(nm(), nX())
def z0(k: Nat, i: Nat) -> Real:
    return sum(zm(k,j)*CvT(i,j) for j in range(nm()))+(-tp())*zg(k,i)+(-kappa)*zx(k,i)
@table(nm(), nX())
def Ax(l: Nat, i: Nat) -> Real:
    return sum(zx(l,j)*MH(i,j) for j in range(nX()))
@table(nm(), nX())
def Ap(l: Nat, i: Nat) -> Real:
    return sum(zp(l,j)*MLL(i,j) for j in range(nX()))+2*sum(zx(l,j)*MLU(i,j) for j in range(nX()))+(-2)*sum(z0(l,j)*ML(i,j) for j in range(nX()))
@table(nm(), nX())
def A0(l: Nat, i: Nat) -> Real:
    return sum(z0(l,j)*XS(i,j) for j in range(nX()))+(-2)*sum(zx(l,j)*MU(i,j) for j in range(nX()))
@table(nm(), nX())
def Ay(l: Nat, i: Nat) -> Real:
    return sum(zy(l,j)*ML(i,j) for j in range(nX()))+(-2)*sum(zg(l,j)*XS(i,j) for j in range(nX()))
@table(nm(), nX())
def Ag(l: Nat, i: Nat) -> Real:
    return sum(zg(l,j)*MC(i,j) for j in range(nX()))
@table(nm(), nm())
def dv(l: Nat, j: Nat) -> Real:
    return (real(1) if l == j else 0)-sum(zx(l,i)*vX(j,i) for i in range(nX()))
@table(nR())
def pw(b: Nat) -> Real:
    return pc(b)*Xa(nY()+b)/p32(pi/Xa(nY()+b))
@table(nm(), nm())
def low(k: Nat, l: Nat) -> Real:
    return sum(zx(k,i)*Ax(l,i) for i in range(nX()))+(-1/eta())*(sum(zp(k,i)*Ap(l,i) for i in range(nX()))+sum(z0(k,i)*A0(l,i) for i in range(nX())))+(-tp())*(sum(zy(k,i)*Ay(l,i) for i in range(nX()))+sum(zg(k,i)*Ag(l,i) for i in range(nX())))+2*sum(zm(k,j)*dv(l,j) for j in range(nm()))+(-1)*sum(dv(k,nP()+(nY()+b))*(pw(b)*dv(l,nP()+(nY()+b))) for b in range(nR()))
assert psd(nm(), lambda k, l: low(k,l)+Fv(k,l)+sum(fc(n,k)*fc(n,l) for n in range(nf())))
```

## Proof

Comments that start with `-->` or `/->` are Lean's own output: what is new in the first goal and its hypotheses before the next tactic, apart from very long entries. In them, … is a subterm that hasn't changed since that goal or hypothesis was last shown.

```lean
-- Left out here: 25 repetitive declarations (f0, f1, f2, …, Bd).
noncomputable section
open MeasureTheory Finset Real Numerics Filter Topology
section Nice
variable {α β : Type*} [MeasureSpace α] [MeasureSpace β]
@[fun_prop] def Ni (f : α → ℝ) : Prop := Bd f ∧ Integrable f
variable {f g : α → ℝ}
@[fun_prop] lemma Bd.const (c : ℝ) : Bd (fun _ : α => c) := ⟨measurable_const, |c|, fun _ => le_rfl⟩
@[fun_prop] lemma Bd.add (hf : Bd f) (hg : Bd g) : Bd (fun x => f x + g x) := …  -- left out, as it's much like another proof
@[fun_prop] lemma Bd.mul (hf : Bd f) (hg : Bd g) : Bd (fun x => f x * g x) := …  -- left out, as it's much like another proof
lemma Bd.sum {ι : Type*} (s : Finset ι) {f : ι → α → ℝ} (h : ∀ i ∈ s, Bd (f i)) : Bd (fun x => ∑ i ∈ s, f i x) := by
  rw [← Finset.sum_fn]; exact Finset.sum_induction _ Bd (fun _ _ => Bd.add) (Bd.const 0) h
lemma Bd.cmp (hf : Bd f) {e : β → α} (he : Measurable e) : Bd (fun x => f (e x)) :=
  ⟨hf.1.comp he, hf.2.imp fun _ h _ => h _⟩
lemma Ni.bmul (hg : Ni g) (hf : Bd f) : Ni (fun x => f x * g x) :=
  ⟨hf.mul hg.1, hg.2.bdd_mul hf.1.aestronglyMeasurable (ae_of_all _ hf.2.choose_spec)⟩
lemma Ni.mulb (hg : Ni g) (hf : Bd f) : Ni (fun x => g x * f x) := by simpa only [mul_comm] using hg.bmul hf
@[fun_prop] lemma Ni.cmul (hg : Ni g) (c : ℝ) : Ni (fun x => c * g x) := hg.bmul (.const c)
@[fun_prop] lemma Ni.mulc (hg : Ni g) (c : ℝ) : Ni (fun x => g x * c) := hg.mulb (.const c)
@[fun_prop] lemma Ni.divc (hg : Ni g) (c : ℝ) : Ni (fun x => g x / c) := hg.mulc _
@[fun_prop] lemma Ni.mul (hf : Ni f) (hg : Ni g) : Ni (fun x => f x * g x) := hg.bmul hf.1
@[fun_prop] lemma Ni.sq (hf : Ni f) : Ni (fun x => f x ^ 2) := by simpa only [pow_two] using hf.mul hf
@[fun_prop] lemma Ni.add (hf : Ni f) (hg : Ni g) : Ni (fun x => f x + g x) := ⟨hf.1.add hg.1, hf.2.add hg.2⟩
@[fun_prop] lemma Ni.neg (hf : Ni f) : Ni (fun x => -f x) := by simpa using hf.cmul (-1)
@[fun_prop] lemma Ni.sub (hf : Ni f) (hg : Ni g) : Ni (fun x => f x - g x) := hf.add hg.neg
lemma Ni.zero : Ni (fun _ : α => 0) := ⟨.const 0, integrable_zero _ _ _⟩
lemma Ni.sum {ι : Type*} (s : Finset ι) {f : ι → α → ℝ} (h : ∀ i ∈ s, Ni (f i)) : Ni (fun x => ∑ i ∈ s, f i x) := by
  rw [← Finset.sum_fn]; exact Finset.sum_induction _ Ni (fun _ _ => Ni.add) Ni.zero h
lemma Ni.tens [SigmaFinite (volume : Measure β)] {g : β → ℝ} (hf : Ni f) (hg : Ni g) : Ni (fun x : α × β => f x.1 * g x.2) :=
  ⟨(hf.1.cmp measurable_fst).mul (hg.1.cmp measurable_snd), hf.2.mul_prod hg.2⟩
lemma Ni.cc [TopologicalSpace α] [OpensMeasurableSpace α] [IsFiniteMeasureOnCompacts (volume : Measure α)]
    (h : Continuous f) (k : HasCompactSupport f) : Ni f :=
  ⟨⟨h.measurable, h.bounded_above_of_compact_support k⟩, h.integrable_of_hasCompactSupport k⟩
/-- `f` is integrable, with integral `v`. -/
def HI (f : α → ℝ) (v : ℝ) : Prop := Integrable f ∧ ∫ x, f x = v
variable {v w : ℝ}
lemma Ni.hi (h : Ni f) : HI f (∫ x, f x) := ⟨h.2, rfl⟩
lemma HI.add (h : HI f v) (k : HI g w) : HI (fun x => f x + g x) (v+w) := ⟨h.1.add k.1, by rw [integral_add h.1 k.1, h.2, k.2]⟩
lemma HI.sub (h : HI f v) (k : HI g w) : HI (fun x => f x - g x) (v-w) := ⟨h.1.sub k.1, by rw [integral_sub h.1 k.1, h.2, k.2]⟩
lemma HI.cmul (h : HI f v) (c : ℝ) : HI (fun x => c * f x) (c*v) := ⟨h.1.const_mul c, by rw [integral_const_mul, h.2]⟩
lemma HI.sum {ι : Type*} (s : Finset ι) {f : ι → α → ℝ} {v : ι → ℝ} (h : ∀ i ∈ s, HI (f i) (v i)) : HI (fun x => ∑ i ∈ s, f i x) (∑ i ∈ s, v i) := …  -- left out, as it's much like another proof
lemma HI.cg (h : HI f v) (e : ∀ x, g x = f x) (e2 : w = v) : HI g w := by rwa [funext e, e2]
lemma HI.le (h : HI f v) (k : HI g w) (e : ∀ x, f x ≤ g x) : v ≤ w := h.2 ▸ k.2 ▸ integral_mono h.1 k.1 e
lemma HI.nn (h : HI f v) (e : ∀ x, 0 ≤ f x) : 0 ≤ v := h.2 ▸ integral_nonneg e
end Nice
macro "sc1" : tactic => `(tactic| with_reducible_and_instances refine Finset.sum_congr rfl fun _ _ => ?_)
macro "scr" : tactic => `(tactic| ((repeat sc1); ring1))
lemma mr {i n : ℕ} (h : i ∈ range n) : i < n := mem_range.1 h

def d2 (X Y Z : ℝ) (x : Space) : ℝ := dd (x 0-X) (x 1-Y) (x 2-Z)
def gs (a X Y Z : ℝ) (x : Space) : ℝ := exp (-(a*d2 X Y Z x))
lemma dd_nn (x y z) : 0 ≤ dd x y z := by unfold dd; nlinarith [sq_nonneg x, sq_nonneg y, sq_nonneg z]
lemma d2_nn (X Y Z x) : 0 ≤ d2 X Y Z x := dd_nn _ _ _
lemma dd_comm (x y z X Y Z : ℝ) : dd (x-X) (y-Y) (z-Z) = dd (X-x) (Y-y) (Z-z) := by unfold dd; ring
lemma gs_pos (a X Y Z x) : 0 < gs a X Y Z x := exp_pos _
@[fun_prop] lemma d2_cd (X Y Z n) : ContDiff ℝ n (d2 X Y Z) := by unfold d2 dd; /-> ⊢ ContDiff ℝ n fun x => (x.ofLp 0 - X) * (x.ofLp 0 - X) + (x.ofLp 1 - Y) * (x.ofLp 1 - Y) + (x.ofLp 2 - Z) * (x.ofLp 2 - Z) -/ fun_prop
@[fun_prop] lemma gs_cd (a X Y Z n) : ContDiff ℝ n (gs a X Y Z) := by unfold gs; /-> ⊢ ContDiff ℝ n fun x => rexp (-(a * d2 X Y Z x)) -/ fun_prop
@[fun_prop] lemma d2_c (X Y Z) : Continuous (d2 X Y Z) := (d2_cd X Y Z 0).continuous
@[fun_prop] lemma gs_c (a X Y Z) : Continuous (gs a X Y Z) := (gs_cd a X Y Z 0).continuous
lemma p32_pos {t} (h : 0 < t) : 0 < p32 t := by unfold p32; positivity
lemma p32_mul {s} (h : 0 ≤ s) (t) : p32 s * p32 t = p32 (s*t) := by unfold p32; rw [sqrt_mul h]; ring
lemma p32_div {s} (h : 0 ≤ s) (t) : p32 s / p32 t = p32 (s/t) := by unfold p32; rw [sqrt_div h]; ring
lemma gs_mul {a b} (h : 0 < a+b) (X Y Z U V W x) : gs a X Y Z x * gs b U V W x =
    pf a b (dd (X-U) (Y-V) (Z-W)) * gs (a+b) (mid a b X U) (mid a b Y V) (mid a b Z W) x := by
  simp only [gs, pf, ← exp_add, d2, dd, mid]; congr 1; field_simp; /-> ⊢ (-(a * ((x.ofLp 0 - X) ^ 2 + (x.ofLp 1 - Y) ^ 2 + (x.ofLp 2 - Z) ^ 2)) + -(b * ((x.ofLp 0 - U) ^ 2 + (x.ofLp 1 - V) ^ 2 + (x.ofLp 2 - W) ^ 2))) * (a + b) = -(a * b * ((X - U) ^ 2 + (Y - V) ^ 2 + (Z - W) ^ 2)) + -((x.ofLp 0 * (a + b) - (a * X + b * U)) ^ 2 + (x.ofLp 1 * (a + b) - (a * Y + b * V)) ^ 2 + (x.ofLp 2 * (a + b) - (a * Z + b * W)) ^ 2) -/ ring
lemma gs_hi {a} (h : 0 < a) (X Y Z) : HI (gs a X Y Z) (p32 (π/a)) := by
  have : ∫ x, gs a X Y Z x = p32 (π/a) := by
    have := GaussianFourier.integral_rexp_neg_mul_sq_norm (V := Space) h
    --> this : ∫ (v : Space), rexp (-a * ‖v‖ ^ 2) = (π / a) ^ (↑(Module.finrank ℝ Space) / 2)
    rw [← integral_sub_right_eq_self _ (!₂[X,Y,Z] : Space)] at this
    --> this : ∫ (x : WithLp 2 (Fin 3 → ℝ)), rexp (-a * ‖x - !₂[X, Y, Z]‖ ^ 2) ∂volume = …
    convert this using 1
    --> ⊢ ∫ (x : Space), gs a X Y Z x = ∫ (x : WithLp 2 (Fin 3 → ℝ)), rexp (-a * ‖x - !₂[X, Y, Z]‖ ^ 2) ∂volume
    · congr 1; ext x; rw [EuclideanSpace.real_norm_sq_eq]; /-> x : Space  ⊢ gs a X Y Z x = rexp (-a * ∑ i, (x - !₂[X, Y, Z]).ofLp i ^ 2) -/ simp [gs, d2, dd, Fin.sum_univ_three, pow_two]
    --> ⊢ p32 (π / a) = (π / a) ^ (↑(Module.finrank ℝ Space) / 2)
    · rw [p32, sqrt_eq_rpow, ← rpow_one_add' (by positivity) (by norm_num)]; /-> ⊢ (π / a) ^ (1 + 1 / 2) = (π / a) ^ (↑(Module.finrank ℝ Space) / 2) -/ norm_num
  exact ⟨.of_integral_ne_zero (this ▸ (p32_pos (by positivity)).ne'), this⟩
lemma gs_le {a} (h : 0 ≤ a) (X Y Z x) : |gs a X Y Z x| ≤ 1 := by
  simp [gs, mul_nonneg h (d2_nn X Y Z x)]
lemma gs_bd {a} (h : 0 ≤ a) (X Y Z) : Bd (gs a X Y Z) := ⟨(gs_c ..).measurable, 1, gs_le h _ _ _⟩
lemma gs_ni {a} (h : 0 < a) (X Y Z) : Ni (gs a X Y Z) := ⟨gs_bd h.le _ _ _, (gs_hi h _ _ _).1⟩
lemma ov_hi {a b} (h : 0 < a+b) (X Y Z U V W) : HI (fun x => gs a X Y Z x * gs b U V W x) (ov a b (dd (X-U) (Y-V) (Z-W))) :=
  ((gs_hi h _ _ _).cmul _).cg (gs_mul h _ _ _ _ _ _) (mul_comm _ _)
lemma poly_ni {a} (h : 0 < a) (X Y Z) {f : Space → ℝ} (hf : Continuous f) (hb : ∀ x, |f x| ≤ 1+d2 X Y Z x) :
    Ni (fun x => f x * gs a X Y Z x) := by
  have : Bd (fun x => f x * gs (a/2) X Y Z x) := by
    refine ⟨by fun_prop, 1+2/a, fun x => ?_⟩
    --> x : Space  ⊢ |(fun x => f x * gs (a / 2) X Y Z x) x| ≤ 1 + 2 / a
    have := d2_nn X Y Z x
    --> this : 0 ≤ d2 X Y Z x
    rw [abs_mul, gs, abs_exp, exp_neg, mul_inv_le_iff₀ (exp_pos _)]
    --> ⊢ |f x| ≤ (1 + 2 / a) * rexp (a / 2 * d2 X Y Z x)
    refine (hb x).trans (le_trans ?_ (mul_le_mul_of_nonneg_left (add_one_le_exp _) (by positivity)))
    --> ⊢ 1 + d2 X Y Z x ≤ (1 + 2 / a) * (a / 2 * d2 X Y Z x + 1)
    field_simp; /-> ⊢ (1 + d2 X Y Z x) * 2 * a ≤ (a + 2) * (d2 X Y Z x * a + 2) -/ nlinarith [mul_nonneg (mul_pos h h).le this]
  convert (gs_ni (half_pos h) X Y Z).bmul this using 2
  --> x✝ : Space  ⊢ f x✝ * gs a X Y Z x✝ = f x✝ * gs (a / 2) X Y Z x✝ * gs (a / 2) X Y Z x✝
  simp only [gs, mul_assoc, ← exp_add]; congr 2; /-> ⊢ -(a * d2 X Y Z x✝) = -(a / 2 * d2 X Y Z x✝) + -(a / 2 * d2 X Y Z x✝) -/ ring
def Dk (k : Fin 3) (u : Space → ℝ) (x : Space) : ℝ := fderiv ℝ u x (EuclideanSpace.single k 1)
def HD (k : Fin 3) (u v : Space → ℝ) : Prop := Differentiable ℝ u ∧ ∀ x, Dk k u x = v x
section
variable {k : Fin 3} {u v u' v' : Space → ℝ}
lemma HD.cg (h : HD k u u') (e : ∀ x, v' x = u' x) : HD k u v' := by rwa [funext e]
lemma HD.const (c : ℝ) : HD k (fun _ => c) (fun _ => 0) := ⟨by fun_prop, by simp [Dk]⟩
lemma HD.add (h : HD k u u') (g : HD k v v') : HD k (fun x => u x+v x) (fun x => u' x+v' x) :=
  ⟨h.1.add g.1, fun x => by simp [← h.2, ← g.2, Dk, fderiv_fun_add (h.1 x) (g.1 x)]⟩
lemma HD.mul (h : HD k u u') (g : HD k v v') : HD k (fun x => u x*v x) (fun x => u x*v' x+v x*u' x) :=
  ⟨h.1.mul g.1, fun x => by simp [← h.2, ← g.2, Dk, fderiv_fun_mul (h.1 x) (g.1 x)]⟩
lemma HD.cmul (h : HD k u u') (c : ℝ) : HD k (fun x => c*u x) (fun x => c*u' x) := ((HD.const c).mul h).cg (by simp)
lemma HD.cmp (h : HD k u u') {f : ℝ → ℝ} (g : ∀ x, HasDerivAt f (v x) (u x)) : HD k (fun x => f (u x)) (fun x => v x*u' x) := by
  have e : ∀ x, HasFDerivAt (fun x => f (u x)) _ x := fun x => (g x).comp_hasFDerivAt x (h.1 x).hasFDerivAt
  exact ⟨fun x => (e x).differentiableAt, fun x => by simp [← h.2, Dk, (e x).fderiv]⟩
lemma HD.co (j : Fin 3) (c : ℝ) : HD k (fun x => x j-c) (fun _ => if j = k then 1 else 0) := by
  have e : ∀ x : Space, HasFDerivAt (fun x : Space => x j-c) _ x := fun x => ((EuclideanSpace.proj j : Space →L[ℝ] ℝ).hasFDerivAt).sub_const c
  --> e : ∀ (x : Space), HasFDerivAt (fun x => x.ofLp j - c) (EuclideanSpace.proj j) x
  exact ⟨fun x => (e x).differentiableAt, fun x => by simp [Dk, (e x).fderiv]⟩
lemma HD.d2 (X Y Z) : HD k (d2 X Y Z) (fun x => 2*(x k-![X,Y,Z] k)) :=
  ((((HD.co 0 X).mul (.co 0 X)).add ((HD.co 1 Y).mul (.co 1 Y))).add ((HD.co 2 Z).mul (.co 2 Z))).cg fun x => by
    --> ⊢ 2 * (x.ofLp k - ![X, Y, Z] k) = (((x.ofLp 0 - X) * if 0 = k then 1 else 0) + (x.ofLp 0 - X) * if 0 = k then 1 else 0) + (((x.ofLp 1 - Y) * if 1 = k then 1 else 0) + (x.ofLp 1 - Y) * if 1 = k then 1 else 0) + (((x.ofLp 2 - Z) * if 2 = k then 1 else 0) + (x.ofLp 2 - Z) * if 2 = k then 1 else 0)
    fin_cases k <;> simp <;> ring
lemma HD.gs (a X Y Z) : HD k (gs a X Y Z) (fun x => -2*a*((x k-![X,Y,Z] k)*gs a X Y Z x)) :=
  ((HD.d2 X Y Z).cmp (f := fun s => exp (-(a*s))) fun x => ((hasDerivAt_id' _).const_mul a).fun_neg.exp).cg fun x => by unfold _root_.gs; /-> ⊢ -2 * a * ((x.ofLp k - ![X, Y, Z] k) * rexp (-(a * _root_.d2 X Y Z x))) = rexp (-(a * _root_.d2 X Y Z x)) * -(a * 1) * (2 * (x.ofLp k - ![X, Y, Z] k)) -/ ring
lemma HD.ibp (h : HD k u u') (g : HD k v v') (a : Integrable fun x => u' x*v x) (b : Integrable fun x => u x*v' x) (c : Integrable fun x => u x*v x) :
    ∫ x, u x*v' x = -∫ x, u' x*v x := by
  simp only [← h.2, ← g.2] at a b ⊢
  --> a : Integrable (fun x => Dk k u x * v x) volume;  b : Integrable (fun x => u x * Dk k v x) volume
  --> ⊢ ∫ (x : Space), u x * Dk k v x = -∫ (x : Space), Dk k u x * v x
  exact integral_mul_fderiv_eq_neg_fderiv_mul_of_integrable a b c (fun x _ => h.1 x) (fun x _ => g.1 x)
structure H1 (u : Space → ℝ) : Prop where
  cd : ContDiff ℝ (⊤ : ℕ∞) u
  ni : Ni u
  d : ∀ k, Ni (Dk k u)
lemma H1.hd (h : H1 u) (k) : HD k u (Dk k u) := ⟨h.cd.differentiable (by simp), fun _ => rfl⟩
lemma H1.dc (h : H1 u) (k) : Continuous (Dk k u) := (h.cd.continuous_fderiv (by simp)).clm_apply continuous_const
lemma H1.add (h : H1 u) (g : H1 v) : H1 (fun x => u x+v x) :=
  ⟨h.cd.add g.cd, h.ni.add g.ni, fun k => by rw [funext ((h.hd k).add (g.hd k)).2]; /-> ⊢ Ni fun x => Dk k u x + Dk k v x -/ exact (h.d k).add (g.d k)⟩
lemma H1.cmul (h : H1 u) (c : ℝ) : H1 (fun x => c*u x) :=
  ⟨contDiff_const.mul h.cd, h.ni.cmul c, fun k => by rw [funext ((h.hd k).cmul c).2]; /-> ⊢ Ni fun x => c * Dk k u x -/ exact (h.d k).cmul c⟩
lemma H1.cc (h : ContDiff ℝ (⊤ : ℕ∞) u) (c : HasCompactSupport u) : H1 u :=
  ⟨h, .cc h.continuous c, fun _ => .cc ((h.continuous_fderiv (by simp)).clm_apply continuous_const) (c.fderiv_apply ℝ _)⟩
lemma H1.sum {ι : Type*} (s : Finset ι) {f : ι → Space → ℝ} (h : ∀ i ∈ s, H1 (f i)) : H1 (fun x => ∑ i ∈ s, f i x) := by
  rw [← Finset.sum_fn]; /-> ⊢ H1 (∑ c ∈ s, f c) -/ exact Finset.sum_induction _ H1 (fun _ _ => H1.add) (.cc contDiff_const .zero) h
end
lemma co_sq (X Y Z) (x : Space) (k) : (x k-![X,Y,Z] k)^2 ≤ d2 X Y Z x := by
  fin_cases k <;> simp [d2, dd] <;> nlinarith [sq_nonneg (x 0-X), sq_nonneg (x 1-Y), sq_nonneg (x 2-Z)]
lemma gs_h1 {a} (h : 0 < a) (X Y Z) : H1 (gs a X Y Z) := by
  refine ⟨gs_cd _ _ _ _ _, gs_ni h _ _ _, fun k => ?_⟩
  --> k : Fin 3  ⊢ Ni (Dk k (gs a X Y Z))
  rw [funext (HD.gs a X Y Z).2]
  --> ⊢ Ni fun x => -2 * a * ((x.ofLp k - ![X, Y, Z] k) * gs a X Y Z x)
  refine (poly_ni h X Y Z (by fun_prop) fun x => ?_).cmul _
  --> x : Space  ⊢ |x.ofLp k - ![X, Y, Z] k| ≤ 1 + d2 X Y Z x
  have := co_sq X Y Z x k
  --> this : (x.ofLp k - ![X, Y, Z] k) ^ 2 ≤ d2 X Y Z x
  rw [abs_le]; /-> ⊢ -(1 + d2 X Y Z x) ≤ x.ofLp k - ![X, Y, Z] k ∧ x.ofLp k - ![X, Y, Z] k ≤ 1 + d2 X Y Z x -/ constructor <;> nlinarith
def ip (u v : Space → ℝ) : ℝ := ∫ x, u x*v x
def Kn (u v : Space → ℝ) : ℝ := ∑ k, ip (Dk k u) (Dk k v)
lemma ip_comm (u v) : ip u v = ip v u := by simp only [ip, mul_comm]
lemma Kn_comm (u v) : Kn u v = Kn v u := sum_congr rfl fun _ _ => ip_comm _ _
lemma Ni.ip {u v} (h : Ni u) (g : Ni v) : HI (fun x => u x*v x) (ip u v) := (h.mul g).hi
lemma H1.kn {u v} (h : H1 u) (g : H1 v) : HI (fun x => ∑ k, Dk k u x*Dk k v x) (Kn u v) := .sum _ fun k _ => (h.d k).ip (g.d k)
def lg (a X Y Z : ℝ) (x : Space) : ℝ := 6*a*gs a X Y Z x-4*a^2*(d2 X Y Z x*gs a X Y Z x)
lemma d2_ni {a} (h : 0 < a) (X Y Z) : Ni (fun x => d2 X Y Z x*gs a X Y Z x) :=
  poly_ni h X Y Z (by fun_prop) fun x => by simp [abs_of_nonneg (d2_nn X Y Z x)]
lemma lg_ni {a} (h : 0 < a) (X Y Z) : Ni (lg a X Y Z) := ((gs_ni h _ _ _).cmul _).sub ((d2_ni h _ _ _).cmul _)
lemma Kn_gs {a u} (h : 0 < a) (X Y Z) (hu : H1 u) : Kn (gs a X Y Z) u = ip (lg a X Y Z) u := by
  have g := gs_h1 h X Y Z
  --> g : H1 (gs a X Y Z)
  let w k (x : Space) := 4*a^2*((x k-![X,Y,Z] k)^2*gs a X Y Z x)-2*a*gs a X Y Z x
  have n k : Ni (w k) := ((poly_ni h X Y Z (by fun_prop) fun x => by rw [abs_sq]; linarith [co_sq X Y Z x k]).cmul _).sub (g.ni.cmul _)
  have e k : HD k (Dk k (gs a X Y Z)) (w k) := by
    rw [funext (HD.gs a X Y Z).2]
    --> ⊢ HD k (fun x => -2 * a * ((x.ofLp k - ![X, Y, Z] k) * gs a X Y Z x)) (w k)
    exact (((HD.co k _).mul (HD.gs a X Y Z)).cmul _).cg fun x => by simp only [w, if_true]; /-> x : Space  ⊢ 4 * a ^ 2 * ((x.ofLp k - ![X, Y, Z] k) ^ 2 * gs a X Y Z x) - 2 * a * gs a X Y Z x = -2 * a * ((x.ofLp k - ![X, Y, Z] k) * (-2 * a * …) + gs a X Y Z x * 1) -/ ring
  refine (((HI.sum univ fun k _ => (n k).ip hu.ni).cmul (-1)).cg (fun x => ?_) ?_).2.symm
  --> x : Space  ⊢ lg a X Y Z x * u x = -1 * ∑ i, w i x * u x
  · simp [w, Fin.sum_univ_three, lg, d2, dd]; /-> ⊢ (6 * a * gs a X Y Z x - 4 * a ^ 2 * (((x.ofLp 0 - X) * (x.ofLp 0 - X) + (x.ofLp 1 - Y) * (x.ofLp 1 - Y) + (x.ofLp 2 - Z) * (x.ofLp 2 - Z)) * gs a X Y Z x)) * u x = -((4 * a ^ 2 * ((x.ofLp 2 - Z) ^ 2 * gs a X Y Z x) - 2 * a * gs a X Y Z x) * u x) + (-((4 * a ^ 2 * ((x.ofLp 1 - Y) ^ 2 * gs a X Y Z x) - 2 * a * gs a X Y Z x) * u x) + -((4 * a ^ 2 * ((x.ofLp 0 - X) ^ 2 * gs a X Y Z x) - 2 * a * gs a X Y Z x) * u x)) -/ ring
  --> ⊢ Kn (gs a X Y Z) u = -1 * ∑ i, ip (w i) u
  · rw [mul_sum]; refine sum_congr rfl fun k _ => ?_
    --> k : Fin 3;  x✝ : k ∈ univ  ⊢ ip (Dk k (gs a X Y Z)) (Dk k u) = -1 * ip (w k) u
    rw [neg_one_mul]; /-> ⊢ ip (Dk k (gs a X Y Z)) (Dk k u) = -ip (w k) u -/ exact (e k).ibp (hu.hd k) ((n k).mul hu.ni).2 ((g.d k).mul (hu.d k)).2 ((g.d k).mul hu.ni).2
lemma ip_der {a u} (h : 0 < a) (X Y Z) (hu : Ni u) :
    HasDerivAt (fun a => ip (gs a X Y Z) u) ((ip (lg a X Y Z) u-6*a*ip (gs a X Y Z) u)/(4*a^2)) a := by
  have m := hu.1.1
  --> m : Measurable u
  have := (hasDerivAt_integral_of_dominated_loc_of_deriv_le (μ := volume) (F := fun a x => gs a X Y Z x*u x) (F' := fun a x => -(d2 X Y Z x*gs a X Y Z x*u x))
    (Ioi_mem_nhds (half_lt_self h)) (.of_forall fun _ => by fun_prop) ((gs_ni h X Y Z).mul hu).2 (by fun_prop)
    (ae_of_all _ fun x b hb => ?_) ((d2_ni (half_pos h) X Y Z).mul hu).2.norm (ae_of_all _ fun x b _ => ?_)).2
  --> this : HasDerivAt (fun n => ∫ (a : Space), gs n X Y Z a * u a) (∫ (a_1 : Space), -(d2 X Y Z a_1 * gs a X Y Z a_1 * u a_1)) a
  · refine this.congr_deriv (((((lg_ni h X Y Z).ip hu).sub (((gs_ni h X Y Z).ip hu).cmul (6*a))).cmul (1/(4*a^2))).cg (fun x => ?_) (by ring)).2
    --> x : Space
    --> ⊢ -(d2 X Y Z x * gs a X Y Z x * u x) = 1 / (4 * a ^ 2) * (lg a X Y Z x * u x - 6 * a * (gs a X Y Z x * u x))
    unfold lg; field_simp; /-> ⊢ -(d2 X Y Z x * gs a X Y Z x * u x * 4 * a) = gs a X Y Z x * u x * (6 - d2 X Y Z x * 4 * a - 6) -/ ring
  --> x : Space;  b : ℝ;  hb : b ∈ Set.Ioi (a / 2)
  --> ⊢ ‖-(d2 X Y Z x * gs b X Y Z x * u x)‖ ≤ ‖d2 X Y Z x * gs (a / 2) X Y Z x * u x‖
  · have := d2_nn X Y Z x
    --> this : 0 ≤ d2 X Y Z x
    simp only [norm_neg, norm_mul, gs, norm_eq_abs, abs_exp]; gcongr; /-> ⊢ a / 2 ≤ b -/ exact le_of_lt hb
  --> x : Space;  b : ℝ;  x✝ : b ∈ Set.Ioi (a / 2)
  --> ⊢ HasDerivAt (fun x_1 => gs x_1 X Y Z x * u x) (-(d2 X Y Z x * gs b X Y Z x * u x)) b
  · exact (((hasDerivAt_id' b).mul_const (d2 X Y Z x)).fun_neg.exp.mul_const (u x)).congr_deriv (by unfold gs; /-> ⊢ rexp (-(b * d2 X Y Z x)) * -(1 * d2 X Y Z x) * u x = -(d2 X Y Z x * rexp (-(b * d2 X Y Z x)) * u x) -/ ring)
lemma p32_der {f : ℝ → ℝ} {f' a} (h : HasDerivAt f f' a) (p : 0 < f a) : HasDerivAt (fun a => p32 (f a)) (p32 (f a)*(3/2*f'/f a)) a := by
  refine (h.mul (h.sqrt p.ne')).congr_deriv ?_
  have := sqrt_pos.2 p
  unfold p32; field_simp; rw [sq_sqrt p.le]; ring
lemma red_der {a b : ℝ} (h : 0 < a+b) : HasDerivAt (fun a => a*b/(a+b)) (b^2/(a+b)^2) a :=
  (((hasDerivAt_id' a).mul_const b).fun_div ((hasDerivAt_id' a).add_const b) h.ne').congr_deriv (by ring)
lemma ov_der {a b} (h : 0 < a+b) (d) : HasDerivAt (fun a => ov a b d) (ov a b d*(-3/2/(a+b)-b^2/(a+b)^2*d)) a := by
  refine ((p32_der ((hasDerivAt_const a π).fun_div ((hasDerivAt_id' a).add_const b) h.ne') (by positivity)).fun_mul ((red_der h).mul_const d).fun_neg.exp).congr_deriv ?_
  --> ⊢ p32 (π / (a + b)) * (3 / 2 * ((0 * (a + b) - π * 1) / (a + b) ^ 2) / (π / (a + b))) * rexp (-(a * b / (a + b) * d)) + p32 (π / (a + b)) * (rexp (-(a * b / (a + b) * d)) * -(b ^ 2 / (a + b) ^ 2 * d)) = ov a b d * …
  unfold ov pf; field_simp; /-> ⊢ p32 (π / (a + b)) * ((a + b) * 3 * ((a + b) * 0 - π) + -(π * b ^ 2 * 2 * d)) = π * p32 (π / (a + b)) * (-((a + b) * 3) - b ^ 2 * 2 * d) -/ ring
lemma kin_eq {a b} (h : 0 < a) (hb : 0 < b) (X Y Z U V W) : ip (lg a X Y Z) (gs b U V W) = kin a b (dd (X-U) (Y-V) (Z-W)) := by
  have := (ip_der h X Y Z (gs_ni hb U V W)).unique ((ov_der (add_pos h hb) _).congr_of_eventuallyEq
    ((lt_mem_nhds h).mono fun a h => (ov_hi (add_pos h hb) X Y Z U V W).2))
  --> this : (ip (lg a X Y Z) (gs b U V W) - 6 * a * ip (gs a X Y Z) (gs b U V W)) / (4 * a ^ 2) = ov a b (dd (X - U) (Y - V) (Z - W)) * (-3 / 2 / (a + b) - b ^ 2 / (a + b) ^ 2 * dd (X - U) (Y - V) (Z - W))
  rw [show ip (gs a X Y Z) _ = _ from (ov_hi (add_pos h hb) X Y Z U V W).2, div_eq_iff (by positivity), sub_eq_iff_eq_add] at this
  --> this : ip (lg a X Y Z) (gs b U V W) = … * (4 * a ^ 2) + 6 * a * ov a b (dd (X - U) (Y - V) (Z - W))
  rw [this]; simp only [kin]; field_simp; /-> ⊢ ov a b (dd (X - U) (Y - V) (Z - W)) * (a * (-(3 * (a + b)) - 2 * b ^ 2 * dd (X - U) (Y - V) (Z - W)) * 4 + 2 * (a + b) ^ 2 * 6) = ov a b (dd (X - U) (Y - V) (Z - W)) * 2 * b * ((a + b) * 6 - a * b * dd (X - U) (Y - V) (Z - W) * 4) -/ ring
lemma kin_comm (a b d) : kin a b d = kin b a d := by simp only [kin, ov, pf, add_comm a, mul_comm a]
lemma kin2_eq {a b} (h : 0 < a) (hb : 0 < b) (X Y Z U V W) : ip (lg a X Y Z) (lg b U V W) = kin2 a b (dd (X-U) (Y-V) (Z-W)) := by
  have e a (h : 0 < a) : ip (gs a X Y Z) (lg b U V W) = kin a b (dd (X-U) (Y-V) (Z-W)) := by rw [ip_comm, kin_eq hb h, kin_comm, dd_comm]
  generalize dd (X-U) (Y-V) (Z-W) = d at *
  --> d : ℝ;  e : ∀ (a : ℝ), 0 < a → ip (gs a X Y Z) (lg b U V W) = kin a b d
  --> ⊢ ip (lg a X Y Z) (lg b U V W) = kin2 a b d
  have r := red_der (add_pos h hb)
  --> r : HasDerivAt (fun a => a * b / (a + b)) (b ^ 2 / (a + b) ^ 2) a
  have := (ip_der h X Y Z (lg_ni hb U V W)).unique (((ov_der (add_pos h hb) d).fun_mul (r.fun_mul (((r.const_mul 4).mul_const d).const_sub 6))).congr_of_eventuallyEq
    ((lt_mem_nhds h).mono e))
  --> this : (ip (lg a X Y Z) (lg b U V W) - 6 * a * ip (gs a X Y Z) (lg b U V W)) / (4 * a ^ 2) = ov a b d * (-3 / 2 / (a + b) - b ^ 2 / (a + b) ^ 2 * d) * (a * b / (a + b) * (6 - 4 * (a * b / (a + b)) * d)) + ov a b d * (b ^ 2 / (a + b) ^ 2 * (6 - 4 * (a * b / (a + b)) * d) + a * b / (a + b) * -(4 * (b ^ 2 / (a + b) ^ 2) * d))
  rw [e a h, div_eq_iff (by positivity), sub_eq_iff_eq_add] at this
  --> this : ip (lg a X Y Z) (lg b U V W) = (… + …) * (4 * a ^ 2) + 6 * a * kin a b d
  rw [this]; simp only [kin, kin2]; field_simp; /-> ⊢ ov a b d * (4 * (a * (-(3 * (a + b)) - 2 * b ^ 2 * d) * ((a + b) * 6 - a * b * d * 4) + 2 * b * (a + b) * ((a + b) * 6 - a * b * d * 4 + -(a * b * d * 4))) + 2 * (a + b) ^ 2 * 6 * ((a + b) * 6 - a * b * d * 4)) = ov a b d * 2 * b * ((a + b) * ((a + b) * 60 - a * b * d * 80) + a ^ 2 * b ^ 2 * d ^ 2 * 16) -/ ring

def lc {α : Type*} (n : ℕ) (c : ℕ → ℝ) (f : ℕ → α → ℝ) (x : α) : ℝ := ∑ i ∈ range n, c i*f i x
lemma lc_ni {n} {f : ℕ → Space → ℝ} (h : ∀ i < n, Ni (f i)) (c) : Ni (lc n c f) := .sum _ fun i hi => (h i (mr hi)).cmul _
lemma lc_h1 {n} {f : ℕ → Space → ℝ} (h : ∀ i < n, H1 (f i)) (c) : H1 (lc n c f) := .sum _ fun i hi => (h i (mr hi)).cmul _
lemma ip_lc {n u} {f : ℕ → Space → ℝ} (h : ∀ i < n, Ni (f i)) (hu : Ni u) (c) : ip (lc n c f) u = ∑ i ∈ range n, c i*ip (f i) u :=
  ((HI.sum _ fun i hi => ((h i (mr hi)).ip hu).cmul (c i)).cg (by simp [lc, sum_mul, mul_assoc]) rfl).2
lemma Dk_lc {n} {f : ℕ → Space → ℝ} (h : ∀ i < n, H1 (f i)) (c k) : Dk k (lc n c f) = lc n c fun i => Dk k (f i) := by
  ext x; unfold Dk lc
  --> x : Space
  --> ⊢ (fderiv ℝ (fun x => ∑ i ∈ range n, c i * f i x) x) (EuclideanSpace.single k 1) = ∑ i ∈ range n, c i * (fun i x => (fderiv ℝ (f i) x) (EuclideanSpace.single k 1)) i x
  rw [(HasFDerivAt.fun_sum fun i hi => (((h i (mr hi)).hd k).1 x).hasFDerivAt.const_mul (c i)).fderiv]; /-> ⊢ (∑ i ∈ range n, c i • fderiv ℝ (f i) x) (EuclideanSpace.single k 1) = … -/ simp
lemma Kn_lc {n u} {f : ℕ → Space → ℝ} (h : ∀ i < n, H1 (f i)) (hu : H1 u) (c) : Kn (lc n c f) u = ∑ i ∈ range n, c i*Kn (f i) u := by
  simp only [Kn, Dk_lc h, fun k => ip_lc (fun i hi => (h i hi).d k) (hu.d k), mul_sum]; /-> ⊢ ∑ x, ∑ i ∈ range n, c i * ip (Dk x (f i)) (Dk x u) = ∑ i ∈ range n, ∑ i_1, c i * ip (Dk i_1 (f i)) (Dk i_1 u) -/ exact sum_comm
def bf (n : ℕ) (M : ℕ → ℕ → ℝ) (c d : ℕ → ℝ) : ℝ := ∑ i ∈ range n, c i*∑ j ∈ range n, d j*M i j
lemma ip_bf {n} {M : ℕ → ℕ → ℝ} {f g : ℕ → Space → ℝ} (h : ∀ i < n, Ni (f i)) (k : ∀ i < n, Ni (g i)) (e : ∀ i < n, ∀ j < n, ip (f i) (g j) = M i j) (c d) :
    ip (lc n c f) (lc n d g) = bf n M c d := by
  rw [ip_lc h (lc_ni k d)]; refine sum_congr rfl fun i hi => ?_
  --> i : ℕ;  hi : i ∈ range n  ⊢ c i * ip (f i) (lc n d g) = c i * ∑ j ∈ range n, d j * M i j
  rw [ip_comm, ip_lc k (h i (mr hi))]; congr 1; /-> ⊢ ∑ i_1 ∈ range n, d i_1 * ip (g i_1) (f i) = ∑ j ∈ range n, d j * M i j -/ exact sum_congr rfl fun j hj => by rw [ip_comm, e i (mr hi) j (mr hj)]
lemma Kn_bf {n} {M : ℕ → ℕ → ℝ} {f g : ℕ → Space → ℝ} (h : ∀ i < n, H1 (f i)) (k : ∀ i < n, H1 (g i)) (e : ∀ i < n, ∀ j < n, Kn (f i) (g j) = M i j) (c d) :
    Kn (lc n c f) (lc n d g) = bf n M c d := by
  rw [Kn_lc h (lc_h1 k d)]; refine sum_congr rfl fun i hi => ?_
  --> i : ℕ;  hi : i ∈ range n  ⊢ c i * Kn (f i) (lc n d g) = c i * ∑ j ∈ range n, d j * M i j
  rw [Kn_comm, Kn_lc k (h i (mr hi))]; congr 1; /-> ⊢ ∑ i_1 ∈ range n, d i_1 * Kn (g i_1) (f i) = ∑ j ∈ range n, d j * M i j -/ exact sum_congr rfl fun j hj => by rw [Kn_comm, e i (mr hi) j (mr hj)]
lemma lc_lc {α : Type*} (n m c) (d : ℕ → ℕ → ℝ) (f : ℕ → α → ℝ) : lc n (lc m c d) f = lc m c fun k => lc n (d k) f := by
  ext x; simp only [lc, sum_mul, mul_sum, mul_assoc]; /-> x : α  ⊢ ∑ i ∈ range n, ∑ x_1 ∈ range m, c x_1 * (d x_1 i * f i x) = ∑ i ∈ range m, ∑ i_1 ∈ range n, c i * (d i i_1 * f i_1 x) -/ exact sum_comm
lemma tri (n : ℕ) (f : ℕ → ℕ → ℝ) (h : ∀ i j, f i j = f j i) :
    ∑ i ∈ range n, ∑ j ∈ range n, (if j ≤ i then tw i j*f i j else 0) = ∑ i ∈ range n, ∑ j ∈ range n, f i j := by
  have e i j : (if j ≤ i then tw i j*f i j else 0) = f i j+(if j < i then f i j else 0)-(if i < j then f j i else 0) := by
    unfold tw; rw [h j i]; /-> ⊢ (if j ≤ i then ↑(if j < i then 2 else 1) * f i j else 0) = … - if i < j then f i j else 0 -/ split_ifs <;> first | omega | (push_cast; ring)
  simp only [e, sum_sub_distrib, sum_add_distrib]
  --> ⊢ ((∑ x ∈ range n, ∑ x_1 ∈ range n, f x x_1 + ∑ x ∈ range n, ∑ x_1 ∈ range n, if x_1 < x then f x x_1 else 0) - ∑ x ∈ range n, ∑ x_1 ∈ range n, if x < x_1 then f x_1 x else 0) = ∑ i ∈ range n, ∑ j ∈ range n, f i j
  rw [sum_comm (f := fun i j => if i < j then f j i else 0)]; /-> ⊢ (… - ∑ y ∈ range n, ∑ x ∈ range n, if x < y then f y x else 0) = ∑ i ∈ range n, ∑ j ∈ range n, f i j -/ ring
lemma sum_le_ite {n i : ℕ} (h : i < n) (f : ℕ → ℝ) (z : ∀ j, ¬ j ≤ i → f j = 0) : ∑ j ∈ range (i+1), f j = ∑ j ∈ range n, f j :=
  sum_subset (range_mono h) fun j _ hj => z j (by simp at hj; /-> hj : i < j  ⊢ ¬j ≤ i -/ omega)
def EI (w d : ℝ) : ℝ := ∫ t in (0:ℝ)..w, exp (-(t^2*d))
lemma ei_eq (w d) : ei w d = EI w d := by
  unfold ei EI; split_ifs with h
  --> h : d < 1234567e-20  ⊢ w * boys 0 (d * w * w) = ∫ (t : ℝ) in 0..w, rexp (-(t ^ 2 * d))
  · have := intervalIntegral.mul_integral_comp_mul_left (a := 0) (b := 1) (c := w) (f := fun t => exp (-(t^2*d)))
    --> this : w * ∫ (x : ℝ) in 0..1, rexp (-((w * x) ^ 2 * d)) = ∫ (x : ℝ) in w * 0..w * 1, rexp (-(x ^ 2 * d))
    rw [mul_zero, mul_one] at this; rw [← this, boys]; congr 2; ext t; simp; /-> this : w * ∫ (x : ℝ) in 0..1, rexp (-((w * x) ^ 2 * d)) = ∫ (x : ℝ) in 0..w, rexp (-(x ^ 2 * d));  t : ℝ  ⊢ d * w * w * t ^ 2 = (w * t) ^ 2 * d -/ ring
  --> h : ¬d < 1234567e-20  ⊢ √π / 2 * erf (√d * w) / √d = ∫ (t : ℝ) in 0..w, rexp (-(t ^ 2 * d))
  · have p : 0 < d := lt_of_lt_of_le (by norm_num) (not_lt.1 h)
    have := intervalIntegral.mul_integral_comp_mul_left (a := 0) (b := w) (c := √d) (f := fun t => exp (-t^2))
    --> this : √d * ∫ (x : ℝ) in 0..w, rexp (-(√d * x) ^ 2) = ∫ (x : ℝ) in √d * 0..√d * w, rexp (-x ^ 2)
    simp only [mul_zero, mul_pow, sq_sqrt p.le, mul_comm d] at this
    --> this : √d * ∫ (x : ℝ) in 0..w, rexp (-(x ^ 2 * d)) = ∫ (x : ℝ) in 0..√d * w, rexp (-x ^ 2)
    rw [Numerics.erf, ← this]; field_simp; /-> ⊢ ∫ (x : ℝ) in 0..w, rexp (-(x ^ 2 * d)) = ∫ (t : ℝ) in 0..w, rexp (-(d * t ^ 2)) -/ simp only [mul_comm d]
def NN (s d : ℝ) : ℝ := exp (-(1/s*d))/p32 (π*s)
def NP (s d : ℝ) : ℝ := 2/√π*EI (1/√s) d/π
lemma NN_pos {s} (h : 0 < s) (d) : 0 < NN s d := div_pos (exp_pos _) (p32_pos (by positivity))
lemma EI_der (w d) : HasDerivAt (EI · d) (exp (-(w^2*d))) w :=
  ((by fun_prop : Continuous fun t : ℝ => exp (-(t^2*d))).integral_hasStrictDerivAt 0 w).hasDerivAt
lemma NP_der {s} (h : 0 < s) (d) : HasDerivAt (NP · d) (-NN s d) s := by
  have p := sqrt_pos.2 h
  --> p : 0 < √s
  refine ((((EI_der _ d).comp s ((hasDerivAt_const s 1).fun_div (hasDerivAt_sqrt h.ne') p.ne')).const_mul (2/√π)).div_const π).congr_deriv ?_
  --> ⊢ 2 / √π * (rexp (-((1 / √s) ^ 2 * d)) * ((0 * √s - 1 * (1 / (2 * √s))) / √s ^ 2)) / π = -NN s d
  simp only [NN, p32, div_pow, one_pow, sq_sqrt h.le, sqrt_mul pi_pos.le]; field_simp; /-> ⊢ 2 * 0 * √s ^ 2 - 1 = -1 -/ ring
lemma NP_lim (s d) : Tendsto (fun t => NP (s+t) d) atTop (𝓝 0) := by
  have := (((EI_der 0 d).continuousAt.tendsto.comp (tendsto_const_nhds (x := (1:ℝ)).div_atTop (tendsto_sqrt_atTop.comp (tendsto_atTop_add_const_left _ s tendsto_id)))).const_mul (2/√π)).div_const π
  --> this : Tendsto (fun a => 2 / √π * ((fun x => EI x d) ∘ fun x => 1 / ((fun x => √x) ∘ fun x => s + id x) x) a / π) atTop (𝓝 (2 / √π * EI 0 d / π))
  simpa [NP, EI] using this
def ND (s d : ℝ) : ℝ := NN s d*(1/s*(6-4*(1/s)*d))
lemma NN_der {s} (h : 0 < s) (d) : HasDerivAt (NN · d) (-ND s d/4) s := by
  have p := p32_pos (mul_pos pi_pos h)
  --> p : 0 < p32 (π * s)
  refine ((((hasDerivAt_const s 1).fun_div (hasDerivAt_id' s) h.ne').mul_const d).fun_neg.exp.fun_div (p32_der ((hasDerivAt_id' s).const_mul π) (by positivity)) p.ne').congr_deriv ?_
  --> ⊢ (rexp (-(1 / s * d)) * -((0 * s - 1 * 1) / s ^ 2 * d) * p32 (π * s) - rexp (-(1 / s * d)) * (p32 (π * s) * (3 / 2 * (π * 1) / (π * s)))) / p32 (π * s) ^ 2 = -ND s d / 4
  unfold ND NN; field_simp; /-> ⊢ (-(d * (s * 0 - 1) * 2) - s * 3) * 4 / p32 (s * π) = -(2 * (s * 6 - d * 4) / p32 (s * π)) -/ ring
def ng (s X Y Z : ℝ) (x : Space) : ℝ := (p32 (π*s))⁻¹*gs (1/s) X Y Z x
lemma ng_eq (s X Y Z x) : ng s X Y Z x = NN s (d2 X Y Z x) := by unfold ng NN gs; /-> ⊢ (p32 (π * s))⁻¹ * rexp (-(1 / s * d2 X Y Z x)) = rexp (-(1 / s * d2 X Y Z x)) / p32 (π * s) -/ ring
lemma gs_ng {a} (h : 0 < a) (X Y Z x) : gs a X Y Z x = p32 (π/a)*ng (1/a) X Y Z x := by
  rw [ng, one_div_one_div, mul_one_div, mul_inv_cancel_left₀ (p32_pos (by positivity)).ne']
lemma ng_h1 {s} (h : 0 < s) (X Y Z) : H1 (ng s X Y Z) := (gs_h1 (by positivity) _ _ _).cmul _
lemma ip_cmul (c : ℝ) (u v) : ip (fun x => c*u x) v = c*ip u v := by simp only [ip, mul_assoc, integral_const_mul]
lemma Kn_cmul (c : ℝ) {u} (h : H1 u) (v) : Kn (fun x => c*u x) v = c*Kn u v := by
  simp only [Kn, fun k => funext ((h.hd k).cmul c).2, ip_cmul, mul_sum]
lemma red_inv {s t : ℝ} (h : 0 < s) (k : 0 < t) : 1/s*(1/t)/(1/s+1/t) = 1/(s+t) := by field_simp; /-> ⊢ s + t = t + s -/ ring
lemma ov_NN {s t} (h : 0 < s) (k : 0 < t) (d) : NN (s+t) d = (p32 (π*s))⁻¹*(p32 (π*t))⁻¹*ov (1/s) (1/t) d := by
  have : p32 (π/(1/s+1/t)) = p32 (π*s)*p32 (π*t)/p32 (π*(s+t)) := by
    rw [p32_mul (by positivity), p32_div (by positivity)]; congr 1; field_simp; ring
  have a := p32_pos (mul_pos pi_pos h); have b := p32_pos (mul_pos pi_pos k)
  --> a : 0 < p32 (π * s);  b : 0 < p32 (π * t)
  rw [ov, pf, this, red_inv h k, NN]; generalize p32 (π*s) = A at *; generalize p32 (π*t) = B at *; /-> A : ℝ;  a : 0 < A;  B : ℝ;  b : 0 < B;  this : p32 (π / (1 / s + 1 / t)) = A * B / p32 (π * (s + t))  ⊢ rexp (-(1 / (s + t) * d)) / p32 (π * (s + t)) = A⁻¹ * B⁻¹ * (A * B / p32 (π * (s + t)) * rexp (-(1 / (s + t) * d))) -/ field_simp
lemma ng_hi {s t} (h : 0 < s) (k : 0 < t) (X Y Z U V W) : HI (fun x => ng s X Y Z x*ng t U V W x) (NN (s+t) (dd (X-U) (Y-V) (Z-W))) :=
  ((ov_hi (by positivity) X Y Z U V W).cmul _).cg (fun x => by unfold ng; ring) (ov_NN h k _)
lemma ng_Kn {s t} (h : 0 < s) (k : 0 < t) (X Y Z U V W) : Kn (ng s X Y Z) (ng t U V W) = ND (s+t) (dd (X-U) (Y-V) (Z-W)) := by
  have a := one_div_pos.2 h; have b := one_div_pos.2 k
  --> a : 0 < 1 / s;  b : 0 < 1 / t
  unfold ng
  --> ⊢ (Kn (fun x => (p32 (π * s))⁻¹ * gs (1 / s) X Y Z x) fun x => (p32 (π * t))⁻¹ * gs (1 / t) U V W x) = …
  rw [Kn_cmul _ (gs_h1 a ..), Kn_comm, Kn_cmul _ (gs_h1 b ..), Kn_comm, Kn_gs a _ _ _ (gs_h1 b ..), kin_eq a b, ND, ov_NN h k]
  --> ⊢ (p32 (π * s))⁻¹ * ((p32 (π * t))⁻¹ * kin (1 / s) (1 / t) (dd (X - U) (Y - V) (Z - W))) = (p32 (π * s))⁻¹ * (p32 (π * t))⁻¹ * ov (1 / s) (1 / t) (dd (X - U) (Y - V) (Z - W)) * (1 / (s + t) * (6 - 4 * (1 / (s + t)) * dd (X - U) (Y - V) (Z - W)))
  simp only [kin, red_inv h k]; /-> ⊢ (p32 (π * s))⁻¹ * ((p32 (π * t))⁻¹ * (… * …)) = (p32 (π * s))⁻¹ * (p32 (π * t))⁻¹ * ov (1 / s) (1 / t) (dd (X - U) (Y - V) (Z - W)) * (1 / (s + t) * (6 - 4 * (1 / (s + t)) * dd (X - U) (Y - V) (Z - W))) -/ ring
lemma ng_der {s u} (h : 0 < s) (X Y Z) (hu : H1 u) : HasDerivAt (fun s => ip (ng s X Y Z) u) (-Kn (ng s X Y Z) u/4) s := by
  have a := one_div_pos.2 h
  --> a : 0 < 1 / s
  have p := p32_pos (mul_pos pi_pos h)
  --> p : 0 < p32 (π * s)
  unfold ng; simp only [ip_cmul]
  --> ⊢ HasDerivAt (fun s => (p32 (π * s))⁻¹ * ip (gs (1 / s) X Y Z) u) (-Kn (fun x => (p32 (π * s))⁻¹ * gs (1 / s) X Y Z x) u / 4) s
  refine (((p32_der ((hasDerivAt_id' s).const_mul π) (by positivity)).fun_inv p.ne').fun_mul ((ip_der a X Y Z hu.ni).comp s ((hasDerivAt_const s 1).fun_div (hasDerivAt_id' s) h.ne'))).congr_deriv ?_
  --> ⊢ -(p32 (π * s) * (3 / 2 * (π * 1) / (π * s))) / p32 (π * s) ^ 2 * ((fun a => ip (gs a X Y Z) u) ∘ HDiv.hDiv 1) s + (p32 (π * s))⁻¹ * ((ip (lg (1 / s) X Y Z) u - 6 * (1 / s) * ip (gs (1 / s) X Y Z) u) / (4 * (1 / s) ^ 2) * ((0 * s - 1 * 1) / s ^ 2)) = … / 4
  rw [Kn_cmul _ (gs_h1 a ..), Kn_gs a _ _ _ hu]; simp only [Function.comp]; field_simp; /-> ⊢ -(3 * ip (gs (1 / s) X Y Z) u * 4) + 2 * (s * ip (lg (1 / s) X Y Z) u - ip (gs (1 / s) X Y Z) u * 6) * (s * 0 - 1) = -(s * 2 * ip (lg (1 / s) X Y Z) u) -/ ring

lemma curve_ineq {E : Type*} [NormedAddCommGroup E] [InnerProductSpace ℝ E] [CompleteSpace E] (v : ℝ → E) (u : E) (A K0 K1 K2 : ℝ → ℝ)
    (h : ∀ s ≥ 0, ∀ t ≥ 0, inner ℝ (v s) (v t) = K2 (s+t)) (c : ∀ s ≥ 0, ContinuousAt K2 s)
    (hA : ∀ s ≥ 0, HasDerivAt A (-inner ℝ (v s) u/4) s) (h1 : ∀ s ≥ 0, HasDerivAt K1 (-K2 s/4) s) (h0 : ∀ s ≥ 0, HasDerivAt K0 (-K1 s) s)
    (lA : Tendsto A atTop (𝓝 0)) (l0 : Tendsto K0 atTop (𝓝 0)) : 2*A 0 ≤ inner ℝ u u+K0 0/4 := by
  have cv : ContinuousOn v (Set.Ici 0) := by
    intro s (hs : 0 ≤ s)
    --> s : ℝ;  hs : 0 ≤ s  ⊢ ContinuousWithinAt v (Set.Ici 0) s
    have c' := c (s+s) (by linarith)
    --> c' : ContinuousAt K2 (s + s)
    have : ContinuousAt (fun t => √(K2 (t+t)-2*K2 (t+s)+K2 (s+s))) s :=
      (((c'.comp_of_eq (f := fun t => t+t) (by fun_prop) rfl).sub ((c'.comp_of_eq (f := fun t => t+s) (by fun_prop) rfl).const_mul 2)).add continuousAt_const).sqrt
    have := this.tendsto.mono_left (nhdsWithin_le_nhds (s := Set.Ici 0))
    --> this : Tendsto … (𝓝[Set.Ici 0] s) (𝓝 √(K2 (s + s) - 2 * K2 (s + s) + K2 (s + s)))
    rw [show K2 (s+s)-2*K2 (s+s)+K2 (s+s) = 0 by ring, sqrt_zero] at this
    --> this : Tendsto (fun t => √(K2 (t + t) - 2 * K2 (t + s) + K2 (s + s))) (𝓝[Set.Ici 0] s) (𝓝 0)
    refine tendsto_iff_norm_sub_tendsto_zero.2 (this.congr' (eventually_nhdsWithin_of_forall fun t ht => ?_))
    --> t : ℝ;  ht : t ∈ Set.Ici 0  ⊢ √(K2 (t + t) - 2 * K2 (t + s) + K2 (s + s)) = (fun e => ‖v e - v s‖) t
    simp only []; /-> ⊢ √(K2 (t + t) - 2 * K2 (t + s) + K2 (s + s)) = ‖v t - v s‖ -/ rw [norm_eq_sqrt_real_inner, real_inner_sub_sub_self, h t ht t ht, h t ht s hs, h s hs s hs]
  have key L (hL : 0 ≤ L) : 2*(A 0-A L) ≤ inner ℝ u u+(K0 0-2*K0 L+K0 (L+L))/4 := by
    have sb : Set.uIcc 0 L ⊆ Set.Ici 0 := by rw [Set.uIcc_of_le hL]; /-> ⊢ Set.Icc 0 L ⊆ Set.Ici 0 -/ exact Set.Icc_subset_Ici_self
    have F (w : E) (f : ℝ → ℝ) (hf : ∀ s ≥ 0, HasDerivAt f (inner ℝ w (v s)) s) : inner ℝ w (∫ s in 0..L, v s) = f L-f 0 := by
      rw [← intervalIntegral.integral_eq_sub_of_hasDerivAt (fun s hs => hf s (sb hs)) ((continuousOn_const.inner cv).mono sb).intervalIntegrable]
      --> ⊢ inner ℝ w (∫ (s : ℝ) in 0..L, v s) = ∫ (y : ℝ) in 0..L, inner ℝ w (v y)
      exact ((innerSL ℝ w).intervalIntegral_comp_comm (cv.mono sb).intervalIntegrable).symm
    generalize (∫ s in 0..L, v s) = w at F
    --> w : E
    --> F : ∀ (w_1 : E) (f : ℝ → ℝ), (∀ s ≥ 0, HasDerivAt f (inner ℝ w_1 (v s)) s) → inner ℝ w_1 w = f L - f 0
    have a := F u _ fun s hs => ((hA s hs).const_mul (-4)).congr_deriv (by rw [real_inner_comm]; /-> s : ℝ;  hs : s ≥ 0  ⊢ -4 * (-inner ℝ u (v s) / 4) = inner ℝ u (v s) -/ ring)
    --> a : inner ℝ u w = -4 * A L - -4 * A 0
    have b t (ht : 0 ≤ t) := F (v t) _ fun s hs => (((h1 _ (add_nonneg ht hs)).comp_const_add t s).const_mul (-4)).congr_deriv (by rw [h t ht s hs]; /-> t : ℝ;  ht : 0 ≤ t;  s : ℝ;  hs : s ≥ 0  ⊢ -4 * (-K2 (t + s) / 4) = K2 (t + s) -/ ring)
    --> b : ∀ (t : ℝ), 0 ≤ t → inner ℝ (v t) w = -4 * K1 (t + L) - -4 * K1 (t + 0)
    have d := F w _ fun s hs => ((((h0 _ (add_nonneg hs hL)).comp_add_const s L).fun_sub (h0 s hs)).const_mul 4).congr_deriv (by rw [real_inner_comm, b s hs, add_zero]; /-> s : ℝ;  hs : s ≥ 0  ⊢ 4 * (-K1 (s + L) - -K1 s) = -4 * K1 (s + L) - -4 * K1 s -/ ring)
    --> d : inner ℝ w w = 4 * (K0 (L + L) - K0 L) - 4 * (K0 (0 + L) - K0 0)
    have := real_inner_self_nonneg (x := u-(1/4:ℝ) • w)
    --> this : 0 ≤ inner ℝ (u - (1 / 4) • w) (u - (1 / 4) • w)
    simp only [real_inner_sub_sub_self, real_inner_smul_left, real_inner_smul_right, a, d, zero_add] at this
    --> this : 0 ≤ inner ℝ u u - 2 * (1 / 4 * (-4 * A L - -4 * A 0)) + 1 / 4 * (1 / 4 * (4 * (K0 (L + L) - K0 L) - 4 * (K0 L - K0 0)))
    linarith
  simpa using le_of_tendsto_of_tendsto ((lA.const_sub (A 0)).const_mul 2) (((((l0.const_mul 2).const_sub (K0 0)).add (l0.comp (tendsto_id.atTop_add_atTop tendsto_id))).div_const 4).const_add (inner ℝ u u)) ((eventually_ge_atTop 0).mono key)
lemma Ni.l2 {u : Space → ℝ} (h : Ni u) : MemLp u 2 := (memLp_two_iff_integrable_sq h.2.1).2 h.sq.2
open Classical in
def emb (u : Space → ℝ) : PiLp 2 (fun _ : Fin 3 => Lp ℝ 2 (volume : Measure Space)) :=
  if h : H1 u then WithLp.toLp 2 fun k => (h.d k).l2.toLp _ else 0
lemma emb_inner {u v} (h : H1 u) (g : H1 v) : inner ℝ (emb u) (emb v) = Kn u v := by
  simp only [emb, dif_pos h, dif_pos g, PiLp.inner_apply, L2.inner_def]
  --> ⊢ ∑ x, ∫ (a : Space), inner ℝ (↑↑(MemLp.toLp (Dk x u) ⋯) a) (↑↑(MemLp.toLp (Dk x v) ⋯) a) = Kn u v
  refine sum_congr rfl fun k _ => integral_congr_ae ?_
  --> k : Fin 3;  x✝ : k ∈ univ
  --> ⊢ (fun a => inner ℝ (↑↑(MemLp.toLp (Dk k u) ⋯) a) (↑↑(MemLp.toLp (Dk k v) ⋯) a)) =ᵐ[volume] fun x => Dk k u x * Dk k v x
  filter_upwards [(h.d k).l2.coeFn_toLp, (g.d k).l2.coeFn_toLp] with x a b
  --> x : Space;  a : ↑↑(MemLp.toLp (Dk k u) ⋯) x = Dk k u x;  b : ↑↑(MemLp.toLp (Dk k v) ⋯) x = Dk k v x
  --> ⊢ inner ℝ (↑↑(MemLp.toLp (Dk k u) ⋯) x) (↑↑(MemLp.toLp (Dk k v) ⋯) x) = Dk k u x * Dk k v x
  simp [a, b, mul_comm]
lemma hminus {n u} (a X Y Z c : ℕ → ℝ) (ha : ∀ i < n, 0 < a i) (hu : H1 u) :
    2*ip (lc n c fun i => gs (a i) (X i) (Y i) (Z i)) u ≤ Kn u u+bf n (fun i j => cou (a i) (a j) (dd (X i-X j) (Y i-Y j) (Z i-Z j))/(4*π)) c c := by
  let q i := c i*p32 (π/a i)
  let g (s : ℝ) i := ng (1/a i+s) (X i) (Y i) (Z i)
  have p {s : ℝ} (hs : 0 ≤ s) {i} (hi : i < n) : 0 < 1/a i+s := by have := ha i hi; /-> this : 0 < a i -/ positivity
  have p2 {s : ℝ} (hs : 0 ≤ s) {i j} (hi : i ∈ range n) (hj : j ∈ range n) : 0 < 1/a i+1/a j+s := by have := ha i (mr hi); have := ha j (mr hj); /-> this✝ : 0 < a i;  this : 0 < a j -/ positivity
  have hg {s} (hs : 0 ≤ s) : ∀ i < n, H1 (g s i) := fun i hi => ng_h1 (p hs hi) ..
  let K (F : ℝ → ℝ → ℝ) (s : ℝ) := bf n (fun i j => F (1/a i+1/a j+s) (dd (X i-X j) (Y i-Y j) (Z i-Z j))) q q
  have KD {F F' : ℝ → ℝ → ℝ} (r : ℝ) (h : ∀ s > 0, ∀ d, HasDerivAt (F · d) (r*F' s d) s) {s} (hs : 0 ≤ s) : HasDerivAt (K F) (r*K F' s) s := by
    refine (HasDerivAt.fun_sum fun i hi => (HasDerivAt.fun_sum fun j hj => ((h _ (p2 hs hi hj) _).comp_const_add _ s).const_mul (q j)).const_mul (q i)).congr_deriv ?_
    --> ⊢ ∑ i ∈ range n, q i * ∑ i_1 ∈ range n, q i_1 * (r * F' (1 / a i + 1 / a i_1 + s) (dd (X i - X i_1) (Y i - Y i_1) (Z i - Z i_1))) = r * K F' s
    simp only [K, bf, mul_sum]; /-> ⊢ ∑ x ∈ range n, ∑ i ∈ range n, q x * (q i * (r * F' (1 / a x + 1 / a i + s) (dd (X x - X i) (Y x - Y i) (Z x - Z i)))) = ∑ x ∈ range n, ∑ i ∈ range n, r * (q x * (q i * F' (1 / a x + 1 / a i + s) (dd (X x - X i) (Y x - Y i) (Z x - Z i)))) -/ scr
  have := curve_ineq (fun s => emb (lc n q (g s))) (emb u) (fun s => ∑ i ∈ range n, q i*ip (g s i) u) (K NP) (K NN) (K ND) ?_ ?_ ?_
    (fun s hs => (KD (F' := ND) (-1/4) (fun s h d => (NN_der h d).congr_deriv (by ring)) hs).congr_deriv (by ring))
    (fun s hs => (KD (F' := NN) (-1) (fun s h d => (NP_der h d).congr_deriv (by ring)) hs).congr_deriv (by ring)) ?_ ?_
  --> this : 2 * ∑ i ∈ range n, q i * ip (g 0 i) u ≤ inner ℝ (emb u) (emb u) + K NP 0 / 4
  · rw [emb_inner hu hu] at this
    --> this : 2 * ∑ i ∈ range n, q i * ip (g 0 i) u ≤ Kn u u + K NP 0 / 4
    rw [ip_lc (fun i hi => gs_ni (ha i hi) _ _ _) hu.ni]
    --> ⊢ 2 * ∑ i ∈ range n, c i * ip (gs (a i) (X i) (Y i) (Z i)) u ≤ …
    refine le_of_eq_of_le ?_ (this.trans_eq ?_) <;> congr 1
    --> ⊢ ∑ i ∈ range n, c i * ip (gs (a i) (X i) (Y i) (Z i)) u = ∑ i ∈ range n, q i * ip (g 0 i) u
    · refine sum_congr rfl fun i hi => ?_
      --> i : ℕ;  hi : i ∈ range n  ⊢ c i * ip (gs (a i) (X i) (Y i) (Z i)) u = q i * ip (g 0 i) u
      rw [funext (gs_ng (ha i (mr hi)) _ _ _), ip_cmul]; /-> ⊢ c i * (p32 (π / a i) * ip (ng (1 / a i) (X i) (Y i) (Z i)) u) = q i * ip (g 0 i) u -/ simp only [q, g, add_zero, mul_assoc]
    --> ⊢ K NP 0 / 4 = bf n (fun i j => cou (a i) (a j) (dd (X i - X j) (Y i - Y j) (Z i - Z j)) / (4 * π)) c c
    · simp only [K, bf, mul_sum, sum_div, q, cou, NP, ei_eq, add_zero]; /-> ⊢ ∑ x ∈ range n, ∑ i ∈ range n, c x * p32 (π / a x) * (c i * p32 (π / a i) * (2 / √π * EI (1 / √(1 / a x + 1 / a i)) (dd (X x - X i) (Y x - Y i) (Z x - Z i)) / π)) / 4 = ∑ x ∈ range n, ∑ i ∈ range n, c x * (c i * (p32 (π / a x) * p32 (π / a i) * (2 / √π * EI (1 / √(1 / a x + 1 / a i)) (dd (X x - X i) (Y x - Y i) (Z x - Z i))) / (4 * π))) -/ scr
  --> ⊢ ∀ s ≥ 0, ∀ t ≥ 0, inner ℝ (emb (lc n q (g s))) (emb (lc n q (g t))) = K ND (s + t)
  · intro s hs t ht
    --> s : ℝ;  hs : s ≥ 0;  t : ℝ;  ht : t ≥ 0
    rw [emb_inner (lc_h1 (hg hs) _) (lc_h1 (hg ht) _)]
    --> ⊢ Kn (lc n q (g s)) (lc n q (g t)) = K ND (s + t)
    refine Kn_bf (hg hs) (hg ht) (fun i hi j hj => ?_) _ _
    --> i : ℕ;  hi : i < n;  j : ℕ;  hj : j < n
    --> ⊢ Kn (g s i) (g t j) = ND (1 / a i + 1 / a j + (s + t)) (dd (X i - X j) (Y i - Y j) (Z i - Z j))
    rw [ng_Kn (p hs hi) (p ht hj)]; congr 1; /-> ⊢ 1 / a i + s + (1 / a j + t) = 1 / a i + 1 / a j + (s + t) -/ ring
  --> ⊢ ∀ s ≥ 0, ContinuousAt (K ND) s
  · intro s hs
    --> s : ℝ;  hs : s ≥ 0
    refine (KD (F' := fun s d => deriv (ND · d) s) 1 (fun s h d => ?_) hs).continuousAt
    --> hs : s✝ ≥ 0;  h : s > 0;  d : ℝ  ⊢ HasDerivAt (fun x => ND x d) (1 * deriv (fun x => ND x d) s) s
    rw [one_mul]; have := h.ne'
    --> this : s ≠ 0  ⊢ HasDerivAt (fun x => ND x d) (deriv (fun x => ND x d) s) s
    exact ((NN_der h d).differentiableAt.fun_mul (by fun_prop (disch := assumption))).hasDerivAt
  --> ⊢ ∀ s ≥ 0, HasDerivAt (fun s => ∑ i ∈ range n, q i * ip (g s i) u) (-inner ℝ (emb (lc n q (g s))) (emb u) / 4) s
  · intro s hs
    --> s : ℝ;  hs : s ≥ 0
    refine (HasDerivAt.fun_sum fun i hi => ((ng_der (p hs (mr hi)) _ _ _ hu).comp_const_add _ s).const_mul (q i)).congr_deriv ?_
    --> ⊢ ∑ i ∈ range n, q i * (-Kn (ng (1 / a i + s) (X i) (Y i) (Z i)) u / 4) = … / 4
    rw [emb_inner (lc_h1 (hg hs) _) hu, Kn_lc (hg hs) hu, ← sum_neg_distrib, sum_div]; simp only [g]; /-> ⊢ … = ∑ x ∈ range n, -(q x * Kn (ng (1 / a x + s) (X x) (Y x) (Z x)) u) / 4 -/ scr
  --> ⊢ Tendsto (fun s => ∑ i ∈ range n, q i * ip (g s i) u) atTop (𝓝 0)
  · have e i (hi : i ∈ range n) : Tendsto (fun s => ip (g s i) u) atTop (𝓝 0) := by
      have t := (tendsto_atTop_add_const_left _ (1/a i) tendsto_id).const_mul_atTop pi_pos
      --> t : Tendsto (fun x => π * (1 / a i + id x)) atTop atTop
      simp only [g]; unfold ng; simp only [ip_cmul]
      --> ⊢ Tendsto (fun s => (p32 (π * (1 / a i + s)))⁻¹ * ip (gs (1 / (1 / a i + s)) (X i) (Y i) (Z i)) u) atTop (𝓝 0)
      refine (t.atTop_mul_atTop₀ (tendsto_sqrt_atTop.comp t)).inv_tendsto_atTop.zero_mul_isBoundedUnder_le ⟨∫ x, |u x|, eventually_map.2 ?_⟩
      --> ⊢ ∀ᶠ (a_1 : ℝ) in atTop, (fun x1 x2 => x1 ≤ x2) (((fun x => ‖x‖) ∘ fun s => …) a_1) (∫ (x : Space), |u x|)
      filter_upwards [eventually_ge_atTop 0] with s hs
      --> s : ℝ;  hs : 0 ≤ s
      --> ⊢ ((fun x => ‖x‖) ∘ fun s => ip (gs (1 / (1 / a i + s)) (X i) (Y i) (Z i)) u) s ≤ ∫ (x : Space), |u x|
      refine norm_integral_le_of_norm_le hu.ni.2.abs (ae_of_all _ fun x => ?_)
      --> x : Space  ⊢ ‖gs (1 / (1 / a i + s)) (X i) (Y i) (Z i) x * u x‖ ≤ |u x|
      rw [norm_mul]; /-> ⊢ ‖gs (1 / (1 / a i + s)) (X i) (Y i) (Z i) x‖ * ‖u x‖ ≤ |u x| -/ exact mul_le_of_le_one_left (abs_nonneg _) (gs_le (one_div_pos.2 (p hs (mr hi))).le ..)
    simpa using tendsto_finset_sum _ fun i hi => (e i hi).const_mul (q i)
  --> ⊢ Tendsto (K NP) atTop (𝓝 0)
  · simpa only [mul_zero, sum_const_zero, K, bf] using tendsto_finset_sum (range n) fun i _ => (tendsto_finset_sum (range n) fun j _ => (NP_lim (1/a i+1/a j) (dd (X i-X j) (Y i-Y j) (Z i-Z j))).const_mul (q j)).const_mul (q i)

lemma NN_int {s} (h : 0 < s) (d) : IntegrableOn (fun t => NN (s+t) d) (Set.Ioi 0) ∧ ∫ t in Set.Ioi 0, NN (s+t) d = NP s d := by
  have a t (ht : t ∈ Set.Ici (0:ℝ)) : HasDerivAt (fun t => -NP (s+t) d) (NN (s+t) d) t :=
    ((NP_der (add_pos_of_pos_of_nonneg h ht) d).comp_const_add s t).fun_neg.congr_deriv (neg_neg _)
  have b t (ht : t ∈ Set.Ioi (0:ℝ)) := (NN_pos (add_pos h ht) d).le
  --> b : ∀ t ∈ Set.Ioi 0, 0 ≤ NN (s + t) d
  exact ⟨integrableOn_Ioi_deriv_of_nonneg' a b (NP_lim s d).neg, by simpa using integral_Ioi_of_hasDerivAt_of_nonneg' a b (NP_lim s d).neg⟩
lemma NN_int0 (d) : ∫ t in Set.Ioi 0, NN t d = 1/√d/π := by
  rw [← integral_comp_rpow_Ioi _ (p := -2) (by norm_num), setIntegral_congr_fun (g := fun x => 2/(π*√π)*exp (-d*x^2)) measurableSet_Ioi, integral_const_mul, integral_gaussian_Ioi, sqrt_div pi_pos.le]
  --> ⊢ 2 / (π * √π) * (√π / √d / 2) = 1 / √d / π
  · field_simp
  --> ⊢ Set.EqOn (fun x => (|(-2)| * x ^ (-2 - 1)) • NN (x ^ (-2)) d) (fun x => 2 / (π * √π) * rexp (-d * x ^ 2)) (Set.Ioi 0)
  · intro x (hx : 0 < x)
    --> x : ℝ;  hx : 0 < x
    --> ⊢ (fun x => (|(-2)| * x ^ (-2 - 1)) • NN (x ^ (-2)) d) x = (fun x => 2 / (π * √π) * rexp (-d * x ^ 2)) x
    have a : x^(-2:ℝ) = (x^2)⁻¹ := by rw [rpow_neg hx.le]; /-> ⊢ (x ^ 2)⁻¹ = (x ^ 2)⁻¹ -/ simp
    have b : x^(-2-1:ℝ) = (x^2)⁻¹/x := by rw [rpow_sub_one hx.ne', a]
    simp only [a, b, NN, p32, sqrt_mul pi_pos.le, sqrt_inv, sqrt_sq hx.le, smul_eq_mul, abs_neg, abs_two]; /-> ⊢ 2 * ((x ^ 2)⁻¹ / x) * (rexp (-(1 / (x ^ 2)⁻¹ * d)) / (π * (x ^ 2)⁻¹ * (√π * x⁻¹))) = 2 / (π * √π) * rexp (-d * x ^ 2) -/ field_simp
lemma coul_of {α : Type*} [MeasureSpace α] [SigmaFinite (volume : Measure α)] {f D : α → ℝ} {s d} (hs : 0 < s) (mf : Measurable f) (mD : Measurable D) (p : ∀ x, 0 ≤ f x)
    (h : ∀ t > 0, HI (fun x => f x*NN t (D x)) (NN (s+t) d)) : HI (fun x => f x*(1/√(D x))) (2/√π*ei (1/√s) d) := by
  have ae : ∀ᵐ t ∂(volume.restrict (Set.Ioi (0:ℝ))), 0 < t := ae_restrict_mem measurableSet_Ioi
  have I : Integrable (Function.uncurry fun t x => f x*NN t (D x)) ((volume.restrict (Set.Ioi 0)).prod volume) := by
    refine (integrable_prod_iff (Measurable.aestronglyMeasurable (by unfold Function.uncurry NN p32; fun_prop))).2 ⟨ae.mono fun t ht => (h t ht).1, (NN_int hs d).1.congr (ae.mono fun t ht => ?_)⟩
    --> t : ℝ;  ht : 0 < t
    --> ⊢ (fun t => NN (s + t) d) t = (fun x => ∫ (y : α), ‖Function.uncurry (fun t x => f x * NN t (D x)) (x, y)‖) t
    refine (h t ht).2.symm.trans (integral_congr_ae (ae_of_all _ fun x => (norm_of_nonneg (mul_nonneg (p x) (NN_pos ht _).le)).symm))
  have e := integral_integral_swap I
  --> e : ∫ (x : ℝ) in Set.Ioi 0, ∫ (y : α), f y * NN x (D y) = ∫ (y : α), ∫ (x : ℝ) in Set.Ioi 0, f y * NN x (D y)
  rw [integral_congr_ae (ae.mono fun t ht => (h t ht).2), (NN_int hs d).2] at e
  --> e : NP s d = ∫ (y : α), ∫ (x : ℝ) in Set.Ioi 0, f y * NN x (D y)
  refine (HI.cmul ⟨I.integral_prod_right, e.symm⟩ π).cg (fun x => ?_) ?_
  --> x : α
  --> ⊢ f x * (1 / √(D x)) = π * ∫ (x_1 : ℝ) in Set.Ioi 0, Function.uncurry (fun t x => f x * NN t (D x)) (x_1, x)
  · simp only [Function.uncurry, integral_const_mul, NN_int0]; /-> ⊢ f x * (1 / √(D x)) = π * (f x * (1 / √(D x) / π)) -/ field_simp
  --> ⊢ 2 / √π * ei (1 / √s) d = π * NP s d
  · rw [NP, ei_eq]; /-> ⊢ 2 / √π * EI (1 / √s) d = π * (2 / √π * EI (1 / √s) d / π) -/ field_simp
lemma ng_pos {s} (h : 0 < s) (X Y Z x) : 0 < ng s X Y Z x := ng_eq .. ▸ NN_pos h _
lemma nuc_hi {a} (h : 0 < a) (X Y Z U V W) : HI (fun x => gs a X Y Z x*(1/√(d2 U V W x))) (p32 (π/a)*(2/√π*ei (1/√(1/a)) (dd (X-U) (Y-V) (Z-W)))) := by
  have p := one_div_pos.2 h
  --> p : 0 < 1 / a
  refine ((coul_of p (ng_h1 p X Y Z).ni.1.1 (d2_c U V W).measurable (fun x => (ng_pos p ..).le) fun t ht => ?_).cmul _).cg (fun x => by rw [gs_ng h, mul_assoc]) rfl
  --> t : ℝ;  ht : t > 0
  --> ⊢ HI (fun x => ng (1 / a) X Y Z x * NN t (d2 U V W x)) (NN (1 / a + t) (dd (X - U) (Y - V) (Z - W)))
  simpa only [← ng_eq] using ng_hi p ht X Y Z U V W
def r2 (x y : Space) : ℝ := d2 (x 0) (x 1) (x 2) y
lemma r2_comm (x y) : r2 x y = r2 y x := dd_comm ..
@[fun_prop] lemma r2_c : Continuous fun z : Space × Space => r2 z.1 z.2 := by unfold r2 d2 dd; /-> ⊢ Continuous fun z => (z.2.ofLp 0 - z.1.ofLp 0) * (z.2.ofLp 0 - z.1.ofLp 0) + (z.2.ofLp 1 - z.1.ofLp 1) * (z.2.ofLp 1 - z.1.ofLp 1) + (z.2.ofLp 2 - z.1.ofLp 2) * (z.2.ofLp 2 - z.1.ofLp 2) -/ fun_prop
lemma r2_bd {b : ℝ} (h : 0 ≤ b) : Bd fun z : Space × Space => exp (-(b*r2 z.1 z.2)) := ⟨by fun_prop, 1, fun _ => gs_le h ..⟩
lemma ng2_hi {s r t} (h : 0 < s) (k : 0 < r) (ht : 0 < t) (X Y Z U V W) :
    HI (fun z : Space × Space => ng s X Y Z z.1*ng r U V W z.2*NN t (r2 z.1 z.2)) (NN (s+r+t) (dd (X-U) (Y-V) (Z-W))) := by
  have I : Integrable (fun z : Space × Space => ng s X Y Z z.1*ng r U V W z.2*NN t (r2 z.1 z.2)) :=
    (((ng_h1 h X Y Z).ni.tens (ng_h1 k U V W).ni).mulb ((r2_bd (one_div_pos.2 ht).le).mul (.const _))).2
  refine ⟨I, (integral_prod _ I).trans ?_⟩
  --> ⊢ ∫ (x : Space) (y : Space), ng s X Y Z (x, y).1 * ng r U V W (x, y).2 * NN t (r2 (x, y).1 (x, y).2) = NN (s + r + t) (dd (X - U) (Y - V) (Z - W))
  rw [add_assoc, ← (ng_hi h (add_pos k ht) X Y Z U V W).2]; congr 1; ext x
  --> x : Space  ⊢ ∫ (y : Space), … = (fun x => ng s X Y Z x * ng (r + t) U V W x) x
  simp only [mul_assoc, integral_const_mul, r2, ← ng_eq]
  --> ⊢ ng s X Y Z x * ∫ (a : Space), ng r U V W a * ng t (x.ofLp 0) (x.ofLp 1) (x.ofLp 2) a = ng s X Y Z x * ng (r + t) U V W x
  rw [(ng_hi k ht _ _ _ _ _ _).2, ng_eq (r+t), dd_comm, d2]
lemma cou_hi {a b} (h : 0 < a) (k : 0 < b) (X Y Z U V W) :
    HI (fun z : Space × Space => gs a X Y Z z.1*gs b U V W z.2*(1/√(r2 z.1 z.2))) (cou a b (dd (X-U) (Y-V) (Z-W))) := by
  have p := one_div_pos.2 h; have q := one_div_pos.2 k
  --> p : 0 < 1 / a;  q : 0 < 1 / b
  refine ((coul_of (add_pos p q) ((ng_h1 p X Y Z).ni.tens (ng_h1 q U V W).ni).1.1 r2_c.measurable (fun x => (mul_pos (ng_pos p ..) (ng_pos q ..)).le) fun t ht => ng2_hi p q ht X Y Z U V W).cmul (p32 (π/a)*p32 (π/b))).cg (fun x => ?_) rfl
  --> x : Space × Space
  --> ⊢ gs a X Y Z x.1 * gs b U V W x.2 * (1 / √(r2 x.1 x.2)) = p32 (π / a) * p32 (π / b) * (ng (1 / a) X Y Z x.1 * ng (1 / b) U V W x.2 * (1 / √(r2 x.1 x.2)))
  rw [gs_ng h, gs_ng k]; /-> ⊢ p32 (π / a) * ng (1 / a) X Y Z x.1 * (p32 (π / b) * ng (1 / b) U V W x.2) * (1 / √(r2 x.1 x.2)) = … -/ ring
lemma two_hi {a b t} (h : 0 < a) (k : 0 < b) (ht : 0 ≤ t) (X Y Z U V W) :
    HI (fun z : Space × Space => gs a X Y Z z.1*gs b U V W z.2*exp (-(t*r2 z.1 z.2))) (two t (a*b) (a+b) (dd (X-U) (Y-V) (Z-W))) := by
  have I := (((gs_ni h X Y Z).tens (gs_ni k U V W)).mulb (r2_bd ht)).2
  --> I : Integrable (fun x => gs a X Y Z x.1 * gs b U V W x.2 * rexp (-(t * r2 x.1 x.2))) volume
  refine ⟨I, (integral_prod _ I).trans (((ov_hi (a := a) (b := b*t/(b+t)) (by positivity) X Y Z U V W).cmul (p32 (π/(b+t)))).cg (fun x => ?_) ?_).2⟩
  --> x : Space
  --> ⊢ ∫ (y : Space), gs a X Y Z (x, y).1 * gs b U V W (x, y).2 * rexp (-(t * r2 (x, y).1 (x, y).2)) = p32 (π / (b + t)) * (gs a X Y Z x * gs (b * t / (b + t)) U V W x)
  · refine (((ov_hi (a := b) (b := t) (by positivity) U V W (x 0) (x 1) (x 2)).cmul (gs a X Y Z x)).cg (fun y => mul_assoc _ _ _) ?_).2
    --> ⊢ … = gs a X Y Z x * ov b t (dd (U - x.ofLp 0) (V - x.ofLp 1) (W - x.ofLp 2))
    rw [dd_comm]; simp only [gs, ov, pf, d2]; /-> ⊢ p32 (π / (b + t)) * (rexp (-(a * dd (x.ofLp 0 - X) (x.ofLp 1 - Y) (x.ofLp 2 - Z))) * rexp (-(b * t / (b + t) * dd (x.ofLp 0 - U) (x.ofLp 1 - V) (x.ofLp 2 - W)))) = rexp (-(a * dd (x.ofLp 0 - X) (x.ofLp 1 - Y) (x.ofLp 2 - Z))) * (p32 (π / (b + t)) * rexp (-(b * t / (b + t) * dd (x.ofLp 0 - U) (x.ofLp 1 - V) (x.ofLp 2 - W)))) -/ ring
  --> ⊢ two t (a * b) (a + b) (dd (X - U) (Y - V) (Z - W)) = p32 (π / (b + t)) * ov a (b * t / (b + t)) (dd (X - U) (Y - V) (Z - W))
  · rw [two, ov, ← mul_assoc (p32 _), p32_mul (by positivity), pf]; /-> ⊢ p32 (π * π / (a * b + t * (a + b))) * rexp (-(a * b * t / (a * b + t * (a + b)) * dd (X - U) (Y - V) (Z - W))) = p32 (π / (b + t) * (π / (a + b * t / (b + t)))) * rexp (-(a * (b * t / (b + t)) / (a + b * t / (b + t)) * dd (X - U) (Y - V) (Z - W))) -/ congr 2 <;> field_simp <;> ring

lemma hardy_loc {u a e} (hu : H1 u) (ha : 0 ≤ a) (he : (0:ℝ) < e) (X Y Z) :
    ∃ v, 0 ≤ v ∧ HI (fun x => gs a X Y Z x*(∑ k, Dk k u x*Dk k u x-(1/(4*(d2 X Y Z x+e))-a)*(u x*u x))) v := by
  have p x : 0 < d2 X Y Z x+e := by have := d2_nn X Y Z x; /-> this : 0 ≤ d2 X Y Z x -/ positivity
  let w x := (d2 X Y Z x+e)⁻¹
  let V k (x : Space) := (x k-![X,Y,Z] k)*w x
  let W k (x : Space) := (x k-![X,Y,Z] k)^2*w x
  have bw : Bd w := ⟨by fun_prop, e⁻¹, fun x => by rw [abs_of_pos (inv_pos.2 (p x))]; /-> x : Space  ⊢ (d2 X Y Z x + e)⁻¹ ≤ e⁻¹ -/ exact inv_anti₀ he (by linarith [d2_nn X Y Z x])⟩
  have bW k : Bd (W k) := ⟨by fun_prop, 1, fun x => by
    --> k : Fin 3;  x : Space  ⊢ |W k x| ≤ 1
    have := p x
    --> this : 0 < d2 X Y Z x + e
    simp only [W, w]; rw [abs_of_nonneg (by positivity), mul_inv_le_iff₀ this]; /-> ⊢ (x.ofLp k - ![X, Y, Z] k) ^ 2 ≤ 1 * (d2 X Y Z x + e) -/ linarith [co_sq X Y Z x k]⟩
  have bV k : Bd (V k) := by
    obtain ⟨C, h⟩ := ((bW k).mul bw).2
    --> C : ℝ;  h : ∀ (x : Space), |(fun x => W k x * w x) x| ≤ C
    refine ⟨by fun_prop, 1+C, fun x => ?_⟩
    --> x : Space  ⊢ |V k x| ≤ 1 + C
    have : V k x^2 ≤ C := le_of_eq_of_le (by simp only [V, W]; ring) (le_of_abs_le (h x))
    rw [abs_le]; /-> ⊢ -(1 + C) ≤ V k x ∧ V k x ≤ 1 + C -/ constructor <;> nlinarith
  have bg := gs_bd ha X Y Z
  --> bg : Bd (gs a X Y Z)
  let V' k x := gs a X Y Z x*(w x+(-2)*(V k x*V k x)+(-2*a)*W k x)
  have bV' k : Bd (V' k) := bg.mul ((bw.add ((Bd.const _).mul ((bV k).mul (bV k)))).add ((Bd.const _).mul (bW k)))
  have uu := hu.ni.mul hu.ni
  --> uu : Ni fun x => u x * u x
  have z k : HI (fun x => gs a X Y Z x*V k x*(u x*Dk k u x+u x*Dk k u x)+V' k x*(u x*u x)) 0 := by
    have d : HD k (fun x => gs a X Y Z x*V k x) (V' k) :=
      ((HD.gs a X Y Z).mul ((HD.co k _).mul (((HD.d2 X Y Z).add (.const e)).cmp fun x => hasDerivAt_inv (p x).ne'))).cg fun x => by
        --> x : Space
        --> ⊢ V' k x = gs a X Y Z x * ((x.ofLp k - ![X, Y, Z] k) * (-((d2 X Y Z x + e) ^ 2)⁻¹ * (2 * (x.ofLp k - ![X, Y, Z] k) + 0)) + (d2 X Y Z x + e)⁻¹ * if k = k then 1 else 0) + (x.ofLp k - ![X, Y, Z] k) * (d2 X Y Z x + e)⁻¹ * (-2 * a * ((x.ofLp k - ![X, Y, Z] k) * gs a X Y Z x))
        simp only [V', V, W, w, if_true, ← inv_pow]; /-> ⊢ gs a X Y Z x * ((d2 X Y Z x + e)⁻¹ + -2 * (… * ((x.ofLp k - ![X, Y, Z] k) * (d2 X Y Z x + e)⁻¹)) + -2 * a * ((x.ofLp k - ![X, Y, Z] k) ^ 2 * (d2 X Y Z x + e)⁻¹)) = gs a X Y Z x * ((x.ofLp k - ![X, Y, Z] k) * (-(d2 X Y Z x + e)⁻¹ ^ 2 * (2 * (x.ofLp k - ![X, Y, Z] k) + 0)) + (d2 X Y Z x + e)⁻¹ * 1) + (x.ofLp k - ![X, Y, Z] k) * (d2 X Y Z x + e)⁻¹ * … -/ ring
    have n := ((hu.ni.mul (hu.d k)).add (hu.ni.mul (hu.d k))).bmul (bg.mul (bV k))
    --> n : Ni fun x => gs a X Y Z x * V k x * (u x * Dk k u x + u x * Dk k u x)
    refine (n.hi.add (uu.bmul (bV' k)).hi).cg (fun _ => rfl) ?_
    --> ⊢ 0 = (∫ (x : Space), …) + ∫ (x : Space), V' k x * (u x * u x)
    rw [d.ibp ((hu.hd k).mul (hu.hd k)) (uu.bmul (bV' k)).2 n.2 (uu.bmul (bg.mul (bV k))).2]; /-> ⊢ 0 = (-∫ (x : Space), V' k x * (u x * u x)) + ∫ (x : Space), V' k x * (u x * u x) -/ ring
  have e1 x : 1/(4*(d2 X Y Z x+e))-a = 4⁻¹*w x+(-a) := by simp only [w, one_div, mul_inv]; /-> ⊢ 4⁻¹ * (d2 X Y Z x + e)⁻¹ - a = 4⁻¹ * (d2 X Y Z x + e)⁻¹ + -a -/ ring
  simp only [e1]
  --> ⊢ ∃ v, 0 ≤ v ∧ HI (fun x => gs a X Y Z x * (∑ k, Dk k u x * Dk k u x - (4⁻¹ * w x + -a) * (u x * u x))) v
  have n := (((Ni.sum univ fun k _ => (hu.d k).mul (hu.d k)).sub (uu.bmul (((Bd.const 4⁻¹).mul bw).add (.const (-a))))).bmul bg).hi
  --> n : HI (fun x => gs a X Y Z x * (∑ i, Dk i u x * Dk i u x - (4⁻¹ * w x + -a) * (u x * u x))) (∫ (x : Space), gs a X Y Z x * (∑ i, Dk i u x * Dk i u x - (4⁻¹ * w x + -a) * (u x * u x)))
  refine ⟨_, le_trans (by simp) (((HI.sum univ fun k _ => z k).cmul (-1/2)).le n fun x => ?_), n⟩
  --> x : Space
  --> ⊢ -1 / 2 * ∑ i, (gs a X Y Z x * V i x * (u x * Dk i u x + u x * Dk i u x) + V' i x * (u x * u x)) ≤ gs a X Y Z x * (∑ i, Dk i u x * Dk i u x - (4⁻¹ * w x + -a) * (u x * u x))
  have wp : 0 < w x := inv_pos.2 (p x)
  have gp := gs_pos a X Y Z x
  --> gp : 0 < gs a X Y Z x
  have h1 : 0 ≤ gs a X Y Z x*(∑ k, (Dk k u x+V k x*u x/2)^2+(5/4*w x+a)*e*w x*u x^2) := by positivity
  have h2 : (dd (x 0-X) (x 1-Y) (x 2-Z)+e)*w x = 1 := mul_inv_cancel₀ (p x).ne'
  simp only [V', V, W, Fin.sum_univ_three, dd, Matrix.cons_val] at h1 h2 ⊢
  --> h2 : ((x.ofLp 0 - X) * (x.ofLp 0 - X) + (x.ofLp 1 - Y) * (x.ofLp 1 - Y) + (x.ofLp 2 - Z) * (x.ofLp 2 - Z) + e) * w x = 1
  --> h1 : 0 ≤ gs a X Y Z x * ((Dk 0 u x + (x.ofLp 0 - X) * w x * u x / 2) ^ 2 + (Dk 1 u x + (x.ofLp 1 - Y) * w x * u x / 2) ^ 2 + (Dk 2 u x + (x.ofLp 2 - Z) * w x * u x / 2) ^ 2 + …)
  --> ⊢ (long)
  linear_combination h1+gs a X Y Z x*(5/4*w x+a)*u x^2*h2
def BCf {α : Type*} [TopologicalSpace α] (f : α → ℝ) : Prop := _root_.Continuous f ∧ ∃ C, ∀ x, |f x| ≤ C
section
variable {α β : Type*} [TopologicalSpace α] [TopologicalSpace β] {f g : α → ℝ}
lemma BCf.const (c : ℝ) : BCf (fun _ : α => c) := ⟨continuous_const, |c|, fun _ => le_rfl⟩
lemma BCf.sub (hf : BCf f) (hg : BCf g) : BCf (fun x => f x - g x) := by
  obtain ⟨a, C, h⟩ := hf; obtain ⟨b, D, k⟩ := hg
  exact ⟨a.sub b, C+D, fun x => (abs_sub _ _).trans (add_le_add (h x) (k x))⟩
lemma BCf.mul (hf : BCf f) (hg : BCf g) : BCf (fun x => f x * g x) := …  -- left out, as it's much like another proof
lemma BCf.sq (hf : BCf f) : BCf (fun x => f x^2) := by simpa only [pow_two] using hf.mul hf
lemma BCf.cmp (hf : BCf f) (e : β → α) (he : Continuous e := by fun_prop) : BCf (fun x => f (e x)) :=
  ⟨hf.1.comp he, hf.2.imp fun _ h _ => h _⟩
end
def av (a : ℝ) (f : ℝ → ℝ) : ℝ := (√(π/a))⁻¹*∫ x, f x*exp (-a*x^2)
section
variable {a : ℝ} (ha : 0 < a) {f g : ℝ → ℝ}
include ha
lemma BCf.int (h : BCf f) : Integrable fun x => f x*exp (-a*x^2) :=
  (integrable_exp_neg_mul_sq ha).bdd_mul h.1.aestronglyMeasurable (ae_of_all _ h.2.choose_spec)
lemma av_const (c) : av a (fun _ => c) = c := by rw [av, integral_const_mul, integral_gaussian]; /-> ⊢ (√(π / a))⁻¹ * (c * √(π / a)) = c -/ field_simp
lemma av_cmul (c : ℝ) : av a (fun x => c*f x) = c*av a f := by simp only [av, mul_assoc, integral_const_mul]; /-> ⊢ (√(π / a))⁻¹ * (c * ∫ (a_1 : ℝ), f a_1 * rexp (-a * a_1 ^ 2)) = c * ((√(π / a))⁻¹ * ∫ (x : ℝ), f x * rexp (-a * x ^ 2)) -/ ring
lemma av_sub (h : BCf f) (k : BCf g) : av a (fun x => f x-g x) = av a f-av a g := by
  simp only [av, sub_mul, integral_sub (h.int ha) (k.int ha), mul_sub]
lemma av_mono (h : BCf f) (k : BCf g) (l : ∀ x, f x ≤ g x) : av a f ≤ av a g :=
  mul_le_mul_of_nonneg_left (integral_mono (h.int ha) (k.int ha) fun x => mul_le_mul_of_nonneg_right (l x) (exp_pos _).le) (by positivity)
lemma av_var (h : BCf f) (c) : av a (fun x => (f x-c)^2) = av a (fun x => f x^2)-(2*c*av a f-c^2) := by
  have e x : (f x-c)^2 = f x^2-(2*c*f x-c^2) := by ring
  simp only [e]; /-> ⊢ (av a fun x => f x ^ 2 - (2 * c * f x - c ^ 2)) = (av a fun x => f x ^ 2) - (2 * c * av a f - c ^ 2) -/ rw [av_sub ha h.sq (((BCf.const _).mul h).sub (.const _)), av_sub ha ((BCf.const _).mul h) (.const _), av_cmul ha, av_const ha]
lemma av_sq (h : BCf f) : av a f^2 ≤ av a (fun x => f x^2) := by
  have := av_mono ha (.const 0) (h.sub (.const (av a f))).sq fun _ => sq_nonneg _
  --> this : (av a fun x => 0) ≤ av a fun x => (f x - av a f) ^ 2
  rw [av_var ha h, av_const ha] at this; /-> this : 0 ≤ (av a fun x => f x ^ 2) - (2 * av a f * av a f - av a f ^ 2) -/ linarith
lemma BCf.av {α : Type*} [TopologicalSpace α] [FirstCountableTopology α] {F : α → ℝ → ℝ} (h : BCf fun p : α × ℝ => F p.1 p.2) : BCf fun x => av a (F x) := by
  obtain ⟨C, b⟩ := h.2
  --> C : ℝ;  b : ∀ (x : α × ℝ), |(fun p => F p.1 p.2) x| ≤ C
  have B x : ∀ᵐ y : ℝ, ‖F x y*exp (-a*y^2)‖ ≤ C*exp (-a*y^2) := ae_of_all _ fun y => by
    --> x : α;  y : ℝ  ⊢ ‖F x y * rexp (-a * y ^ 2)‖ ≤ C * rexp (-a * y ^ 2)
    simp only [norm_mul, norm_eq_abs, abs_exp]; gcongr; /-> ⊢ |F x y| ≤ C -/ exact b (x,y)
  exact (BCf.const _).mul ⟨continuous_of_dominated (fun x => ((h.cmp (x, ·)).int ha).1) B ((BCf.const C).int ha) (ae_of_all _ fun y => (h.cmp (·, y)).1.mul continuous_const),
    _, fun x => norm_integral_le_of_norm_le ((BCf.const C).int ha) (B x)⟩
lemma av_der {F G : ℝ → ℝ → ℝ} (h : BCf fun p : ℝ × ℝ => F p.1 p.2) (k : BCf fun p : ℝ × ℝ => G p.1 p.2) (d : ∀ x y, HasDerivAt (F · y) (G x y) x) (x) :
    HasDerivAt (fun x => av a (F x)) (av a (G x)) x := by
  obtain ⟨C, b⟩ := k.2
  --> C : ℝ;  b : ∀ (x : ℝ × ℝ), |(fun p => G p.1 p.2) x| ≤ C
  refine (hasDerivAt_integral_of_dominated_loc_of_deriv_le (F := fun x y => F x y*exp (-a*y^2)) (F' := fun x y => G x y*exp (-a*y^2)) univ_mem (.of_forall fun x => ((h.cmp (x, ·)).int ha).1) ((h.cmp (x, ·)).int ha) ((k.cmp (x, ·)).int ha).1
    (ae_of_all _ fun y x _ => ?_) ((BCf.const C).int ha) (ae_of_all _ fun y x _ => (d x y).mul_const _)).2.const_mul _
  --> y : ℝ;  x✝ : x ∈ Set.univ  ⊢ ‖G x y * rexp (-a * y ^ 2)‖ ≤ C * rexp (-a * y ^ 2)
  simp only [norm_mul, norm_eq_abs, abs_exp]; gcongr; /-> ⊢ |G x y| ≤ C -/ exact b (x,y)
lemma poin1 (h : BCf f) (k : BCf g) (d : ∀ x, HasDerivAt f (g x) x) : av a (fun x => f x^2)-(2*a)⁻¹*av a (fun x => g x^2) ≤ av a f^2 := by
  let v := dslope f 0
  have ev x : f x-f 0 = x*v x := by simpa using (sub_smul_dslope f 0 x).symm
  have cv : Continuous v := continuousOn_univ.1 ((continuousOn_dslope univ_mem).2 ⟨h.1.continuousOn, (d 0).differentiableAt⟩)
  have bv : BCf v := by
    obtain ⟨C, b⟩ := k.2
    --> C : ℝ;  b : ∀ (x : ℝ), |g x| ≤ C
    refine ⟨cv, C, fun x => ?_⟩
    --> x : ℝ  ⊢ |v x| ≤ C
    by_cases z : x = 0
    --> z : x = 0
    · simp [v, z, (d 0).deriv, b]
    --> z : ¬x = 0
    have := convex_univ.norm_image_sub_le_of_norm_hasDerivWithin_le (fun x _ => (d x).hasDerivWithinAt) (fun x _ => b x) (Set.mem_univ 0) (Set.mem_univ x)
    --> this : ‖f x - f 0‖ ≤ C * ‖x - 0‖
    rw [ev, sub_zero, norm_mul, mul_comm] at this
    --> this : ‖v x‖ * ‖x‖ ≤ C * ‖x‖
    exact le_of_mul_le_mul_right this (norm_pos_iff.2 z)
  have b0 := h.sub (.const (f 0))
  --> b0 : BCf fun x => f x - f 0
  let q x := 2*(g x*v x)-v x^2-2*a*(f x-f 0)^2
  have b1 := ((BCf.const 2).mul (k.mul bv)).sub bv.sq
  --> b1 : BCf fun x => 2 * (g x * v x) - v x ^ 2
  have bq : BCf q := b1.sub ((BCf.const _).mul b0.sq)
  have D : ∀ x, HasDerivAt (fun x => (f x-f 0)*v x*exp (-a*x^2)) (q x*exp (-a*x^2)) x := by
    refine hasDerivAt_of_hasDerivAt_of_ne' (x := 0) (fun x z => ?_) ((b0.mul bv).1.mul (by fun_prop)).continuousAt (bq.1.mul (by fun_prop)).continuousAt
    --> x : ℝ;  z : x ≠ 0
    have : HasDerivAt v _ x := (((d x).sub_const (f 0)).fun_div (hasDerivAt_id' x) z).congr_of_eventuallyEq ((eventually_ne_nhds z).mono fun y hy => by simp [ev, hy])
    --> this : HasDerivAt v ((g x * x - (f x - f 0) * 1) / x ^ 2) x
    refine ((((d x).sub_const (f 0)).fun_mul this).fun_mul ((hasDerivAt_pow 2 x).const_mul (-a)).exp).congr_deriv ?_
    --> ⊢ (g x * v x + (f x - f 0) * ((g x * x - (f x - f 0) * 1) / x ^ 2)) * rexp (-a * x ^ 2) + (f x - f 0) * v x * (rexp (-a * x ^ 2) * (-a * (↑2 * x ^ (2 - 1)))) = q x * rexp (-a * x ^ 2)
    simp only [q, ev]; norm_num; field_simp; /-> ⊢ v x * (g x + (g x - v x) + -(v x * x ^ 2 * a * 2)) = v x * (g x * 2 - v x - v x * x ^ 2 * a * 2) -/ ring
  have z : av a q = 0 := by rw [av, integral_eq_zero_of_hasDerivAt_of_integrable D (bq.int ha) ((b0.mul bv).int ha), mul_zero]
  rw [av_sub ha b1 ((BCf.const _).mul b0.sq), av_cmul ha, av_var ha h] at z
  --> z : (av a fun x => 2 * (g x * v x) - v x ^ 2) - 2 * a * ((av a fun x => f x ^ 2) - (2 * f 0 * av a f - f 0 ^ 2)) = 0
  have := av_mono ha b1 k.sq fun x => by nlinarith [sq_nonneg (g x-v x)]
  --> this : (av a fun x => 2 * (g x * v x) - v x ^ 2) ≤ av a fun x => g x ^ 2
  rw [sub_le_comm, le_inv_mul_iff₀ (by positivity)]
  --> ⊢ 2 * a * ((av a fun x => f x ^ 2) - av a f ^ 2) ≤ av a fun x => g x ^ 2
  nlinarith [mul_nonneg ha.le (sq_nonneg (av a f-f 0))]
lemma av_step {A B C : ℝ → ℝ} (h : BCf f) (k : BCf g) (hA : BCf A) (hB : BCf B) (hC : BCf C) (d : ∀ x, HasDerivAt f (g x) x)
    (l : ∀ x, A x-(2*a)⁻¹*B x ≤ f x^2) (m : ∀ x, g x^2 ≤ C x) : av a A-(2*a)⁻¹*av a B-(2*a)⁻¹*av a C ≤ av a f^2 := by
  have p := poin1 ha h k d
  --> p : ((av a fun x => f x ^ 2) - (2 * a)⁻¹ * av a fun x => g x ^ 2) ≤ av a f ^ 2
  have q := av_mono ha (hA.sub ((BCf.const _).mul hB)) h.sq l
  --> q : (av a fun x => A x - (2 * a)⁻¹ * B x) ≤ av a fun x => f x ^ 2
  rw [av_sub ha hA ((BCf.const _).mul hB), av_cmul ha] at q
  --> q : av a A - (2 * a)⁻¹ * av a B ≤ av a fun x => f x ^ 2
  have := mul_le_mul_of_nonneg_left (av_mono ha k.sq hC m) (by positivity : 0 ≤ (2*a)⁻¹)
  --> this : ((2 * a)⁻¹ * av a fun x => g x ^ 2) ≤ (2 * a)⁻¹ * av a C
  linarith
def pt (X Y Z x y z : ℝ) : Space := !₂[x+X,y+Y,z+Z]
lemma av3 {F : Space → ℝ} (h : Bd F) (X Y Z) : HI (fun x => gs a X Y Z x*F x) (p32 (π/a)*av a fun x => av a fun y => av a fun z => F (pt X Y Z x y z)) := by
  have I := ((gs_ni ha X Y Z).mulb h).2
  --> I : Integrable (fun x => gs a X Y Z x * F x) volume
  let e : ℝ × ℝ × ℝ ≃ᵐ Space := ((((MeasurableEquiv.refl ℝ).prodCongr MeasurableEquiv.finTwoArrow.symm).trans (MeasurableEquiv.piFinSuccAbove (fun _ : Fin 3 => ℝ) 0).symm).trans (MeasurableEquiv.toLp 2 _)).trans (MeasurableEquiv.addRight !₂[X,Y,Z])
  have m : MeasurePreserving e := (measurePreserving_add_right volume (!₂[X,Y,Z] : Space)).comp ((PiLp.volume_preserving_toLp _).comp ((volume_preserving_piFinSuccAbove (fun _ : Fin 3 => ℝ) 0).symm.comp ((MeasurePreserving.id volume).prod (volume_preserving_finTwoArrow ℝ).symm)))
  have ee x y z : e (x,y,z) = pt X Y Z x y z := by ext i; /-> i : Fin 3  ⊢ (e (x, y, z)).ofLp i = (pt X Y Z x y z).ofLp i -/ fin_cases i <;> rfl
  have J := m.integrable_comp_of_integrable I
  --> J : Integrable ((fun x => gs a X Y Z x * F x) ∘ ⇑e) volume
  refine ⟨I, (m.integral_comp' _).symm.trans ((integral_prod _ J).trans ((integral_congr_ae (J.prod_right_ae.mono fun x hx => integral_prod _ hx)).trans ?_))⟩
  --> ⊢ ∫ (a_1 : ℝ), ∫ (x : ℝ), ∫ (y : ℝ), ((fun x => gs a X Y Z x * F x) ∘ ⇑e) (a_1, x, y) ∂volume ∂volume = p32 (π / a) * …
  simp only [av, ← integral_const_mul, ← integral_mul_const, Function.comp, ee]
  --> ⊢ ∫ (a_1 : ℝ), ∫ (x : ℝ), ∫ (y : ℝ), gs a X Y Z (pt X Y Z a_1 x y) * F (pt X Y Z a_1 x y) ∂volume ∂volume = ∫ (a_1 : ℝ) (a_2 : ℝ) (a_3 : ℝ), p32 (π / a) * ((√(π / a))⁻¹ * ((√(π / a))⁻¹ * ((√(π / a))⁻¹ * (F (pt X Y Z a_1 a_2 a_3) * rexp (-a * a_3 ^ 2)) * rexp (-a * a_2 ^ 2)) * rexp (-a * a_1 ^ 2)))
  congr 1; ext x; congr 1; ext y; congr 1; ext z
  --> x y z : ℝ
  --> ⊢ gs a X Y Z (pt X Y Z x y z) * F (pt X Y Z x y z) = p32 (π / a) * ((√(π / a))⁻¹ * ((√(π / a))⁻¹ * ((√(π / a))⁻¹ * (F (pt X Y Z x y z) * rexp (-a * z ^ 2)) * rexp (-a * y ^ 2)) * rexp (-a * x ^ 2)))
  have : gs a X Y Z (pt X Y Z x y z) = exp (-a*x^2)*exp (-a*y^2)*exp (-a*z^2) := by simp [gs, pt, d2, dd, ← exp_add]; /-> ⊢ -(a * (x * x + y * y + z * z)) = -(a * x ^ 2) + -(a * y ^ 2) + -(a * z ^ 2) -/ ring
  rw [this, show p32 (π/a) = √(π/a)^2*√(π/a) by rw [sq_sqrt (by positivity), p32]]; /-> ⊢ rexp (-a * x ^ 2) * rexp (-a * y ^ 2) * rexp (-a * z ^ 2) * F (pt X Y Z x y z) = √(π / a) ^ 2 * √(π / a) * … -/ field_simp
lemma poin3 {u} (hu : H1 u) (X Y Z) : ∃ v, -(a/p32 (π/a)*ip (gs a X Y Z) u^2) ≤ v ∧ HI (fun x => gs a X Y Z x*((∑ k, Dk k u x*Dk k u x)/2-a*(u x*u x))) v := by
  refine ⟨_, ?_, (((HI.sum univ fun k _ => av3 ha (hu.d k).sq.1 X Y Z).cmul (1/2)).sub ((av3 ha hu.ni.sq.1 X Y Z).cmul a)).cg (fun x => by simp only [Fin.sum_univ_three]; ring) rfl⟩
  --> ⊢ … ≤ (1 / 2 * ∑ i, p32 (π / a) * av a fun x => av a fun y => av a fun z => Dk i u (pt X Y Z x y z) ^ 2) - a * (p32 (π / a) * av a fun x => av a fun y => av a fun z => u (pt X Y Z x y z) ^ 2)
  rw [ip, (av3 ha hu.ni.1 X Y Z).2, Fin.sum_univ_three]
  --> ⊢ -(a / p32 (π / a) * (p32 (π / a) * av a fun x => av a fun y => av a fun z => u (pt X Y Z x y z)) ^ 2) ≤ 1 / 2 * (((p32 (π / a) * av a fun x => av a fun y => av a fun z => Dk 0 u (pt X Y Z x y z) ^ 2) + p32 (π / a) * av a fun x => av a fun y => av a fun z => Dk 1 u (pt X Y Z x y z) ^ 2) + p32 (π / a) * av a fun x => av a fun y => av a fun z => Dk 2 u (pt X Y Z x y z) ^ 2) - …
  have bu : BCf u := ⟨hu.cd.continuous, hu.ni.1.2⟩
  have bd k : BCf (Dk k u) := ⟨hu.dc k, (hu.d k).1.2⟩
  have dl (k) (c : ℝ → Space) (h : ∀ t, c t = c 0+t • EuclideanSpace.single k 1) (t) : HasDerivAt (fun t => u (c t)) (Dk k u (c t)) t := by
    refine ((hu.hd k).1 _).hasFDerivAt.comp_hasDerivAt t ?_
    --> ⊢ HasDerivAt c (EuclideanSpace.single k 1) t
    rw [funext h]; /-> ⊢ HasDerivAt (fun x => c 0 + x • EuclideanSpace.single k 1) (EuclideanSpace.single k 1) t -/ simpa using ((hasDerivAt_id' t).smul_const (EuclideanSpace.single k (1:ℝ))).const_add (c 0)
  have d0 y z := dl 0 (pt X Y Z · y z) (fun t => by ext i; /-> y z t : ℝ;  i : Fin 3  ⊢ (pt X Y Z t y z).ofLp i = (pt X Y Z 0 y z + t • EuclideanSpace.single 0 1).ofLp i -/ fin_cases i <;> simp [pt, add_comm])
  --> d0 : ∀ (y z t : ℝ), HasDerivAt (fun t => u (pt X Y Z t y z)) (Dk 0 u (pt X Y Z t y z)) t
  have d1 x z := dl 1 (pt X Y Z x · z) (fun t => by ext i; /-> x z t : ℝ;  i : Fin 3  ⊢ (pt X Y Z x t z).ofLp i = (pt X Y Z x 0 z + t • EuclideanSpace.single 1 1).ofLp i -/ fin_cases i <;> simp [pt, add_comm])
  --> d1 : ∀ (x z t : ℝ), HasDerivAt (fun t => u (pt X Y Z x t z)) (Dk 1 u (pt X Y Z x t z)) t
  have d2 x y := dl 2 (pt X Y Z x y ·) (fun t => by ext i; /-> x y t : ℝ;  i : Fin 3  ⊢ (pt X Y Z x y t).ofLp i = (pt X Y Z x y 0 + t • EuclideanSpace.single 2 1).ofLp i -/ fin_cases i <;> simp [pt, add_comm])
  --> d2 : ∀ (x y t : ℝ), HasDerivAt (fun t => u (pt X Y Z x y t)) (Dk 2 u (pt X Y Z x y t)) t
  have B3 {F : Space → ℝ} (h : BCf F) : BCf fun p : (ℝ × ℝ) × ℝ => F (pt X Y Z p.1.1 p.1.2 p.2) := h.cmp _ (by unfold pt; /-> F : Space → ℝ;  h : BCf F  ⊢ Continuous fun p => !₂[p.1.1 + X, p.1.2 + Y, p.2 + Z] -/ fun_prop)
  generalize pt X Y Z = P at *
  --> P : ℝ → ℝ → ℝ → Space;  d0 : ∀ (y z t : ℝ), HasDerivAt (fun t => u (P t y z)) (Dk 0 u (P t y z)) t
  --> d1 : ∀ (x z t : ℝ), HasDerivAt (fun t => u (P x t z)) (Dk 1 u (P x t z)) t
  --> d2 : ∀ (x y t : ℝ), HasDerivAt (fun t => u (P x y t)) (Dk 2 u (P x y t)) t
  --> B3 : ∀ {F : Space → ℝ}, BCf F → BCf fun p => F (P p.1.1 p.1.2 p.2)  ⊢ (long)
  have B2 {F : Space → ℝ} (h : BCf F) : BCf fun p : ℝ × ℝ => av a fun z => F (P p.1 p.2 z) := BCf.av ha (B3 h)
  have B1 {F : Space → ℝ} (h : BCf F) : BCf fun x => av a fun y => av a fun z => F (P x y z) := BCf.av ha (B2 h)
  have C3 {F : Space → ℝ} (h : BCf F) x y : BCf fun z => F (P x y z) := (B3 h).cmp ((x,y), ·)
  have C2 {F : Space → ℝ} (h : BCf F) x : BCf fun y => av a fun z => F (P x y z) := (B2 h).cmp (x, ·)
  have s2 x := av_step ha (C2 bu x) (C2 (bd 1) x) (C2 bu.sq x) (C2 (bd 2).sq x) (C2 (bd 1).sq x)
    (av_der ha ((B3 bu).cmp fun p : ℝ × ℝ => ((x,p.1),p.2)) ((B3 (bd 1)).cmp fun p : ℝ × ℝ => ((x,p.1),p.2)) fun y z => d1 x z y)
    (fun y => poin1 ha (C3 bu x y) (C3 (bd 2) x y) (d2 x y)) fun y => av_sq ha (C3 (bd 1) x y)
  --> s2 : ∀ (x : ℝ), (((av a fun y => av a fun z => u (P x y z) ^ 2) - (2 * a)⁻¹ * av a fun y => av a fun z => Dk 2 u (P x y z) ^ 2) - (2 * a)⁻¹ * av a fun y => av a fun z => Dk 1 u (P x y z) ^ 2) ≤ (av a fun y => av a fun z => u (P x y z)) ^ 2
  --> ⊢ (long)
  have s3 := av_step ha (B1 bu) (B1 (bd 0)) ((B1 bu.sq).sub ((BCf.const _).mul (B1 (bd 2).sq))) (B1 (bd 1).sq) (B1 (bd 0).sq)
    (av_der ha (B2 bu) (B2 (bd 0)) fun x y => av_der ha (F := fun x z => u (P x y z)) (G := fun x z => Dk 0 u (P x y z)) ((B3 bu).cmp fun p : ℝ × ℝ => ((p.1,y),p.2)) ((B3 (bd 0)).cmp fun p : ℝ × ℝ => ((p.1,y),p.2)) (fun x z => d0 y z x) x)
    s2 fun x => (av_sq ha (C2 (bd 0) x)).trans (av_mono ha (C2 (bd 0) x).sq (C2 (bd 0).sq x) fun y => av_sq ha (C3 (bd 0) x y))
  --> s3 : (((av a fun x => (av a fun y => av a fun z => u (P x y z) ^ 2) - (2 * a)⁻¹ * av a fun y => av a fun z => Dk 2 u (P x y z) ^ 2) - (2 * a)⁻¹ * av a fun x => av a fun y => av a fun z => Dk 1 u (P x y z) ^ 2) - (2 * a)⁻¹ * av a fun x => av a fun y => av a fun z => Dk 0 u (P x y z) ^ 2) ≤ (av a fun x => av a fun y => av a fun z => u (P x y z)) ^ 2
  --> ⊢ (long)
  rw [av_sub ha (B1 bu.sq) ((BCf.const _).mul (B1 (bd 2).sq)), av_cmul ha] at s3
  --> s3 : ((((av a fun x => av a …) - (2 * a)⁻¹ * av a fun x => …) - …) - …) ≤ …  ⊢ (long)
  have p := p32_pos (div_pos pi_pos ha)
  --> p : 0 < p32 (π / a)  ⊢ (long)
  have fin (A B C D E : ℝ) (h : A-(2*a)⁻¹*B-(2*a)⁻¹*C-(2*a)⁻¹*D ≤ E^2) : -(a/p32 (π/a)*(p32 (π/a)*E)^2) ≤ 1/2*(p32 (π/a)*D+p32 (π/a)*C+p32 (π/a)*B)-a*(p32 (π/a)*A) := by
    field_simp at h ⊢; /-> h : A * 2 * a - B - C - D ≤ 2 * a * E ^ 2  ⊢ -(2 * a * E ^ 2) ≤ D + C + B - A * 2 * a -/ linarith
  exact fin _ _ _ _ _ s3
end
structure CAR (V : Type) [AddCommGroup V] [Module ℝ V] (ι : Type) where
  B : V →ₗ[ℝ] V →ₗ[ℝ] ℝ
  a : ι → V →ₗ[ℝ] V
  c : ι → V →ₗ[ℝ] V
  g : ι → ι → ℝ
  sy : ∀ u v, B u v = B v u
  nn : ∀ u, 0 ≤ B u u
  ca : ∀ p u v, B (c p u) v = B u (a p v)
  aa : ∀ p q u, a p (a q u) = -a q (a p u)
  cc : ∀ p q u, c p (c q u) = -c q (c p u)
  ac : ∀ p q u, a p (c q u) = g p q • u-c q (a p u)
namespace Fock
variable {X : Type} [MeasureSpace X] [SigmaFinite (volume : Measure X)] {n : ℕ} {φ ψ : X → ℝ}
lemma slice {F : (Fin (n+1) → X) → ℝ} {v} (h : HI F v) (i : Fin (n+1)) : HI (fun p : X × (Fin n → X) => F (i.insertNth p.1 p.2)) v := by
  have m := (volume_preserving_piFinSuccAbove (fun _ : Fin (n+1) => X) i).symm
  --> m : MeasurePreserving (⇑(MeasurableEquiv.piFinSuccAbove (fun x => X) i).symm) volume volume
  exact ⟨m.integrable_comp_of_integrable h.1, (m.integral_comp' F).trans h.2⟩
lemma slice1 {F : (Fin (n+1) → X) → ℝ} {v} (h : HI F v) (i : Fin (n+1)) : HI (fun l => ∫ x, F (i.insertNth x l)) v :=
  ⟨(slice h i).1.integral_prod_right, (integral_prod_symm _ (slice h i).1).symm.trans (slice h i).2⟩
lemma slice0 {F : (Fin (n+1) → X) → ℝ} {v} (h : HI F v) : HI (fun l => ∫ x, F (Fin.cons x l)) v := by simpa using slice1 h 0
@[fun_prop] lemma m_cons {α : Type} [MeasurableSpace α] {f : α → X} {g : α → Fin n → X} (hf : Measurable f) (hg : Measurable g) :
    Measurable fun a => (Fin.cons (f a) (g a) : Fin (n+1) → X) :=
  measurable_pi_lambda _ fun i => Fin.cases hf (fun _ => hg.eval) i
def cr (φ : X → ℝ) (f : (Fin n → X) → ℝ) (z : Fin (n+1) → X) : ℝ := ∑ i : Fin (n+1), (-1)^i.val*(φ (z i)*f (i.removeNth z))
def an (φ : X → ℝ) (f : (Fin (n+1) → X) → ℝ) (l : Fin n → X) : ℝ := ∫ x, φ x*f (Fin.cons x l)
lemma cr0 (f : (Fin 0 → X) → ℝ) (x l) : cr φ f (Fin.cons x l) = φ x*f l := by simp [cr]
lemma crS (f : (Fin (n+1) → X) → ℝ) (x l) : cr φ f (Fin.cons x l) = φ x*f l-cr φ (fun m => f (Fin.cons x m)) l := by
  have (i : Fin (n+1)) : i.succ.removeNth (Fin.cons x l : Fin (n+2) → X) = Fin.cons x (i.removeNth l) := by
    ext j; cases j using Fin.cases <;> simp [Fin.removeNth]
  rw [cr, Fin.sum_univ_succ]; simp [cr, pow_succ, this, sub_eq_add_neg]
lemma cr_add (f g : (Fin n → X) → ℝ) (z) : cr φ (fun l => f l+g l) z = cr φ f z+cr φ g z := by simp [cr, mul_add, sum_add_distrib]
lemma cr_sub (f g : (Fin n → X) → ℝ) (z) : cr φ (fun l => f l-g l) z = cr φ f z-cr φ g z := by simp [cr, mul_sub]
lemma cr_neg (f : (Fin n → X) → ℝ) (z) : cr φ (fun l => -f l) z = -cr φ f z := by simp [cr]
lemma cr_mul (c : ℝ) (f : (Fin n → X) → ℝ) (z) : cr φ (fun l => c*f l) z = c*cr φ f z := by simp only [cr, mul_sum]; /-> ⊢ ∑ x, (-1) ^ ↑x * (φ (z x) * (c * f (x.removeNth z))) = ∑ i, c * ((-1) ^ ↑i * (φ (z i) * f (i.removeNth z))) -/ scr
def Anti : (n : ℕ) → ((Fin n → X) → ℝ) → Prop
  | 0, _ => True
  | 1, _ => True
  | n+2, f => (∀ x, Anti (n+1) fun l => f (Fin.cons x l)) ∧ ∀ x y l, f (Fin.cons x (Fin.cons y l)) = -f (Fin.cons y (Fin.cons x l))
lemma Anti.tl {f : (Fin (n+1) → X) → ℝ} (h : Anti _ f) (x) : Anti n fun l => f (Fin.cons x l) := by cases n; trivial; /-> f : (Fin (n✝ + 1 + 1) → X) → ℝ;  h : Anti (n✝ + 1 + 1) f  ⊢ Anti (n✝ + 1) fun l => f (Fin.cons x l) -/ exact h.1 x
lemma Anti.map {ι : Type} (L : (ι → ℝ) → ℝ) (hL : ∀ v : ι → ℝ, L (fun i => -v i) = -L v) : ∀ n (f : ι → (Fin n → X) → ℝ), (∀ i, Anti n (f i)) → Anti n fun l => L (f · l)
  | 0, _, _ => trivial
  | 1, _, _ => trivial
  | n+2, f, h => ⟨fun x => Anti.map L hL _ _ fun i => (h i).1 x, fun x y l => by simp only [fun i => (h i).2 x y l, hL]⟩
lemma Anti.lin {f g : (Fin n → X) → ℝ} (h : Anti n f) (k : Anti n g) (a b : ℝ) : Anti n fun l => a*f l+b*g l :=
  Anti.map (fun v => a*v true+b*v false) (fun _ => by ring) n (cond · f g) (by simp [h, k])
lemma Anti.cre : ∀ {n} {f : (Fin n → X) → ℝ}, Anti n f → Anti _ (cr φ f)
  | 0, _, _ => trivial
  | 1, f, _ => ⟨fun _ => trivial, fun x y l => by simp only [crS, cr0]; /-> ⊢ φ x * f (Fin.cons y l) - φ y * f (Fin.cons x l) = -(φ y * f (Fin.cons x l) - φ x * f (Fin.cons y l)) -/ ring⟩
  | n+2, f, h => ⟨fun x => by simpa only [crS, neg_one_mul, sub_eq_add_neg] using h.lin (Anti.cre (h.1 x)) (φ x) (-1),
      fun x y l => by simp only [crS, h.2 x y, cr_neg]; /-> ⊢ φ x * f (Fin.cons y l) - (φ y * f (Fin.cons x l) - -cr φ (fun l => f (Fin.cons y (Fin.cons x l))) l) = -(φ y * f (Fin.cons x l) - (φ x * f (Fin.cons y l) - cr φ (fun m => f (Fin.cons y (Fin.cons x m))) l)) -/ ring⟩
lemma Anti.ins : ∀ {n} {f : (Fin (n+1) → X) → ℝ}, Anti _ f → ∀ (i : Fin (n+1)) x l, (-1)^i.val*f (i.insertNth x l) = f (Fin.cons x l) := by
  intro n; induction n with
  --> ⊢ ∀ {f : (Fin (0 + 1) → X) → ℝ}, Anti (0 + 1) f → ∀ (i : Fin (0 + 1)) (x : X) (l : Fin 0 → X), …
  | zero => intro f _ i x l; obtain rfl : i = 0 := by omega
            --> f : (Fin (0 + 1) → X) → ℝ;  a✝ : Anti (0 + 1) f;  x : X;  l : Fin 0 → X
            --> ⊢ (-1) ^ ↑0 * f (Fin.insertNth 0 x l) = f (Fin.cons x l)
            simp
  | succ n ih =>
    --> n : ℕ
    --> ih : ∀ {f : (Fin (n + 1) → X) → ℝ}, Anti (n + 1) f → ∀ (i : Fin (n + 1)) (x : X) (l : Fin n → X), (-1) ^ ↑i * f (i.insertNth x l) = f (Fin.cons x l)
    --> ⊢ ∀ {f : (Fin (n + 1 + 1) → X) → ℝ}, Anti (n + 1 + 1) f → ∀ (i : Fin (n + 1 + 1)) (x : X) (l : Fin (n + 1) → X), …
    intro f h i x l
    --> f : (Fin (n + 1 + 1) → X) → ℝ;  h : Anti (n + 1 + 1) f;  i : Fin (n + 1 + 1);  x : X
    --> l : Fin (n + 1) → X
    cases i using Fin.cases with
    --> ⊢ (-1) ^ ↑0 * f (Fin.insertNth 0 x l) = f (Fin.cons x l)
    | zero => simp
    | succ i =>
      --> i : Fin (n + 1)  ⊢ (-1) ^ ↑i.succ * f (i.succ.insertNth x l) = f (Fin.cons x l)
      cases l using Fin.consCases with | cons y l =>
      --> y : X;  l : Fin n → X
      --> ⊢ (-1) ^ ↑i.succ * f (i.succ.insertNth x (Fin.cons y l)) = f (Fin.cons x (Fin.cons y l))
      rw [h.2, ← ih (h.1 y) i]; /-> ⊢ (-1) ^ ↑i.succ * f (i.succ.insertNth x (Fin.cons y l)) = -((-1) ^ ↑i * f (Fin.cons y (i.insertNth x l))) -/ simp [pow_succ]
lemma ni_term (h : Ni φ) {f : (Fin n → X) → ℝ} (k : Ni f) (i : Fin (n+1)) : Ni fun z : Fin (n+1) → X => φ (z i)*f (i.removeNth z) :=
  have m := volume_preserving_piFinSuccAbove (fun _ : Fin (n+1) => X) i
  ⟨(h.tens k).1.cmp m.measurable, m.integrable_comp_of_integrable (h.tens k).2⟩
lemma ni_cr (h : Ni φ) {f : (Fin n → X) → ℝ} (k : Ni f) : Ni (cr φ f) := .sum _ fun i _ => (ni_term h k i).cmul _
lemma hi_an (h : Ni φ) {f : (Fin (n+1) → X) → ℝ} (k : Ni f) (l) : HI (fun x => φ x*f (Fin.cons x l)) (an φ f l) := (h.mulb (k.1.cmp (m_cons measurable_id measurable_const))).hi
lemma ni_an (h : Ni φ) {f : (Fin (n+1) → X) → ℝ} (k : Ni f) : Ni (an φ f) := by
  obtain ⟨C, b⟩ := k.1.2
  --> C : ℝ;  b : ∀ (x : Fin (n + 1) → X), |f x| ≤ C
  refine ⟨⟨?_, ∫ x, |φ x| *C, fun l => ?_⟩, (slice0 (k.bmul (h.1.cmp (measurable_pi_apply 0))).hi).1⟩
  --> ⊢ Measurable (an φ f)
  · exact ((h.1.1.comp measurable_snd).mul (k.1.1.comp (m_cons measurable_snd measurable_fst))).stronglyMeasurable.integral_prod_right'.measurable
  --> l : Fin n → X  ⊢ |an φ f l| ≤ ∫ (x : X), |φ x| * C
  · rw [← norm_eq_abs]; /-> ⊢ ‖an φ f l‖ ≤ ∫ (x : X), |φ x| * C -/ exact norm_integral_le_of_norm_le (h.2.abs.mul_const C) (ae_of_all _ fun x => by rw [norm_mul]; /-> x : X  ⊢ ‖φ x‖ * ‖f (Fin.cons x l)‖ ≤ |φ x| * C -/ exact mul_le_mul_of_nonneg_left (b _) (abs_nonneg _))
lemma adj (h : Ni φ) {f : (Fin n → X) → ℝ} {g} (k : Ni f) (m : Ni g) (a : Anti _ g) : ∫ z, cr φ f z*g z = (n+1)*∫ l, f l*an φ g l := by
  have e (i : Fin (n+1)) : HI (fun z => (-1)^i.val*(φ (z i)*f (i.removeNth z))*g z) (∫ l, f l*an φ g l) := by
    have I := (((ni_term h k i).cmul ((-1)^i.val)).mul m).hi
    --> I : HI (fun x => (-1) ^ ↑i * (φ (x i) * f (i.removeNth x)) * g x) (∫ (x : Fin (n + 1) → X), (-1) ^ ↑i * (φ (x i) * f (i.removeNth x)) * g x)
    refine ⟨I.1, (slice1 I i).2.symm.trans ?_⟩
    --> ⊢ ∫ (x : Fin n → X), (fun l => ∫ (x : X), (-1) ^ ↑i * (φ (i.insertNth x l i) * f (i.removeNth (i.insertNth x l))) * g (i.insertNth x l)) x = ∫ (l : Fin n → X), f l * an φ g l
    simp only [an, ← integral_const_mul, ← a.ins i, Fin.insertNth_apply_same, Fin.removeNth_insertNth]
    --> ⊢ ∫ (x : Fin n → X) (x_1 : X), (-1) ^ ↑i * (φ x_1 * f x) * g (i.insertNth x_1 x) = ∫ (l : Fin n → X) (a : X), f l * (φ a * ((-1) ^ ↑i * g (i.insertNth a l)))
    congr 1; ext l; congr 1; ext x; /-> l : Fin n → X;  x : X  ⊢ (-1) ^ ↑i * (φ x * f l) * g (i.insertNth x l) = f l * (φ x * ((-1) ^ ↑i * g (i.insertNth x l))) -/ ring
  exact ((HI.sum univ fun i _ => e i).cg (fun z => sum_mul _ _ _) (by simp)).2
lemma crcr : ∀ n (f : (Fin n → X) → ℝ) z, cr φ (cr ψ f) z = -cr ψ (cr φ f) z := by
  intro n; induction n with
  --> ⊢ ∀ (f : (Fin 0 → X) → ℝ) (z : Fin (0 + 1 + 1) → X), cr φ (cr ψ f) z = -cr ψ (cr φ f) z
  | zero => intro f z; cases z using Fin.consCases; simp only [crS, cr0, cr_mul]; /-> f : (Fin 0 → X) → ℝ;  x₀✝ : X;  x✝ : Fin 1 → X  ⊢ φ x₀✝ * cr ψ f x✝ - ψ x₀✝ * cr φ f x✝ = -(ψ x₀✝ * cr φ f x✝ - φ x₀✝ * cr ψ f x✝) -/ ring
  --> n : ℕ;  ih : ∀ (f : (Fin n → X) → ℝ) (z : Fin (n + 1 + 1) → X), cr φ (cr ψ f) z = -cr ψ (cr φ f) z
  --> ⊢ ∀ (f : (Fin (n + 1) → X) → ℝ) (z : Fin (n + 1 + 1 + 1) → X), cr φ (cr ψ f) z = -cr ψ (cr φ f) z
  | succ n ih => intro f z; cases z using Fin.consCases; simp only [crS, cr_sub, cr_mul, ih]; /-> f : (Fin (n + 1) → X) → ℝ;  x₀✝ : X;  x✝ : Fin (n + 2) → X  ⊢ φ x₀✝ * cr ψ f x✝ - (ψ x₀✝ * cr φ f x✝ - -cr ψ (cr φ fun m => f (Fin.cons x₀✝ m)) x✝) = -(ψ x₀✝ * cr φ f x✝ - (φ x₀✝ * cr ψ f x✝ - cr ψ (cr φ fun m => f (Fin.cons x₀✝ m)) x✝)) -/ ring
variable (X) in
def Sp : Submodule ℝ ((n : ℕ) → (Fin n → X) → ℝ) where
  carrier := {f | (∀ n, Ni (f n)) ∧ (∀ n, Anti n (f n)) ∧ ∀ᶠ n in atTop, f n = 0}
  zero_mem' := ⟨fun _ => .zero, fun n => Anti.map (ι := Empty) (fun _ => 0) (by simp) n (fun _ _ => 0) (fun i => i.elim), .of_forall fun _ => rfl⟩
  add_mem' {f g} h k := ⟨fun n => (h.1 n).add (k.1 n), fun n => by have := (h.2.1 n).lin (k.2.1 n) 1 1; simp only [one_mul] at this; exact this, by filter_upwards [h.2.2, k.2.2] with n a b; /-> a : f n = 0;  b : g n = 0  ⊢ (f + g) n = 0 -/ simp [a, b]⟩
  smul_mem' c f h := ⟨fun n => (h.1 n).cmul c, fun n => by have := (h.2.1 n).lin (h.2.1 n) c 0; simp only [zero_mul, add_zero] at this; exact this, by filter_upwards [h.2.2] with n a; /-> a : f n = 0  ⊢ (c • f) n = 0 -/ simp [a]⟩
lemma summ (f g : Sp X) : Summable fun n => (∫ z, f.1 n z*g.1 n z)/n.factorial :=
  summable_zero.congr_atTop (f.2.2.2.mono fun n h => by simp [h])
def B0 (f g : Sp X) : ℝ := ∑' n, (∫ z, f.1 n z*g.1 n z)/n.factorial
lemma B0_sy (f g : Sp X) : B0 f g = B0 g f := by simp only [B0, mul_comm]
lemma B0_add (f g h : Sp X) : B0 (f+g) h = B0 f h+B0 g h := by
  unfold B0; rw [← (summ f h).tsum_add (summ g h)]; congr 1; ext n
  --> n : ℕ
  --> ⊢ (∫ (z : Fin n → X), ↑(f + g) n z * ↑h n z) / ↑n.factorial = (∫ (z : Fin n → X), ↑f n z * ↑h n z) / ↑n.factorial + (∫ (z : Fin n → X), ↑g n z * ↑h n z) / ↑n.factorial
  rw [← add_div, ← integral_add ((f.2.1 n).mul (h.2.1 n)).2 ((g.2.1 n).mul (h.2.1 n)).2]; /-> ⊢ … = (∫ (a : Fin n → X), ↑f n a * ↑h n a + ↑g n a * ↑h n a) / ↑n.factorial -/ simp [add_mul]
lemma B0_smul (c : ℝ) (f g : Sp X) : B0 (c • f) g = c • B0 f g := by simp [B0, mul_assoc, integral_const_mul, mul_div_assoc, tsum_mul_left]
def opA (h : Ni φ) : Sp X →ₗ[ℝ] Sp X where
  toFun f := ⟨fun n => an φ (f.1 (n+1)), fun n => ni_an h (f.2.1 _), fun n => Anti.map (fun v => ∫ x, φ x*v x) (by simp [integral_neg]) n _ (f.2.2.1 (n+1)).tl,
    ((tendsto_add_atTop_nat 1).eventually f.2.2.2).mono fun n h => by ext l; /-> l : Fin n → X  ⊢ (fun n => an φ (↑f (n + 1))) n l = 0 l -/ simp [an, h]⟩
  map_add' f g := by ext n l; /-> l : Fin n → X  ⊢ ↑⟨fun n => an φ (↑(f + g) (n + 1)), ⋯⟩ n l = ↑(⟨fun n => an φ (↑f (n + 1)), ⋯⟩ + ⟨fun n => an φ (↑g (n + 1)), ⋯⟩) n l -/ exact (((hi_an h (f.2.1 _) l).add (hi_an h (g.2.1 _) l)).cg (fun _ => mul_add _ _ _) rfl).2
  map_smul' c f := by ext n l; /-> l : Fin n → X  ⊢ ↑⟨fun n => an φ (↑(c • f) (n + 1)), ⋯⟩ n l = ↑((RingHom.id ℝ) c • ⟨fun n => an φ (↑f (n + 1)), ⋯⟩) n l -/ exact (((hi_an h (f.2.1 _) l).cmul c).cg (fun _ => mul_left_comm _ _ _) rfl).2
def crs (φ : X → ℝ) (f : (n : ℕ) → (Fin n → X) → ℝ) : (n : ℕ) → (Fin n → X) → ℝ
  | 0 => 0
  | n+1 => cr φ (f n)
def opC (h : Ni φ) : Sp X →ₗ[ℝ] Sp X where
  toFun f := ⟨crs φ f.1, fun n => by cases n; exact .zero; exact ni_cr h (f.2.1 _), fun n => by cases n; trivial; /-> ⊢ Anti (n✝ + 1) (crs φ (↑f) (n✝ + 1)) -/ exact (f.2.2.1 _).cre,
    ((tendsto_sub_atTop_nat 1).eventually f.2.2.2).mono fun n h => by
      --> ⊢ crs φ (↑f) n = 0
      cases n with
      --> h : ↑f (0 - 1) = 0  ⊢ crs φ (↑f) 0 = 0
      | zero => rfl
      --> h : ↑f (n + 1 - 1) = 0  ⊢ crs φ (↑f) (n + 1) = 0
      | succ n => have h : f.1 n = 0 := h; ext l; /-> l : Fin (n + 1) → X  ⊢ crs φ (↑f) (n + 1) l = 0 l -/ simp [crs, cr, h]⟩
  map_add' f g := by ext n l; cases n; exact (add_zero _).symm; /-> l : Fin (n✝ + 1) → X  ⊢ ↑⟨crs φ ↑(f + g), ⋯⟩ (n✝ + 1) l = ↑(⟨crs φ ↑f, ⋯⟩ + ⟨crs φ ↑g, ⋯⟩) (n✝ + 1) l -/ exact cr_add _ _ _
  map_smul' c f := by ext n l; cases n; exact (mul_zero _).symm; /-> l : Fin (n✝ + 1) → X  ⊢ ↑⟨crs φ ↑(c • f), ⋯⟩ (n✝ + 1) l = ↑((RingHom.id ℝ) c • ⟨crs φ ↑f, ⋯⟩) (n✝ + 1) l -/ exact cr_mul _ _ _
lemma anan (h : Ni φ) (k : Ni ψ) {f : (Fin (n+2) → X) → ℝ} (m : Ni f) (l) : HI (fun z : X × X => φ z.1*ψ z.2*f (Fin.cons z.1 (Fin.cons z.2 l))) (an ψ (an φ f) l) := by
  have I := ((h.tens k).mulb (m.1.cmp (m_cons measurable_fst (m_cons measurable_snd (measurable_const (a := l)))))).2
  --> I : Integrable (fun x => φ x.1 * ψ x.2 * f (Fin.cons x.1 (Fin.cons x.2 l))) volume
  refine ⟨I, (integral_prod_symm _ I).trans ?_⟩
  --> ⊢ ∫ (y : X) (x : X), φ (x, y).1 * ψ (x, y).2 * f (Fin.cons (x, y).1 (Fin.cons (x, y).2 l)) = an ψ (an φ f) l
  simp only [an, ← integral_const_mul]; congr 1; ext y; congr 1; ext x; /-> y x : X  ⊢ φ x * ψ y * f (Fin.cons x (Fin.cons y l)) = ψ y * (φ x * f (Fin.cons x (Fin.cons y l))) -/ ring
variable (X) in
def car : CAR (Sp X) {φ : X → ℝ // Ni φ} where
  B := LinearMap.mk₂ ℝ B0 B0_add B0_smul (fun f g h => by simp only [B0_sy f, B0_add]) (fun c f g => by simp only [B0_sy f, B0_smul])
  a p := opA p.2
  c p := opC p.2
  g p q := ∫ x, p.1 x*q.1 x
  sy := B0_sy
  nn f := tsum_nonneg fun n => div_nonneg (integral_nonneg fun _ => mul_self_nonneg _) (by positivity)
  ca p f g := by
    --> ⊢ ((LinearMap.mk₂ ℝ B0 ⋯ ⋯ ⋯ ⋯) ((opC ⋯) f)) g = ((LinearMap.mk₂ ℝ B0 ⋯ ⋯ ⋯ ⋯) f) ((opA ⋯) g)
    show B0 _ _ = B0 _ _
    --> ⊢ B0 ((opC ⋯) f) g = B0 f ((opA ⋯) g)
    rw [B0, (summ _ _).tsum_eq_zero_add]
    --> ⊢ (∫ (z : Fin 0 → X), ↑((opC ⋯) f) 0 z * ↑g 0 z) / ↑(Nat.factorial 0) + ∑' (b : ℕ), (∫ (z : Fin (b + 1) → X), ↑((opC ⋯) f) (b + 1) z * ↑g (b + 1) z) / ↑(b + 1).factorial = B0 f ((opA ⋯) g)
    show (∫ z, 0*g.1 0 z)/_+∑' n, (∫ z, cr p.1 (f.1 n) z*g.1 (n+1) z)/_ = ∑' n, (∫ z, f.1 n z*an p.1 (g.1 (n+1)) z)/_
    --> ⊢ (∫ (z : Fin 0 → X), 0 * ↑g 0 z) / ↑(Nat.factorial 0) + ∑' (n : ℕ), (∫ (z : Fin (n + 1) → X), cr (↑p) (↑f n) z * ↑g (n + 1) z) / ↑(n + 1).factorial = ∑' (n : ℕ), (∫ (z : Fin n → X), ↑f n z * an (↑p) (↑g (n + 1)) z) / ↑n.factorial
    simp only [zero_mul, integral_zero, zero_div, zero_add]; congr 1; ext n
    --> ⊢ (∫ (z : Fin (n + 1) → X), cr (↑p) (↑f n) z * ↑g (n + 1) z) / ↑(n + 1).factorial = (∫ (z : Fin n → X), ↑f n z * an (↑p) (↑g (n + 1)) z) / ↑n.factorial
    rw [adj p.2 (f.2.1 _) (g.2.1 _) (g.2.2.1 _), Nat.factorial_succ]; push_cast; /-> ⊢ ((↑n + 1) * ∫ (l : Fin n → X), ↑f n l * an (↑p) (↑g (n + 1)) l) / ((↑n + 1) * ↑n.factorial) = (∫ (l : Fin n → X), ↑f n l * an (↑p) (↑g (n + 1)) l) / ↑n.factorial -/ field_simp
  aa p q f := by
    --> ⊢ (opA ⋯) ((opA ⋯) f) = -(opA ⋯) ((opA ⋯) f)
    ext n l
    --> l : Fin n → X  ⊢ ↑((opA ⋯) ((opA ⋯) f)) n l = ↑(-(opA ⋯) ((opA ⋯) f)) n l
    show an p.1 (an q.1 (f.1 _)) l = -an q.1 (an p.1 (f.1 _)) l
    --> ⊢ an (↑p) (an (↑q) (↑f (n + 1 + 1))) l = -an (↑q) (an (↑p) (↑f (n + 1 + 1))) l
    rw [← (anan p.2 q.2 (f.2.1 _) l).2, ← (anan q.2 p.2 (f.2.1 _) l).2, ← integral_neg]
    --> ⊢ ∫ (x : X × X), (fun z => ↑q z.1 * ↑p z.2 * ↑f (n + 2) (Fin.cons z.1 (Fin.cons z.2 l))) x = ∫ (a : X × X), -(↑p a.1 * ↑q a.2 * ↑f (n + 2) (Fin.cons a.1 (Fin.cons a.2 l)))
    refine (integral_prod_swap _).symm.trans (integral_congr_ae (ae_of_all _ fun z => ?_))
    --> z : X × X
    --> ⊢ (fun z => ↑q z.swap.1 * ↑p z.swap.2 * ↑f (n + 2) (Fin.cons z.swap.1 (Fin.cons z.swap.2 l))) z = (fun a => …) z
    simp only [Prod.swap]; rw [(f.2.2.1 (n+2)).2]; /-> ⊢ ↑q z.2 * ↑p z.1 * -↑f (n + 2) (Fin.cons z.1 (Fin.cons z.2 l)) = -(↑p z.1 * ↑q z.2 * ↑f (n + 2) (Fin.cons z.1 (Fin.cons z.2 l))) -/ ring
  cc p q f := by
    --> ⊢ (opC ⋯) ((opC ⋯) f) = -(opC ⋯) ((opC ⋯) f)
    ext n l
    --> l : Fin n → X  ⊢ ↑((opC ⋯) ((opC ⋯) f)) n l = ↑(-(opC ⋯) ((opC ⋯) f)) n l
    rcases n with _|_|n
    --> l : Fin 0 → X  ⊢ ↑((opC ⋯) ((opC ⋯) f)) 0 l = ↑(-(opC ⋯) ((opC ⋯) f)) 0 l
    · exact neg_zero.symm
    --> l : Fin (0 + 1) → X  ⊢ ↑((opC ⋯) ((opC ⋯) f)) (0 + 1) l = ↑(-(opC ⋯) ((opC ⋯) f)) (0 + 1) l
    · show cr p.1 0 l = -cr q.1 0 l; simp [cr]
    --> l : Fin (n + 1 + 1) → X
    --> ⊢ ↑((opC ⋯) ((opC ⋯) f)) (n + 1 + 1) l = ↑(-(opC ⋯) ((opC ⋯) f)) (n + 1 + 1) l
    · exact crcr _ _ _
  ac p q f := by
    --> ⊢ (opA ⋯) ((opC ⋯) f) = (∫ (x : X), ↑p x * ↑q x) • f - (opC ⋯) ((opA ⋯) f)
    ext n l
    --> l : Fin n → X
    --> ⊢ ↑((opA ⋯) ((opC ⋯) f)) n l = ↑((∫ (x : X), ↑p x * ↑q x) • f - (opC ⋯) ((opA ⋯) f)) n l
    rcases n with _|n
    --> l : Fin 0 → X
    --> ⊢ ↑((opA ⋯) ((opC ⋯) f)) 0 l = ↑((∫ (x : X), ↑p x * ↑q x) • f - (opC ⋯) ((opA ⋯) f)) 0 l
    · show an p.1 (cr q.1 (f.1 0)) l = (∫ x, p.1 x*q.1 x)*f.1 0 l-0
      simp only [an, cr0, ← mul_assoc, integral_mul_const, sub_zero]
    --> l : Fin (n + 1) → X
    --> ⊢ ↑((opA ⋯) ((opC ⋯) f)) (n + 1) l = ↑((∫ (x : X), ↑p x * ↑q x) • f - (opC ⋯) ((opA ⋯) f)) (n + 1) l
    · show an p.1 (cr q.1 (f.1 _)) l = (∫ x, p.1 x*q.1 x)*f.1 _ l-cr q.1 (an p.1 (f.1 _)) l
      --> ⊢ an (↑p) (cr (↑q) (↑f (n + 1))) l = (∫ (x : X), ↑p x * ↑q x) * ↑f (n + 1) l - cr (↑q) (an (↑p) (↑f (n + 1))) l
      refine ((((p.2.mul q.2).hi.cmul (f.1 _ l)).sub (HI.sum univ fun (i : Fin (n+1)) _ => ((hi_an p.2 (f.2.1 _) (i.removeNth l)).cmul (q.1 (l i))).cmul ((-1)^i.val))).cg (fun x => ?_) (by rw [mul_comm]; rfl)).2
      --> x : X
      --> ⊢ ↑p x * cr (↑q) (↑f (n + 1)) (Fin.cons x l) = ↑f (n + 1) l * (↑p x * ↑q x) - ∑ i, (-1) ^ ↑i * (↑q (l i) * (↑p x * ↑f (n + 1) (Fin.cons x (i.removeNth l))))
      rw [crS, mul_sub, cr, mul_sum]; /-> ⊢ ↑p x * (↑q x * ↑f (n + 1) l) - ∑ i, ↑p x * ((-1) ^ ↑i * (↑q (l i) * …)) = ↑f (n + 1) l * (↑p x * ↑q x) - ∑ i, (-1) ^ ↑i * (↑q (l i) * (↑p x * ↑f (n + 1) (Fin.cons x (i.removeNth l)))) -/ congr 1 <;> scr
def one {f : (Fin n → X) → ℝ} (h : Ni f) (a : Anti n f) : Sp X := ⟨Pi.single n f,
  fun m => by by_cases e : m = n; subst e; simpa; rw [Pi.single_eq_of_ne e]; /-> e : ¬m = n  ⊢ Ni 0 -/ exact .zero,
  fun m => by by_cases e : m = n; subst e; simpa; rw [Pi.single_eq_of_ne e]; /-> e : ¬m = n  ⊢ Anti m 0 -/ exact (Sp X).zero_mem.2.1 m,
  (eventually_ne_atTop n).mono fun m e => Pi.single_eq_of_ne e _⟩
def Is (u : Sp X) (n : ℕ) (f : (Fin n → X) → ℝ) : Prop := u.1 n = f ∧ ∀ m ≠ n, u.1 m = 0
lemma is_one {f : (Fin n → X) → ℝ} (h : Ni f) (a : Anti n f) : ∃ u, Is u n f := ⟨one h a, by simp [one], fun m e => by simp [one, e]⟩
lemma Is.a {u : Sp X} {f} (h : Is u (n+1) f) (p) : Is ((car X).a p u) n (an p.1 f) :=
  ⟨congrArg (an p.1) h.1, fun m e => by show an _ _ = _; rw [h.2 (m+1) (by omega)]; ext; /-> x✝ : Fin m → X  ⊢ an (↑p) 0 x✝ = 0 x✝ -/ simp [an]⟩
lemma Is.B {u v : Sp X} {f g} (h : Is u n f) (k : Is v n g) : HI (fun z => f z*g z) (n.factorial*(car X).B u v) := by
  rw [← h.1, ← k.1]; refine ⟨((u.2.1 n).mul (v.2.1 n)).2, ?_⟩
  --> ⊢ ∫ (x : Fin n → X), (fun z => ↑u n z * ↑v n z) x = ↑n.factorial * ((car X).B u) v
  show _ = _*B0 u v
  --> ⊢ ∫ (x : Fin n → X), (fun z => ↑u n z * ↑v n z) x = ↑n.factorial * B0 u v
  rw [B0, tsum_eq_single n fun m e => by simp [h.2 m e]]; /-> ⊢ … = ↑n.factorial * ((∫ (z : Fin n → X), ↑u n z * ↑v n z) / ↑n.factorial) -/ field_simp
lemma anti_of : ∀ n (f : (Fin n → X) → ℝ), (∀ i j, i ≠ j → ∀ z, f (z ∘ Equiv.swap i j) = -f z) → Anti n f
  | 0, _, _ => trivial
  | 1, _, _ => trivial
  | n+2, f, h => ⟨fun x => anti_of _ _ fun i j e z => by
      --> ⊢ f (Fin.cons x (z ∘ ⇑(Equiv.swap i j))) = -f (Fin.cons x z)
      rw [← h i.succ j.succ (by simpa)]; congr 1; ext k
      --> k : Fin (n + 1 + 1)
      --> ⊢ Fin.cons x (z ∘ ⇑(Equiv.swap i j)) k = (Fin.cons x z ∘ ⇑(Equiv.swap i.succ j.succ)) k
      cases k using Fin.cases with
      --> ⊢ Fin.cons x (z ∘ ⇑(Equiv.swap i j)) 0 = (Fin.cons x z ∘ ⇑(Equiv.swap i.succ j.succ)) 0
      | zero => simp [Equiv.swap_apply_of_ne_of_ne (Fin.succ_ne_zero i).symm (Fin.succ_ne_zero j).symm]
      --> k : Fin (n + 1)
      --> ⊢ Fin.cons x (z ∘ ⇑(Equiv.swap i j)) k.succ = (Fin.cons x z ∘ ⇑(Equiv.swap i.succ j.succ)) k.succ
      | succ k => simp [(Fin.succ_injective _).swap_apply],
    fun x y l => by
      --> ⊢ f (Fin.cons x (Fin.cons y l)) = -f (Fin.cons y (Fin.cons x l))
      rw [← h 0 1 (by simp)]; congr 1; ext k
      --> k : Fin (n + 1 + 1)
      --> ⊢ Fin.cons x (Fin.cons y l) k = (Fin.cons y (Fin.cons x l) ∘ ⇑(Equiv.swap 0 1)) k
      refine Fin.cases (by simp) (Fin.cases (by simp) fun k => ?_) k
      --> k : Fin n
      --> ⊢ Fin.cons x (Fin.cons y l) k.succ.succ = (Fin.cons y (Fin.cons x l) ∘ ⇑(Equiv.swap 0 1)) k.succ.succ
      rw [Function.comp, Equiv.swap_apply_of_ne_of_ne (Fin.succ_ne_zero _) (Fin.succ_succ_ne_one _)]; /-> ⊢ Fin.cons x (Fin.cons y l) k.succ.succ = Fin.cons y (Fin.cons x l) k.succ.succ -/ simp⟩
end Fock
section
variable {A B C D E F : Type} {a : Finset A} {b : Finset B} {c : Finset C} {d : Finset D} {e : Finset E} {k : Finset F}
lemma pl3 (f : A → B → C → ℝ) : ∑ x ∈ a, ∑ y ∈ b, ∑ z ∈ c, f x y z = ∑ z ∈ c, ∑ x ∈ a, ∑ y ∈ b, f x y z := (sum_congr rfl fun _ _ => sum_comm).trans sum_comm
lemma pl4 (f : D → A → B → C → ℝ) : ∑ w ∈ d, ∑ x ∈ a, ∑ y ∈ b, ∑ z ∈ c, f w x y z = ∑ z ∈ c, ∑ w ∈ d, ∑ x ∈ a, ∑ y ∈ b, f w x y z := (sum_congr rfl fun _ _ => pl3 _).trans sum_comm
lemma pl5 (f : E → D → A → B → C → ℝ) : ∑ v ∈ e, ∑ w ∈ d, ∑ x ∈ a, ∑ y ∈ b, ∑ z ∈ c, f v w x y z = ∑ z ∈ c, ∑ v ∈ e, ∑ w ∈ d, ∑ x ∈ a, ∑ y ∈ b, f v w x y z := (sum_congr rfl fun _ _ => pl4 _).trans sum_comm
end
section
open Lean Elab Tactic Meta
def sidesE : TacticM (Expr × Expr) := withMainContext do
  let t := (← Core.betaReduce (← instantiateMVars (← getMainTarget))).consumeMData
  let some (_, a, b) := t.eq? | throwError "not an equation"
  return (a.consumeMData, b.consumeMData)
def peelE : Nat → Expr → Nat × Expr
  | 0, e => (0, e)
  | n+1, e => if e.isAppOfArity ``Finset.sum 5 then
      let r := peelE n (Expr.app (e.appArg!.liftLooseBVars 0 1) (.bvar 0)).headBeta.consumeMData
      (r.1+1, r.2) else (0, e)
def skelE (p : List Nat) : Expr → List Nat
  | .bvar i => [p.getD i 0]
  | .app f a => skelE p f ++ skelE p a
  | .mdata _ e => skelE p e
  | _ => []
def atomsE (p : List Nat) : Nat → Expr → UInt64
  | 0, _ => 0
  | n+1, e => if !e.hasLooseBVars then 0 else if e.isAppOfArity ``HMul.hMul 6 then atomsE p n e.appFn!.appArg!+atomsE p n e.appArg! else hash (toString (skelE p e, hash e.getAppFn))
elab "sum_perm" : tactic => do
  let (a, b) ← sidesE
  let (n, a) := peelE 9 a
  let hb := atomsE (List.range n).reverse 99 (peelE 9 b).2
  for p in (List.range n).permutations do
    if atomsE p.reverse 99 a == hb then
      let s ← saveState
      try
        withoutRecover do
          for i in List.range n do
            match (p.filter (i ≤ ·)).idxOf i with
            | 0 => pure ()
            | 1 => evalTactic (← `(tactic| refine Eq.trans Finset.sum_comm ?_))
            | 2 => evalTactic (← `(tactic| refine Eq.trans (pl3 _) ?_))
            | 3 => evalTactic (← `(tactic| refine Eq.trans (pl4 _) ?_))
            | _ => evalTactic (← `(tactic| refine Eq.trans (pl5 _) ?_))
            evalTactic (← `(tactic| refine Finset.sum_congr rfl fun _ _ => ?_))
          evalTactic (← `(tactic| ring1))
        return
      catch _ => s.restore
  throwError "sum_perm {← getMainGoal}"
elab "term1" : tactic => do
  let (a, b) ← sidesE
  if a.isAppOf ``HAdd.hAdd && b.isAppOf ``HAdd.hAdd then evalTactic (← `(tactic| refine congrArg₂ HAdd.hAdd ?_ ?_))
  else if a.isAppOf ``HSub.hSub && b.isAppOf ``HSub.hSub then evalTactic (← `(tactic| refine congrArg₂ HSub.hSub ?_ ?_))
  else throwError "no"
end
macro "reord" : tactic => `(tactic| ((try simp only [Finset.sum_mul, Finset.mul_sum]) <;> sum_perm))
def dl {P : Type} [DecidableEq P] (i j : P) : ℝ := if i = j then 1 else 0
section
variable {P Q O : Type} [Fintype P] [Fintype Q] [DecidableEq P] [DecidableEq Q] [DecidableEq O]
lemma dl_comm (i j : O) : dl i j = dl j i := by simp [dl, eq_comm]
@[simp] lemma dl_self (i : O) : dl i i = 1 := if_pos rfl
@[simp] lemma dl_tf : dl true false = 0 := by simp [dl]
@[simp] lemma dl_ft : dl false true = 0 := by simp [dl]
@[simp] lemma dl_pr (i j : O) (s t : Bool) : dl (i,s) (j,t) = dl i j*dl s t := by unfold dl; /-> ⊢ (if (i, s) = (j, t) then 1 else 0) = (if i = j then 1 else 0) * if s = t then 1 else 0 -/ by_cases h : i = j <;> simp [h]
def d4 (A X : P → P → P → P → ℝ) : ℝ := ∑ i, ∑ j, ∑ k, ∑ l, A i j k l*X i j k l
def t2 (A X : P → Q → ℝ) : ℝ := ∑ i, ∑ j, A i j*X i j
macro "dsum" : tactic => `(tactic| simp only [dl, mul_ite, ite_mul, mul_zero, zero_mul, mul_one, one_mul, Finset.sum_ite_irrel, Finset.sum_const_zero, Finset.sum_ite_eq, Finset.sum_ite_eq', Finset.mem_univ, if_true])
macro "distr" : tactic => `(tactic| simp only [mul_add, add_mul, mul_sub, sub_mul, Finset.sum_add_distrib, Finset.sum_sub_distrib])
macro "terms" : tactic => `(tactic| repeat' term1)
namespace CAR
variable {V ι κ : Type} [AddCommGroup V] [Module ℝ V]
def pull (S : CAR V ι) (f : κ → ι) : CAR V κ := ⟨S.B, fun p => S.a (f p), fun p => S.c (f p), fun p q => S.g (f p) (f q), S.sy, S.nn, fun _ => S.ca _, fun _ _ => S.aa _ _, fun _ _ => S.cc _ _, fun _ _ => S.ac _ _⟩
section
variable (S : CAR V ι)
lemma ad (p u v) : S.B (S.a p u) v = S.B u (S.c p v) := by rw [S.sy, ← S.ca, S.sy]
lemma ca' (p q u) : S.c q (S.a p u) = S.g p q • u-S.a p (S.c q u) := by rw [S.ac]; /-> ⊢ (S.c q) ((S.a p) u) = S.g p q • u - (S.g p q • u - (S.c q) ((S.a p) u)) -/ abel
lemma cs (e : ℝ) (u v) : -(S.B u u+e^2*S.B v v) ≤ 2*e*S.B u v := by
  have := S.nn (u+e • v); simp [S.sy v u] at this; /-> this : 0 ≤ (S.B u) u + e * (S.B u) v + e * ((S.B u) v + e * (S.B v) v) -/ linarith
lemma pauli (p u) : S.B (S.a p u) (S.a p u) ≤ S.g p p*S.B u u := by
  have := S.nn (S.c p u); rw [S.ca, S.ac] at this; /-> this : 0 ≤ (S.B u) (S.g p p • u - (S.c p) ((S.a p) u)) -/ simpa [S.ad] using this
lemma gram (s : P → ℝ) (v : P → V) : S.B (∑ x, s x • v x) (∑ x, s x • v x) = ∑ x, ∑ y, s x*s y*S.B (v x) (v y) := by
  simp only [map_sum, map_smul, LinearMap.sum_apply, LinearMap.smul_apply, smul_eq_mul]; /-> ⊢ ∑ x, s x * ∑ x_1, s x_1 * (S.B (v x_1)) (v x) = ∑ x, ∑ y, s x * s y * (S.B (v x)) (v y) -/ reord
lemma wcs (w : P → ℝ) (v : P → V) (p : ∀ i, 0 < w i) (h : ∑ i, 1/w i ≤ 1) : S.B (∑ i, v i) (∑ i, v i) ≤ ∑ i, w i*S.B (v i) (v i) := by
  have e u i : 2*S.B u (v i) ≤ 1/w i*S.B u u+w i*S.B (v i) (v i) := by have := S.cs (-w i) u (v i); have := p i; field_simp; /-> this✝ : -((S.B u) u + (-w i) ^ 2 * (S.B (v i)) (v i)) ≤ 2 * -w i * (S.B u) (v i);  this : 0 < w i  ⊢ 2 * (S.B u) (v i) * w i ≤ (S.B u) u + w i ^ 2 * (S.B (v i)) (v i) -/ linarith
  have := sum_le_sum fun i (_ : i ∈ univ) => e (∑ i, v i) i
  --> this : ∑ i, 2 * (S.B (∑ i, v i)) (v i) ≤ ∑ i, (1 / w i * (S.B (∑ i, v i)) (∑ i, v i) + w i * (S.B (v i)) (v i))
  rw [← mul_sum, ← map_sum, sum_add_distrib, ← sum_mul] at this
  --> this : 2 * (S.B (∑ i, v i)) (∑ x, v x) ≤ (∑ i, 1 / w i) * (S.B (∑ i, v i)) (∑ i, v i) + ∑ x, w x * (S.B (v x)) (v x)
  nlinarith [S.nn (∑ i, v i)]
lemma psd (A : P → P → ℝ) (h : ∀ x : P → ℝ, 0 ≤ ∑ i, ∑ j, x i*A i j*x j) (v : P → V) : 0 ≤ ∑ i, ∑ j, A i j*S.B (v i) (v j) := by
  have : (Matrix.of fun i j => S.B (v i) (v j)).PosSemidef := by
    refine .of_dotProduct_mulVec_nonneg (by ext i j; exact S.sy _ _) fun x => (S.nn (∑ i, x i • v i)).trans_eq ?_
    --> x : P → ℝ
    --> ⊢ (S.B (∑ i, x i • v i)) (∑ i, x i • v i) = star x ⬝ᵥ (Matrix.of fun i j => (S.B (v i)) (v j)).mulVec x
    rw [gram]; simp only [dotProduct, Matrix.mulVec, star_trivial, Matrix.of_apply]; /-> ⊢ ∑ x_1, ∑ y, x x_1 * x y * (S.B (v x_1)) (v y) = ∑ i, x i * ∑ i_1, (S.B (v i)) (v i_1) * x i_1 -/ reord
  obtain ⟨m, w, e⟩ := Matrix.posSemidef_iff_eq_sum_vecMulVec.1 this
  --> m : ℕ;  w : Fin m → P → ℝ
  --> e : (Matrix.of fun i j => (S.B (v i)) (v j)) = ∑ i, Matrix.vecMulVec (w i) (star (w i))
  have e i j : S.B (v i) (v j) = ∑ k, w k i*w k j := by simpa [Matrix.sum_apply, Matrix.vecMulVec_apply] using congrFun₂ e i j
  refine (sum_nonneg fun k (_ : k ∈ univ) => h (w k)).trans_eq ?_
  --> ⊢ ∑ i, ∑ i_1, ∑ j, w i i_1 * A i_1 j * w i j = ∑ i, ∑ j, A i j * (S.B (v i)) (v j)
  simp only [e]; /-> ⊢ ∑ i, ∑ i_1, ∑ j, w i i_1 * A i_1 j * w i j = ∑ x, ∑ x_1, A x x_1 * ∑ k, w k x * w k x_1 -/ reord
lemma cubic (u : V) (p : P → ι) (q : Q → ι) (h1 : ∀ i j, S.g (p i) (p j) = dl i j) (h2 : ∀ i j, S.g (q i) (q j) = dl i j) (h3 : ∀ i j, S.g (p i) (q j) = 0) (h4 : ∀ i j, S.g (q i) (p j) = 0)
    (s : P → P → Q → ℝ) (w : P → P → ℝ) (wp : ∀ i j, 0 < w i j) (ws : ∀ j, ∑ i, 1/w i j ≤ 1) (N : V → ℝ) (hN : ∀ v, N v = S.B v v) :
    N (∑ i, ∑ j, ∑ b, s i j b • S.c (q b) (S.a (p j) (S.a (p i) u))) ≤ ∑ b, N (∑ i, ∑ j, s i j b • S.a (p j) (S.a (p i) u))+∑ j, ∑ i, (w i j-1/2)*N (∑ b, (s i j b-s j i b) • S.a (q b) u) := by
  let T (v : P → P → Q → V) := N (∑ i, ∑ j, ∑ b, s i j b • v i j b)
  let L (K : P × P × Q → P × P × Q → ℝ) := ∑ x, ∑ y, s x.1 x.2.1 x.2.2*s y.1 y.2.1 y.2.2*K x y
  have eT v : T v = L fun x y => S.B (v x.1 x.2.1 x.2.2) (v y.1 y.2.1 y.2.2) := by simp only [T, L]; rw [← gram, hN]; /-> ⊢ (S.B (∑ i, ∑ j, ∑ b, s i j b • v i j b)) (∑ i, ∑ j, ∑ b, s i j b • v i j b) = (S.B (∑ x, s x.1 x.2.1 x.2.2 • v x.1 x.2.1 x.2.2)) (∑ x, s x.1 x.2.1 x.2.2 • v x.1 x.2.1 x.2.2) -/ simp only [Fintype.sum_prod_type]
  have La K K' : L K+L K' = L fun x y => K x y+K' x y := by simp only [L, mul_add, sum_add_distrib]
  have Lm (c : ℝ) K : c*L K = L fun x y => c*K x y := by simp only [L]; /-> ⊢ c * ∑ x, ∑ y, s x.1 x.2.1 x.2.2 * s y.1 y.2.1 y.2.2 * K x y = ∑ x, ∑ x_1, s x.1 x.2.1 x.2.2 * s x_1.1 x_1.2.1 x_1.2.2 * (c * K x x_1) -/ reord
  have Ls {R : Type} [Fintype R] (K : R → _) : ∑ r, L (K r) = L fun x y => ∑ r, K r x y := by simp only [L]; /-> ⊢ ∑ x, ∑ x_1, ∑ y, s x_1.1 x_1.2.1 x_1.2.2 * s y.1 y.2.1 y.2.2 * K x x_1 y = ∑ x, ∑ x_1, s x.1 x.2.1 x.2.2 * s x_1.1 x_1.2.1 x_1.2.2 * ∑ r, K r x x_1 -/ reord
  have key : T (fun i j b => S.c (q b) (S.a (p j) (S.a (p i) u)))+T (fun i j b => S.c (p i) (S.c (p j) (S.a (q b) u)))+1/2*∑ J, ∑ I, T (fun i j b => dl j J • dl i I • S.a (q b) u-dl i J • dl j I • S.a (q b) u)
      = ∑ B, T (fun i j b => dl b B • S.a (p j) (S.a (p i) u))+∑ J, T (fun i j b => dl j J • S.c (p i) (S.a (q b) u)-dl i J • S.c (p j) (S.a (q b) u)) := by
    have eT' v := (eT v).trans (show _ = L fun y x => S.B (v x.1 x.2.1 x.2.2) (v y.1 y.2.1 y.2.2) by congr 1; funext x y; /-> x y : P × P × Q  ⊢ (S.B (v x.1 x.2.1 x.2.2)) (v y.1 y.2.1 y.2.2) = (S.B (v y.1 y.2.1 y.2.2)) (v x.1 x.2.1 x.2.2) -/ exact S.sy _ _)
    --> eT' : ∀ (v : P → P → Q → V), T v = L fun y x => (S.B (v x.1 x.2.1 x.2.2)) (v y.1 y.2.1 y.2.2)
    rw [eT (fun i j b => S.c (q b) (S.a (p j) (S.a (p i) u)))]; simp only [fun B => eT (fun i j b => dl b B • S.a (p j) (S.a (p i) u))]
    --> ⊢ (((L fun x y => (S.B ((S.c (q x.2.2)) ((S.a (p x.2.1)) ((S.a (p x.1)) u)))) ((S.c (q y.2.2)) ((S.a (p y.2.1)) ((S.a (p y.1)) u)))) + …) + …) = (∑ x, L fun x_1 y => (S.B (dl x_1.2.2 x • (S.a (p x_1.2.1)) ((S.a (p x_1.1)) u))) (dl y.2.2 x • (S.a (p y.2.1)) ((S.a (p y.1)) u))) + …
    simp only [eT', Ls, Lm, La]; congr 1; funext ⟨i,j,b⟩ ⟨m,n,e⟩
    --> i j : P;  b : Q;  m n : P;  e : Q  ⊢ (long)
    have ds (i : P) (f : P → ℝ) : ∑ J, dl i J*f J = f i := by simp [dl]
    have dq (i : Q) (f : Q → ℝ) : ∑ J, dl i J*f J = f i := by simp [dl]
    simp only [map_sub, map_smul, LinearMap.sub_apply, LinearMap.smul_apply, smul_eq_mul, sum_sub_distrib, ← mul_sum, ds, dq]
    simp only [S.ca, S.ad]
    simp only [S.ac, h1, h2, h3, h4, map_sub, map_smul, map_neg, smul_eq_mul, fun b i => S.aa (q b) (p i), fun b i => S.cc (q b) (p i),
      S.aa (p j) (p i), S.aa (p n) (p m), S.cc (p j) (p i), S.cc (p n) (p m), dl_comm m, dl_comm n, dl_comm e]
    ring
  have n2 : 0 ≤ T (fun i j b => S.c (p i) (S.c (p j) (S.a (q b) u))) := (S.nn _).trans_eq (hN _).symm
  let z i j := ∑ b, (s i j b-s j i b) • S.a (q b) u
  have e1 J I : T (fun i j b => dl j J • dl i I • S.a (q b) u-dl i J • dl j I • S.a (q b) u) = N (z I J) := by simp [T, z, dl, smul_sub, sub_smul]
  have e2 B : T (fun i j b => dl b B • S.a (p j) (S.a (p i) u)) = N (∑ i, ∑ j, s i j B • S.a (p j) (S.a (p i) u)) := by simp [T, dl]
  have e3 J : T (fun i j b => dl j J • S.c (p i) (S.a (q b) u)-dl i J • S.c (p j) (S.a (q b) u)) = N (∑ i, S.c (p i) (z i J)) := by simp [T, z, dl, smul_sub, sub_smul]
  have e4 : ∑ J, N (∑ i, S.c (p i) (z i J)) ≤ ∑ J, ∑ i, w i J*N (z i J) := sum_le_sum fun J _ => by
    --> J : P;  x✝ : J ∈ univ  ⊢ N (∑ i, (S.c (p i)) (z i J)) ≤ ∑ i, w i J * N (z i J)
    simp only [hN]
    --> ⊢ (S.B (∑ i, (S.c (p i)) (z i J))) (∑ i, (S.c (p i)) (z i J)) ≤ ∑ x, w x J * (S.B (z x J)) (z x J)
    refine (S.wcs (w · J) _ (wp · J) (ws J)).trans (sum_le_sum fun i _ => mul_le_mul_of_nonneg_left ?_ (wp i J).le)
    --> i : P;  x✝ : i ∈ univ  ⊢ (S.B ((S.c (p i)) (z i J))) ((S.c (p i)) (z i J)) ≤ (S.B (z i J)) (z i J)
    rw [S.ca, S.ac, h1, dl_self, one_smul, map_sub, ← S.ad]; /-> ⊢ (S.B (z i J)) (z i J) - (S.B ((S.a (p i)) (z i J))) ((S.a (p i)) (z i J)) ≤ (S.B (z i J)) (z i J) -/ exact sub_le_self _ (S.nn _)
  simp only [e1, e2, e3] at key
  --> key : … + 1 / 2 * ∑ x, ∑ x_1, N (z x_1 x) = ∑ x, N (∑ i, ∑ j, s i j x • (S.a (p j)) ((S.a (p i)) u)) + ∑ x, N (∑ i, (S.c (p i)) (z i x))
  simp only [sub_mul, sum_sub_distrib, ← mul_sum]; simp only [T, z] at key n2 e4; linarith
end
section
variable (S : CAR V (O × Bool)) (u : V)
def ga (p q : O) : ℝ := ∑ s, S.B (S.a (p,s) u) (S.a (q,s) u)
def D (i j k l : O) : ℝ := ∑ s, ∑ t, S.B (S.a (j,t) (S.a (i,s) u)) (S.a (l,t) (S.a (k,s) u))
def Qm (i j k l : O) : ℝ := ∑ s, ∑ t, S.B (S.c (j,t) (S.c (i,s) u)) (S.c (l,t) (S.c (k,s) u))
lemma ga_sy (p q) : S.ga u p q = S.ga u q p := sum_congr rfl fun _ _ => S.sy _ _
lemma saa (i j : O) (s t v) : S.a (i,s) (S.a (j,t) v) = -S.a (j,t) (S.a (i,s) v) := S.aa _ _ _
lemma scc (i j : O) (s t v) : S.c (i,s) (S.c (j,t) v) = -S.c (j,t) (S.c (i,s) v) := S.cc _ _ _
lemma D_sw (i j k l) : S.D u i j k l = S.D u j i l k := by simp [D, S.saa i j, S.saa k l]; ring
lemma Q_sw (i j k l) : S.Qm u i j k l = S.Qm u j i l k := by simp [Qm, S.scc i j, S.scc k l]; ring
lemma Q_sy (i j k l) : S.Qm u i j k l = S.Qm u k l i j := sum_congr rfl fun _ _ => sum_congr rfl fun _ _ => S.sy _ _
variable (hg : ∀ p q, S.g p q = dl p q) (p : P → O) (hp : ∀ i j, dl (p i) (p j) = dl i j)
def DP (i j k l : P) := S.D u (p i) (p j) (p k) (p l)
def QP (i j k l : P) := S.Qm u (p i) (p j) (p k) (p l)
def gP (q : Q → O) (i : P) (j : Q) := S.ga u (p i) (q j)
lemma Qpos (A : P → P → P → P → ℝ) (h : ∀ x : P × P → ℝ, 0 ≤ ∑ i, ∑ j, x i*(A i.1 i.2 j.1 j.2+A i.2 i.1 j.2 j.1)*x j) : 0 ≤ d4 A (S.QP u p) := by
  have e : d4 (fun i j k l => A j i l k) (S.QP u p) = d4 A (S.QP u p) := by
    unfold d4; rw [sum_comm]; sc1; sc1; rw [sum_comm]; sc1; sc1; /-> x✝⁷ : P;  x✝⁶ : x✝⁷ ∈ univ;  x✝⁵ : P;  x✝⁴ : x✝⁵ ∈ univ;  x✝³ : P;  x✝² : x✝³ ∈ univ;  x✝¹ : P;  x✝ : x✝¹ ∈ univ  ⊢ (fun i j k l => A j i l k) x✝⁵ x✝⁷ x✝¹ x✝³ * S.QP u p x✝⁵ x✝⁷ x✝¹ x✝³ = A x✝⁷ x✝⁵ x✝³ x✝¹ * S.QP u p x✝⁷ x✝⁵ x✝³ x✝¹ -/ rw [QP, QP, Q_sw]
  have k s t := S.psd _ h fun i => S.c (p i.2,t) (S.c (p i.1,s) u)
  --> k : ∀ (s t : Bool), 0 ≤ ∑ i, ∑ j, (A i.1 i.2 j.1 j.2 + A i.2 i.1 j.2 j.1) * (S.B ((S.c (p i.2, t)) ((S.c (p i.1, s)) u))) ((S.c (p j.2, t)) ((S.c (p j.1, s)) u))
  simp only [Fintype.sum_prod_type, add_mul, mul_add, sum_add_distrib, d4, QP, Qm, Fintype.sum_bool] at k e ⊢
  --> k : ∀ (s t : Bool), 0 ≤ ∑ x, ∑ x_1, ∑ x_2, ∑ x_3, A x x_1 x_2 x_3 * (S.B ((S.c (p x_1, t)) ((S.c (p x, s)) u))) ((S.c (p x_3, t)) ((S.c (p x_2, s)) u)) + ∑ x, ∑ x_1, ∑ x_2, ∑ x_3, A x_1 x x_3 x_2 * (S.B ((S.c (p x_1, t)) ((S.c (p x, s)) u))) ((S.c (p x_3, t)) ((S.c (p x_2, s)) u))
  --> ⊢ (long)
  linarith [k true true, k true false, k false true, k false false]
include hg hp
lemma DQ (A : P → P → P → P → ℝ) (f : P → P → ℝ) (hf : ∀ j l, f j l = ∑ i, (2*A i j i l+2*A j i l i-A i j l i-A j i i l)) :
    d4 A (S.DP u p) = d4 A (S.QP u p)+t2 f (S.gP u p p)-(∑ j, f j j)*S.B u u := by
  have e i j k l : S.DP u p i j k l = S.QP u p i j k l+(2*dl i k*S.gP u p p j l+2*dl j l*S.gP u p p i k-dl i l*S.gP u p p j k-dl j k*S.gP u p p i l)-(2*dl i k*dl j l+2*dl i k*dl j l-dl i l*dl j k-dl i l*dl j k)*S.B u u := by
    rw [QP, Q_sy]
    --> ⊢ S.DP u p i j k l = S.Qm u (p k) (p l) (p i) (p j) + … - …
    simp [DP, gP, D, Qm, ga, S.ca, S.ad, S.ac, hg, hp, dl_comm k, dl_comm l, S.saa (p l) (p k), S.scc (p j) (p i)]; ring
  simp only [d4, t2, e, hf]; distr; dsum; terms <;> reord
lemma G1e (g : P → P → ℝ) : S.B (∑ x : P × P, g x.1 x.2 • ∑ s, S.c (p x.1,s) (S.a (p x.2,s) u)) (∑ x : P × P, g x.1 x.2 • ∑ s, S.c (p x.1,s) (S.a (p x.2,s) u)) = t2 (fun j l => ∑ i, g i j*g i l) (S.gP u p p)+d4 (fun i j k l => g k i*g j l) (S.DP u p) := by
  have e i j k l : S.B (∑ s, S.c (p i,s) (S.a (p j,s) u)) (∑ s, S.c (p k,s) (S.a (p l,s) u)) = dl i k*S.gP u p p j l+S.DP u p j k i l := by
    simp [DP, gP, D, ga, S.ca, S.ad, S.ac, hg, hp, S.saa (p l) (p i)]; ring
  rw [gram]; simp only [e, Fintype.sum_prod_type, t2, d4]; distr; dsum; /-> ⊢ ∑ x, ∑ x_1, ∑ x_2, g x x_1 * g x x_2 * S.gP u p p x_1 x_2 + ∑ x, ∑ x_1, ∑ x_2, ∑ x_3, g x x_1 * g x_2 x_3 * S.DP u p x_1 x_2 x x_3 = ∑ x, ∑ x_1, (∑ i, g i x * g i x_1) * S.gP u p p x x_1 + ∑ x, ∑ x_1, ∑ x_2, ∑ x_3, g x_2 x * g x_1 x_3 * S.DP u p x x_1 x_2 x_3 -/ terms <;> reord
lemma G2e (g : P → P → ℝ) : ∑ s, ∑ t, S.B (∑ x : P × P, g x.1 x.2 • S.c (p x.1,s) (S.a (p x.2,t) u)) (∑ x : P × P, g x.1 x.2 • S.c (p x.1,s) (S.a (p x.2,t) u)) = 2*t2 (fun j l => ∑ i, g i j*g i l) (S.gP u p p)-d4 (fun i j k l => g l i*g j k) (S.DP u p) := by
  have e i j k l : ∑ s, ∑ t, S.B (S.c (p i,s) (S.a (p j,t) u)) (S.c (p k,s) (S.a (p l,t) u)) = 2*dl i k*S.gP u p p j l-S.DP u p j k l i := by
    simp [DP, gP, D, ga, S.ca, S.ad, S.ac, hg, hp, S.saa (p l) (p i)]; ring
  trans ∑ x : P × P, ∑ y : P × P, g x.1 x.2*g y.1 y.2*(2*dl x.1 y.1*S.gP u p p x.2 y.2-S.DP u p x.2 y.1 y.2 x.1)
  --> ⊢ … = ∑ x, ∑ y, g x.1 x.2 * g y.1 y.2 * (2 * dl x.1 y.1 * S.gP u p p x.2 y.2 - S.DP u p x.2 y.1 y.2 x.1)
  · simp only [gram, ← e]; /-> ⊢ ∑ x, ∑ x_1, ∑ x_2, ∑ y, g x_2.1 x_2.2 * g y.1 y.2 * (S.B ((S.c (p x_2.1, x)) ((S.a (p x_2.2, x_1)) u))) ((S.c (p y.1, x)) ((S.a (p y.2, x_1)) u)) = ∑ x, ∑ x_1, g x.1 x.2 * g x_1.1 x_1.2 * ∑ s, ∑ t, (S.B ((S.c (p x.1, s)) ((S.a (p x.2, t)) u))) ((S.c (p x_1.1, s)) ((S.a (p x_1.2, t)) u)) -/ reord
  --> ⊢ ∑ x, ∑ y, g x.1 x.2 * g y.1 y.2 * (2 * dl x.1 y.1 * S.gP u p p x.2 y.2 - S.DP u p x.2 y.1 y.2 x.1) = …
  simp only [Fintype.sum_prod_type, t2, d4]; distr; dsum; /-> ⊢ ∑ x, ∑ x_1, ∑ x_2, g x x_1 * g x x_2 * (2 * S.gP u p p x_1 x_2) - ∑ x, ∑ x_1, ∑ x_2, ∑ x_3, g x x_1 * g x_2 x_3 * S.DP u p x_1 x_2 x_3 x = 2 * ∑ x, ∑ x_1, (∑ i, g i x * g i x_1) * S.gP u p p x x_1 - ∑ x, ∑ x_1, ∑ x_2, ∑ x_3, g x_3 x * g x_1 x_2 * S.DP u p x x_1 x_2 x_3 -/ terms <;> reord
lemma G1 (g : P → P → ℝ) : 0 ≤ t2 (fun j l => ∑ i, g i j*g i l) (S.gP u p p)+d4 (fun i j k l => g k i*g j l) (S.DP u p) := (S.nn _).trans_eq (S.G1e u hg p hp g)
lemma G2 (g : P → P → ℝ) : t2 (fun j l => ∑ i, g i j*g i l) (S.gP u p p)+d4 (fun i j k l => g k i*g j l) (S.DP u p) ≤ 2*(2*t2 (fun j l => ∑ i, g i j*g i l) (S.gP u p p)-d4 (fun i j k l => g l i*g j k) (S.DP u p)) := by
  rw [← S.G1e u hg p hp, ← S.G2e u hg p hp]; simp only [Fintype.sum_bool, smul_add, sum_add_distrib]
  let v s t := ∑ x : P × P, g x.1 x.2 • S.c (p x.1,s) (S.a (p x.2,t) u)
  have a := S.nn (v true true-v false false); have b := S.nn (v true false); have c := S.nn (v false true)
  --> a : 0 ≤ (S.B (v true true - v false false)) (v true true - v false false)
  --> b : 0 ≤ (S.B (v true false)) (v true false);  c : 0 ≤ (S.B (v false true)) (v false true)  ⊢ (long)
  simp only [v, map_add, map_sub, LinearMap.add_apply, LinearMap.sub_apply] at a b c ⊢; /-> b : 0 ≤ (S.B (∑ x, g x.1 x.2 • (S.c (p x.1, true)) ((S.a (p x.2, false)) u))) (∑ x, g x.1 x.2 • (S.c (p x.1, true)) ((S.a (p x.2, false)) u));  c : 0 ≤ (S.B (∑ x, g x.1 x.2 • (S.c (p x.1, false)) ((S.a (p x.2, true)) u))) (∑ x, g x.1 x.2 • (S.c (p x.1, false)) ((S.a (p x.2, true)) u))  ⊢ (long) -/ linarith
lemma PQ (a : O) (ha : ∀ i, dl (p i) a = 0) (t : P → P → P → ℝ) (e : ℝ) :
    ∑ i, 2*e*(∑ k, (2*t i k k-t k i k))*S.ga u a (p i)
    +d4 (fun i j k l => ∑ m, (t j m k*t l m i-t i j m*t k l m-2*(t m j l*t m k i)+t j m l*t m k i+t m j l*t k m i)) (S.QP u p)
    +t2 (fun k l => ∑ i, ∑ j, t i j k*(2*t i j l-t j i l)) (fun k l => S.gP u p p k l-2*dl k l*S.B u u)-e^2*S.ga u a a
    ≤ 2*e*∑ i, ∑ j, ∑ k, t i j k*S.D u (p i) (p j) a (p k) := by
  let v s (i j k : P) := ∑ r, S.a (p j,r) (S.a (p i,s) (S.c (p k,r) u))
  let w s (i j k : P) := ∑ r, S.a (p k,r) (S.c (p i,s) (S.c (p j,r) u))
  let T (v : P → P → P → V) := ∑ x : P × P × P, t x.1 x.2.1 x.2.2 • v x.1 x.2.1 x.2.2
  generalize hH : (fun k l => S.gP u p p k l-2*dl k l*S.B u u) = H
  --> H : P → P → ℝ;  hH : (fun k l => S.gP u p p k l - 2 * dl k l * (S.B u) u) = H
  --> ⊢ … + t2 … H - e ^ 2 * S.ga u a a ≤ …
  have k1 i j k : S.D u (p i) (p j) a (p k) = (2*dl j k*S.ga u a (p i)-dl i k*S.ga u a (p j))+∑ s, S.B (v s i j k) (S.a (a,s) u) := by
    simp only [S.ga_sy u a]
    --> ⊢ S.D u (p i) (p j) a (p k) = 2 * dl j k * S.ga u (p i) a - dl i k * S.ga u (p j) a + …
    simp [v, D, ga, S.ca, S.ad, S.ac, hg, hp, dl_comm k]; ring
  have k2 i j l m n k : -∑ s, (S.B (v s i j l) (v s m n k)+S.B (w s m n k) (w s i j l)) =
      dl j n*S.QP u p k i l m-dl l k*S.QP u p i j m n-2*dl i m*S.QP u p k j n l+dl j m*S.QP u p k i n l+dl i n*S.QP u p k j m l+(2*dl i m*dl j n-dl i n*dl j m)*H l k := by
    have q i j k l : S.QP u p i j k l = S.Qm u (p k) (p l) (p i) (p j) := S.Q_sy ..
    simp only [← hH, gP, q, S.ga_sy u (p l)]
    --> ⊢ … = dl j n * S.Qm u (p l) (p m) (p k) (p i) - dl l k * S.Qm u (p m) (p n) (p i) (p j) - 2 * dl i m * S.Qm u (p n) (p l) (p k) (p j) + dl j m * S.Qm u (p n) (p l) (p k) (p i) + dl i n * S.Qm u (p m) (p l) (p k) (p j) + … * (S.ga u (p k) (p l) - 2 * dl l k * (S.B u) u)
    simp [v, w, Qm, ga, S.ca, S.ad, S.ca', hg, hp, dl_comm m i, dl_comm m j, dl_comm n i, dl_comm n j, dl_comm k l,
      S.saa (p m) (p l), S.saa (p n) (p l), S.saa (p n) (p m), S.scc (p j) (p i), S.scc (p k) (p i), S.scc (p k) (p j)]; ring
  have s1 : ∑ i, ∑ j, ∑ k, t i j k*S.D u (p i) (p j) a (p k) = ∑ i, (∑ k, (2*t i k k-t k i k))*S.ga u a (p i)+∑ s, S.B (T (v s)) (S.a (a,s) u) := by
    simp only [k1, T, Fintype.sum_prod_type, map_sum, map_smul, LinearMap.sum_apply, LinearMap.smul_apply, smul_eq_mul]; distr; dsum; /-> ⊢ ∑ x, ∑ x_1, t x x_1 x_1 * (2 * S.ga u a (p x)) - ∑ x, ∑ x_1, t x x_1 x * S.ga u a (p x_1) + ∑ x, ∑ x_1, ∑ x_2, t x x_1 x_2 * ∑ s, (S.B (v s x x_1 x_2)) ((S.a (a, s)) u) = ∑ x, (∑ x_1, 2 * t x x_1 x_1) * S.ga u a (p x) - ∑ x, (∑ x_1, t x_1 x x_1) * S.ga u a (p x) + ∑ x, ∑ x_1, ∑ x_2, ∑ x_3, t x_1 x_2 x_3 * (S.B (v x x_1 x_2 x_3)) ((S.a (a, x)) u) -/ terms <;> reord
  have s2 : -∑ s, (S.B (T (v s)) (T (v s))+S.B (T (w s)) (T (w s))) = d4 (fun i j k l => ∑ m, (t j m k*t l m i-t i j m*t k l m-2*(t m j l*t m k i)+t j m l*t m k i+t m j l*t k m i)) (S.QP u p)
      +t2 (fun k l => ∑ i, ∑ j, t i j k*(2*t i j l-t j i l)) H := by
    trans ∑ x : P × P × P, ∑ y : P × P × P, t x.1 x.2.1 x.2.2*t y.1 y.2.1 y.2.2*-∑ s, (S.B (v s x.1 x.2.1 x.2.2) (v s y.1 y.2.1 y.2.2)+S.B (w s y.1 y.2.1 y.2.2) (w s x.1 x.2.1 x.2.2))
    --> ⊢ … = ∑ x, ∑ y, t x.1 x.2.1 x.2.2 * t y.1 y.2.1 y.2.2 * -∑ s, ((S.B (v s x.1 x.2.1 x.2.2)) (v s y.1 y.2.1 y.2.2) + (S.B (w s y.1 y.2.1 y.2.2)) (w s x.1 x.2.1 x.2.2))
    · simp only [T, gram, mul_neg, sum_neg_distrib, neg_inj]; distr; terms <;> reord
    --> ⊢ ∑ x, ∑ y, t x.1 x.2.1 x.2.2 * t y.1 y.2.1 y.2.2 * -∑ s, ((S.B (v s x.1 x.2.1 x.2.2)) (v s y.1 y.2.1 y.2.2) + (S.B (w s y.1 y.2.1 y.2.2)) (w s x.1 x.2.1 x.2.2)) = …
    simp only [k2, Fintype.sum_prod_type, d4, t2]; distr; dsum; terms <;> reord
  rw [add_assoc, ← s2, s1]; simp only [mul_assoc (2*e), ← mul_sum]
  --> ⊢ 2 * e * ∑ i, (∑ k, (2 * t i k k - t k i k)) * S.ga u a (p i) + -∑ s, ((S.B (T (v s))) (T (v s)) + (S.B (T (w s))) (T (w s))) - e ^ 2 * S.ga u a a ≤ 2 * e * (∑ i, (∑ k, (2 * t i k k - t k i k)) * S.ga u a (p i) + ∑ s, (S.B (T (v s))) ((S.a (a, s)) u))
  rw [show S.ga u a a = _ from Fintype.sum_bool _]; simp only [Fintype.sum_bool]
  --> ⊢ … + -((S.B (T (v true))) (T (v true)) + (S.B (T (w true))) (T (w true)) + ((S.B (T (v false))) (T (v false)) + (S.B (T (w false))) (T (w false)))) - e ^ 2 * ((S.B ((S.a (a, true)) u)) ((S.a (a, true)) u) + (S.B ((S.a (a, false)) u)) ((S.a (a, false)) u)) ≤ 2 * e * (… + ((S.B (T (v true))) ((S.a (a, true)) u) + (S.B (T (v false))) ((S.a (a, false)) u)))
  linarith [S.cs e (T (v true)) (S.a (a,true) u), S.cs e (T (v false)) (S.a (a,false) u), S.nn (T (w true)), S.nn (T (w false))]
lemma QQ (q : Q → O) (hq : ∀ i j, dl (q i) (q j) = dl i j) (ha : ∀ i b, dl (p i) (q b) = 0) (w : P → P → ℝ) (wp : ∀ i j, 0 < w i j) (ws : ∀ j, ∑ i, 2/w i j ≤ 1) (a : O) (t : P → P → Q → ℝ) (e : ℝ) :
    -(d4 (fun i j k l => ∑ b, t i j b*t k l b) (S.DP u p)+t2 (fun b c => ∑ i, ∑ j, t i j b*((w i j+w j i-1)*(2*t i j c-t j i c))) (S.gP u q q)+e^2*S.ga u a a)
    ≤ 2*e*∑ i, ∑ j, ∑ b, t i j b*S.D u (p i) (p j) a (q b) := by
  let v s := ∑ i, ∑ j, ∑ b, t i j b • ∑ r, S.c (q b,r) (S.a (p j,r) (S.a (p i,s) u))
  obtain ⟨N, hN⟩ : ∃ N : V → ℝ, ∀ v, N v = S.B v v := ⟨_, fun _ => rfl⟩
  have N0 : N 0 = 0 := by simp [hN]
  have Nn v : N (-v) = N v := by simp [hN]
  let z r i j := ∑ b, t i j b • S.a (q b,r) u
  have c s : N (v s) ≤ ∑ b, ∑ r, N (∑ i, ∑ j, t i j b • S.a (p j,r) (S.a (p i,s) u))+∑ j, ∑ i, (w i j-1/2)*(N (z s i j-z s j i)+N (z (!s) i j)+N (z (!s) j i)) := by
    have := S.cubic u (fun x : P × Bool => (p x.1,x.2)) (fun x : Q × Bool => (q x.1,x.2)) (by rintro ⟨⟩ ⟨⟩; simp [hg, hp]) (by rintro ⟨⟩ ⟨⟩; simp [hg, hq]) (by simp [hg, ha]) (by intro i j; rw [hg, dl_comm]; /-> i : Q × Bool;  j : P × Bool  ⊢ dl (p j.1, j.2) (q i.1, i.2) = 0 -/ simp [ha])
      (fun i j b => dl i.2 s*dl j.2 b.2*t i.1 j.1 b.1) (fun i j => w i.1 j.1) (fun _ _ => wp _ _) (fun j => le_of_eq_of_le (by simp only [Fintype.sum_prod_type, Fintype.sum_bool]; scr) (ws j.1)) N hN
    --> this : N (∑ i, ∑ j, ∑ b, (dl i.2 s * dl j.2 b.2 * t i.1 j.1 b.1) • (S.c (q b.1, b.2)) ((S.a (p j.1, j.2)) ((S.a (p i.1, i.2)) u))) ≤ ∑ b, N (∑ i, ∑ j, (dl i.2 s * dl j.2 b.2 * t i.1 j.1 b.1) • (S.a (p j.1, j.2)) ((S.a (p i.1, i.2)) u)) + ∑ j, ∑ i, (w i.1 j.1 - 1 / 2) * N (∑ b, (dl i.2 s * dl j.2 b.2 * t i.1 j.1 b.1 - dl j.2 s * dl i.2 b.2 * t j.1 i.1 b.1) • (S.a (q b.1, b.2)) u)
    cases s <;> simp [v, z, Fintype.sum_prod_type, sub_smul, N0, Nn, mul_add, sum_add_distrib] at this ⊢ <;> linarith
  have s1 : ∑ i, ∑ j, ∑ b, t i j b*S.D u (p i) (p j) a (q b) = ∑ s, S.B (v s) (S.a (a,s) u) := by
    simp only [v, D, map_sum, map_smul, LinearMap.sum_apply, LinearMap.smul_apply, smul_eq_mul, S.ca]; /-> ⊢ ∑ i, ∑ j, ∑ b, t i j b * ∑ s, ∑ t, (S.B ((S.a (p j, t)) ((S.a (p i, s)) u))) ((S.a (q b, t)) ((S.a (a, s)) u)) = ∑ x, ∑ x_1, ∑ x_2, ∑ x_3, t x_1 x_2 x_3 * ∑ x_4, (S.B ((S.a (p x_2, x_4)) ((S.a (p x_1, x)) u))) ((S.a (q x_3, x_4)) ((S.a (a, x)) u)) -/ reord
  have s2 : d4 (fun i j k l => ∑ b, t i j b*t k l b) (S.DP u p) = ∑ s, ∑ b, ∑ r, N (∑ i, ∑ j, t i j b • S.a (p j,r) (S.a (p i,s) u)) := by
    simp only [hN, d4, DP, D, map_sum, map_smul, LinearMap.sum_apply, LinearMap.smul_apply, smul_eq_mul, Fintype.sum_bool]; distr; terms <;> reord
  have s3 : t2 (fun b c => ∑ i, ∑ j, t i j b*((w i j+w j i-1)*(2*t i j c-t j i c))) (S.gP u q q) = ∑ s, ∑ j, ∑ i, (w i j-1/2)*(N (z s i j-z s j i)+N (z (!s) i j)+N (z (!s) j i)) := by
    obtain ⟨W, hW⟩ : ∃ W : P → P → ℝ, ∀ i j, w i j+w j i-1 = W i j := ⟨_, fun _ _ => rfl⟩
    trans ∑ i, ∑ j, ∑ s, W i j*(2*S.B (z s i j) (z s i j)-S.B (z s i j) (z s j i))
    --> ⊢ … = ∑ i, ∑ j, ∑ s, W i j * (2 * (S.B (z s i j)) (z s i j) - (S.B (z s i j)) (z s j i))
    · simp only [hW, t2, z, gP, ga, map_sum, map_smul, LinearMap.sum_apply, LinearMap.smul_apply, smul_eq_mul]; distr; terms <;> reord
    --> ⊢ ∑ i, ∑ j, ∑ s, W i j * (2 * (S.B (z s i j)) (z s i j) - (S.B (z s i j)) (z s j i)) = …
    refine Eq.trans ?_ (pl3 _)
    --> ⊢ … = ∑ x, ∑ y, ∑ z_1, (w y x - 1 / 2) * (N (z z_1 y x - z z_1 x y) + N (z (!z_1) y x) + N (z (!z_1) x y))
    have sy (f g : P → P → ℝ) (h : ∀ i j, f i j+f j i = g i j+g j i) : ∑ i, ∑ j, f i j = ∑ i, ∑ j, g i j := by
      have : ∑ i, ∑ j, (f i j+f j i) = ∑ i, ∑ j, (g i j+g j i) := by simp only [h]
      simp only [sum_add_distrib] at this; /-> this : ∑ x, ∑ x_1, f x x_1 + ∑ x, ∑ x_1, f x_1 x = ∑ x, ∑ x_1, g x x_1 + ∑ x, ∑ x_1, g x_1 x -/ linarith [sum_comm (s := univ) (t := univ) (f := f), sum_comm (s := univ) (t := univ) (f := g)]
    refine sy _ _ fun i j => ?_
    --> i j : P
    --> ⊢ … + ∑ s, W j i * (2 * (S.B (z s j i)) (z s j i) - (S.B (z s j i)) (z s i j)) = ∑ z_1, (w j i - 1 / 2) * (N (z z_1 j i - z z_1 i j) + N (z (!z_1) j i) + N (z (!z_1) i j)) + ∑ z_1, (w i j - 1 / 2) * (N (z z_1 i j - z z_1 j i) + N (z (!z_1) i j) + N (z (!z_1) j i))
    simp [← hW, hN, fun s => S.sy (z s j i) (z s i j)]; ring
  rw [s1, s2, s3, ga]
  --> ⊢ -(∑ s, ∑ b, ∑ r, N (∑ i, ∑ j, t i j b • (S.a (p j, r)) ((S.a (p i, s)) u)) + ∑ s, ∑ j, ∑ i, (w i j - 1 / 2) * (N (z s i j - z s j i) + N (z (!s) i j) + N (z (!s) j i)) + e ^ 2 * ∑ s, (S.B ((S.a (a, s)) u)) ((S.a (a, s)) u)) ≤ 2 * e * ∑ s, (S.B (v s)) ((S.a (a, s)) u)
  have a1 := c true; have a2 := c false
  --> a1 : N (v true) ≤ ∑ b, ∑ r, N (∑ i, ∑ j, t i j b • (S.a (p j, r)) ((S.a (p i, true)) u)) + ∑ j, ∑ i, (w i j - 1 / 2) * (N (z true i j - z true j i) + N (z (!true) i j) + N (z (!true) j i))
  --> a2 : N (v false) ≤ ∑ b, ∑ r, N (∑ i, ∑ j, t i j b • (S.a (p j, r)) ((S.a (p i, false)) u)) + ∑ j, ∑ i, (w i j - 1 / 2) * (N (z false i j - z false j i) + N (z (!false) i j) + N (z (!false) j i))
  simp only [Fintype.sum_bool] at a1 a2 ⊢
  --> a1 : N (v true) ≤ ∑ x, (N (∑ i, ∑ j, t i j x • (S.a (p j, true)) ((S.a (p i, true)) u)) + N (∑ i, ∑ j, t i j x • (S.a (p j, false)) ((S.a (p i, true)) u))) + …
  --> a2 : N (v false) ≤ ∑ x, (N (∑ i, ∑ j, t i j x • (S.a (p j, true)) ((S.a (p i, false)) u)) + N (∑ i, ∑ j, t i j x • (S.a (p j, false)) ((S.a (p i, false)) u))) + …
  --> ⊢ (long)
  linarith [S.cs e (v true) (S.a (a,true) u), S.cs e (v false) (S.a (a,false) u), hN (v true), hN (v false)]
end
end CAR
end
lemma grid (e : ℕ → ℝ) {x : ℝ} (h : e 0 < x) : ∀ n, x ≤ e n → ∃ i < n, e i < x ∧ x ≤ e (i+1)
  | 0, k => absurd h k.not_gt
  | n+1, k => by
    rcases le_or_gt x (e n) with a | a
    · obtain ⟨i, b, c⟩ := grid e h n a; exact ⟨i, by omega, c⟩
    · exact ⟨n, by omega, a, k⟩
lemma exp4 {y : ℝ} (h : 0 ≤ y) : |exp (-y)-(1-y+y^2/2-y^3/6)| ≤ y^4 := by
  rcases le_total y 1 with a | a
  --> a : y ≤ 1
  · have := Real.exp_bound (x := -y) (by rwa [abs_neg, abs_of_nonneg h]) (n := 4) (by norm_num)
    --> this : |rexp (-y) - ∑ m ∈ range 4, (-y) ^ m / ↑m.factorial| ≤ |(-y)| ^ 4 * (↑(Nat.succ 4) / (↑(Nat.factorial 4) * ↑4))
    rw [abs_neg, abs_of_nonneg h] at this
    --> this : |rexp (-y) - ∑ m ∈ range 4, (-y) ^ m / ↑m.factorial| ≤ y ^ 4 * (↑(Nat.succ 4) / (↑(Nat.factorial 4) * ↑4))
    rw [abs_le] at this ⊢; norm_num [sum_range_succ, Nat.factorial] at this
    --> this : 1 + -y + y ^ 2 / 2 + (-y) ^ 3 / 6 ≤ rexp (-y) + y ^ 4 * (5 / 96) ∧ rexp (-y) ≤ y ^ 4 * (5 / 96) + (1 + -y + y ^ 2 / 2 + (-y) ^ 3 / 6)
    --> ⊢ -y ^ 4 ≤ rexp (-y) - (1 - y + y ^ 2 / 2 - y ^ 3 / 6) ∧ rexp (-y) - (1 - y + y ^ 2 / 2 - y ^ 3 / 6) ≤ y ^ 4
    constructor <;> linarith [this.1, this.2, pow_nonneg h 4]
  --> a : 1 ≤ y
  · have b : exp (-y) ≤ 1 := by simpa
    have c k : y^k ≤ y^(k+1) := pow_le_pow_right₀ a (by omega)
    have c1 : y^1 ≤ y^2 := c 1; have c2 : y^2 ≤ y^3 := c 2; have c3 : y^3 ≤ y^4 := c 3
    rw [abs_le]; /-> ⊢ -y ^ 4 ≤ rexp (-y) - (1 - y + y ^ 2 / 2 - y ^ 3 / 6) ∧ rexp (-y) - (1 - y + y ^ 2 / 2 - y ^ 3 / 6) ≤ y ^ 4 -/ constructor <;> linarith [ exp_pos (-y)]
def Enc (m : ℕ → ℝ → ℝ) : Prop := ∀ s d, 0 ≤ d → |m 0 (s+d)-(m 0 s-m 1 s*d+m 2 s*d^2/2-m 3 s*d^3/6)| ≤ m 4 s*d^4 ∧ |m 0 (s+d)-m 5 s| ≤ m 6 s
lemma mo0 (c e s) : mo 0 c e s = c*exp (-(e*s)) := by simp [mo, tm]
lemma Enc.mo (c) {e} (h : 0 ≤ e) : Enc fun k s => mo k c e s := by
  intro s d hd; constructor
  --> s d : ℝ;  hd : 0 ≤ d
  --> ⊢ |(fun k s => Numerics.mo k c e s) 0 (s + d) - ((fun k s => Numerics.mo k c e s) 0 s - (fun k s => Numerics.mo k c e s) 1 s * d + (fun k s => Numerics.mo k c e s) 2 s * d ^ 2 / 2 - (fun k s => Numerics.mo k c e s) 3 s * d ^ 3 / 6)| ≤ (fun k s => Numerics.mo k c e s) 4 s * d ^ 4
  · have := mul_le_mul_of_nonneg_left (exp4 (mul_nonneg h hd)) (abs_nonneg (c*exp (-(e*s))))
    --> this : |c * rexp (-(e * s))| * |rexp (-(e * d)) - (1 - e * d + (e * d) ^ 2 / 2 - (e * d) ^ 3 / 6)| ≤ |c * rexp (-(e * s))| * (e * d) ^ 4
    rw [← abs_mul] at this
    --> this : |c * rexp (-(e * s)) * (rexp (-(e * d)) - …)| ≤ |c * rexp (-(e * s))| * (e * d) ^ 4
    refine le_of_eq_of_le (congrArg abs ?_) (this.trans_eq ?_) <;> simp [Numerics.mo, tm, mul_add, exp_add] <;> ring
  --> s d : ℝ;  hd : 0 ≤ d
  --> ⊢ |(fun k s => Numerics.mo k c e s) 0 (s + d) - (fun k s => Numerics.mo k c e s) 5 s| ≤ (fun k s => Numerics.mo k c e s) 6 s
  · by_cases z : e = 0 <;> simp [Numerics.mo, tm, z]
    --> z : ¬e = 0  ⊢ |c| * rexp (-(e * (s + d))) ≤ |c| * rexp (-(e * s))
    gcongr; /-> ⊢ s ≤ s + d -/ linarith
lemma Enc.zero : Enc fun _ _ => 0 := by intro s d _; /-> s d : ℝ;  a✝ : 0 ≤ d  ⊢ |(fun x x_1 => 0) 0 (s + d) - ((fun x x_1 => 0) 0 s - (fun x x_1 => 0) 1 s * d + (fun x x_1 => 0) 2 s * d ^ 2 / 2 - (fun x x_1 => 0) 3 s * d ^ 3 / 6)| ≤ (fun x x_1 => 0) 4 s * d ^ 4 ∧ |(fun x x_1 => 0) 0 (s + d) - (fun x x_1 => 0) 5 s| ≤ (fun x x_1 => 0) 6 s -/ simp
lemma Enc.add {m n} (h : Enc m) (g : Enc n) : Enc fun k s => m k s+n k s := by
  intro s d hd; have a := h s d hd; have b := g s d hd
  --> s d : ℝ;  hd : 0 ≤ d
  --> a : |m 0 (s + d) - (m 0 s - m 1 s * d + m 2 s * d ^ 2 / 2 - m 3 s * d ^ 3 / 6)| ≤ m 4 s * d ^ 4 ∧ |m 0 (s + d) - m 5 s| ≤ m 6 s
  --> b : |n 0 (s + d) - (n 0 s - n 1 s * d + n 2 s * d ^ 2 / 2 - n 3 s * d ^ 3 / 6)| ≤ n 4 s * d ^ 4 ∧ |n 0 (s + d) - n 5 s| ≤ n 6 s
  --> ⊢ |(fun k s => m k s + n k s) 0 (s + d) - ((fun k s => m k s + n k s) 0 s - (fun k s => m k s + n k s) 1 s * d + (fun k s => m k s + n k s) 2 s * d ^ 2 / 2 - (fun k s => m k s + n k s) 3 s * d ^ 3 / 6)| ≤ (fun k s => m k s + n k s) 4 s * d ^ 4 ∧ |(fun k s => m k s + n k s) 0 (s + d) - (fun k s => m k s + n k s) 5 s| ≤ (fun k s => m k s + n k s) 6 s
  simp only [abs_le] at *; obtain ⟨⟨_,_⟩,_,_⟩ := a; obtain ⟨⟨_,_⟩,_,_⟩ := b
  --> left✝³ : -(m 4 s * d ^ 4) ≤ m 0 (s + d) - (m 0 s - m 1 s * d + m 2 s * d ^ 2 / 2 - m 3 s * d ^ 3 / 6)
  --> right✝³ : m 0 (s + d) - (m 0 s - m 1 s * d + m 2 s * d ^ 2 / 2 - m 3 s * d ^ 3 / 6) ≤ m 4 s * d ^ 4
  --> left✝² : -m 6 s ≤ m 0 (s + d) - m 5 s;  right✝² : m 0 (s + d) - m 5 s ≤ m 6 s
  --> left✝¹ : -(n 4 s * d ^ 4) ≤ n 0 (s + d) - (n 0 s - n 1 s * d + n 2 s * d ^ 2 / 2 - n 3 s * d ^ 3 / 6)
  --> right✝¹ : n 0 (s + d) - (n 0 s - n 1 s * d + n 2 s * d ^ 2 / 2 - n 3 s * d ^ 3 / 6) ≤ n 4 s * d ^ 4
  --> left✝ : -n 6 s ≤ n 0 (s + d) - n 5 s;  right✝ : n 0 (s + d) - n 5 s ≤ n 6 s  ⊢ (long)
  refine ⟨⟨?_,?_⟩,?_,?_⟩ <;> linarith
lemma Enc.sum {n} {m : ℕ → ℕ → ℝ → ℝ} (h : ∀ i < n, Enc (m i)) : Enc fun k s => ∑ i ∈ range n, m i k s := by
  induction n with
  --> h : ∀ i < 0, Enc (m i)  ⊢ Enc fun k s => ∑ i ∈ range 0, m i k s
  | zero => simpa using Enc.zero
  --> ih : (∀ i < n, Enc (m i)) → Enc fun k s => ∑ i ∈ range n, m i k s;  h : ∀ i < n + 1, Enc (m i)
  --> ⊢ Enc fun k s => ∑ i ∈ range (n + 1), m i k s
  | succ n ih => simp only [sum_range_succ]; /-> ⊢ Enc fun k s => ∑ i ∈ range n, m i k s + m n k s -/ exact (ih fun i hi => h i (by omega)).add (h n (by omega))
lemma Enc.ite {m} (p : Prop) [Decidable p] (h : Enc m) : Enc fun k s => if p then m k s else 0 := by
  by_cases a : p <;> simp only [a, if_true, if_false]; /-> a : p  ⊢ Enc fun k s => m k s -/ exacts [h, .zero]
lemma Enc.lin {m i s} (h : Enc m) (a : sg i ≤ s) (b : s ≤ sg (i+1)) : |m 0 s-(m 0 (sg i)-m 1 (sg i)*(s-sg i))| ≤ er i (m 2 (sg i)) (m 3 (sg i)) (m 4 (sg i)) := by
  have d := sub_nonneg.2 a
  --> d : 0 ≤ s - sg i
  have k := (h (sg i) _ d).1
  --> k : |m 0 (sg i + (s - sg i)) - (m 0 (sg i) - m 1 (sg i) * (s - sg i) + m 2 (sg i) * (s - sg i) ^ 2 / 2 - m 3 (sg i) * (s - sg i) ^ 3 / 6)| ≤ m 4 (sg i) * (s - sg i) ^ 4
  have p : 0 ≤ m 4 (sg i) := by simpa using (abs_nonneg _).trans (h (sg i) 1 zero_le_one).1
  trans |m 2 (sg i)| *(s-sg i)^2/2+|m 3 (sg i)| *(s-sg i)^3/6+m 4 (sg i)*(s-sg i)^4
  --> ⊢ … ≤ |m 2 (sg i)| * (s - sg i) ^ 2 / 2 + |m 3 (sg i)| * (s - sg i) ^ 3 / 6 + m 4 (sg i) * (s - sg i) ^ 4
  · have c k := abs_le.1 (show |m k (sg i)*(s-sg i)^k| ≤ |m k (sg i)| *(s-sg i)^k by rw [abs_mul, abs_pow, abs_of_nonneg d])
    --> c : ∀ (k : ℕ), -(|m k (sg i)| * (s - sg i) ^ k) ≤ m k (sg i) * (s - sg i) ^ k ∧ m k (sg i) * (s - sg i) ^ k ≤ |m k (sg i)| * (s - sg i) ^ k
    rw [add_sub_cancel] at k; rw [abs_le] at k ⊢
    --> k : -(m 4 (sg i) * (s - sg i) ^ 4) ≤ m 0 s - … ∧ m 0 s - (m 0 (sg i) - m 1 (sg i) * (s - sg i) + m 2 (sg i) * (s - sg i) ^ 2 / 2 - m 3 (sg i) * (s - sg i) ^ 3 / 6) ≤ m 4 (sg i) * (s - sg i) ^ 4
    --> ⊢ -(… + m 4 (sg i) * (s - sg i) ^ 4) ≤ m 0 s - (m 0 (sg i) - m 1 (sg i) * (s - sg i)) ∧ m 0 s - (m 0 (sg i) - m 1 (sg i) * (s - sg i)) ≤ |m 2 (sg i)| * (s - sg i) ^ 2 / 2 + |m 3 (sg i)| * (s - sg i) ^ 3 / 6 + m 4 (sg i) * (s - sg i) ^ 4
    constructor <;> linarith [k.1, k.2, (c 2).1, (c 2).2, (c 3).1, (c 3).2]
  --> ⊢ |m 2 (sg i)| * (s - sg i) ^ 2 / 2 + |m 3 (sg i)| * (s - sg i) ^ 3 / 6 + m 4 (sg i) * (s - sg i) ^ 4 ≤ …
  · unfold er; /-> ⊢ … ≤ |m 2 (sg i)| * (sg (i + 1) - sg i) ^ 2 / 2 + |m 3 (sg i)| * (sg (i + 1) - sg i) ^ 3 / 6 + m 4 (sg i) * (sg (i + 1) - sg i) ^ 4 -/ gcongr
lemma Enc.tail {m s t} (h : Enc m) (a : t ≤ s) : m 5 t-m 6 t ≤ m 0 s ∧ m 0 s ≤ m 5 t+m 6 t := by
  have := (h t _ (sub_nonneg.2 a)).2; rw [add_sub_cancel, abs_le] at this; /-> this : -m 6 t ≤ m 0 s - m 5 t ∧ m 0 s - m 5 t ≤ m 6 t -/ constructor <;> linarith [this.1, this.2]
lemma invlo_le {i r} (p : 0 < r) (b : r ≤ rg (i+1)) : invlo i (r^2) ≤ 1/r := by
  have q := p.trans_le b
  --> q : 0 < rg (i + 1)
  have : 0 ≤ (rg (i+1)-r)^2*(r+2*rg (i+1)) := by positivity
  unfold invlo sg; field_simp; /-> ⊢ r * (rg (i + 1) ^ 2 * 2 + (rg (i + 1) ^ 2 - r ^ 2)) ≤ rg (i + 1) ^ 3 * 2 -/ linarith
lemma lerp {a b s : ℝ} (h : a ≤ s) (k : s ≤ b) : ∃ t : ℝ, 0 ≤ t ∧ 0 ≤ 1-t ∧ s = t*a+(1-t)*b := by
  obtain ⟨t, u, p, q, e, f⟩ := Icc_subset_segment (𝕜 := ℝ) ⟨h, k⟩
  obtain rfl : u = 1-t := by linarith
  exact ⟨t, p, q, f.symm⟩
def dA (A : ℕ) (x : Space) : ℝ := d2 (Rx A) (Ry A) (Rz A) x
abbrev gA (a : ℝ) (A : ℕ) := gs a (Rx A) (Ry A) (Rz A)
def RA (A : ℕ) : Space := !₂[Rx A, Ry A, Rz A]
lemma norm_r2 (x y : Space) : ‖x-y‖ = √(r2 y x) := by rw [EuclideanSpace.norm_eq]; /-> ⊢ √(∑ i, ‖(x - y).ofLp i‖ ^ 2) = √(r2 y x) -/ simp [r2, d2, dd, Fin.sum_univ_three, pow_two]
lemma norm_dA (A x) : ‖x-RA A‖ = √(dA A x) := norm_r2 _ _
def chi (l a : ℕ) (z : Space) : ℝ := ∑ t ∈ range (hn l a), hc l a t*gA (he l a t) (hA l a) z
def sf (l a : ℕ) (z : Space) : ℝ := ∑ r ∈ range (sn l a), sc l a r*gA (se l a r) (sA l a r) z
def Uf (x : Space) : ℝ := ∑ t ∈ range nU, Uc t*gs (Ua t) (Ux t) (Uy t) (Uz t) x
def cvg (n : ℕ) (c e : ℕ → ℝ) (A : ℕ → ℕ) (b : ℝ) (x : Space) : ℝ := ∑ t ∈ range n, c t*ov (e t) b (dA (A t) x)
lemma cvg_hi {n} (c : ℕ → ℝ) {e : ℕ → ℝ} (A : ℕ → ℕ) {b} (h : ∀ t < n, 0 ≤ e t) (p : 0 < b) (x : Space) :
    HI (fun z => (∑ t ∈ range n, c t*gA (e t) (A t) z)*gs b (x 0) (x 1) (x 2) z) (cvg n c e A b x) := by
  simp only [sum_mul, mul_assoc]
  --> ⊢ HI (fun z => ∑ x_1 ∈ range n, c x_1 * (gA (e x_1) (A x_1) z * …)) (cvg n c e A b x)
  refine .sum _ fun t ht => .cmul ?_ _
  --> t : ℕ;  ht : t ∈ range n
  --> ⊢ HI (fun z => gA (e t) (A t) z * gs b (x.ofLp 0) (x.ofLp 1) (x.ofLp 2) z) (ov (e t) b (dA (A t) x))
  rw [dA, d2, dd_comm]; /-> ⊢ HI … (ov (e t) b (dd (Rx (A t) - x.ofLp 0) (Ry (A t) - x.ofLp 1) (Rz (A t) - x.ofLp 2))) -/ exact ov_hi (by linarith [h t (mr ht)]) _ _ _ _ _ _
def Vl (l : ℕ) (x : Space) : ℝ := nu l*cvg (sn l 3) (sc l 3) (se l 3) (sA l 3) (2*lb l) x+(-nu l/2)*∑ a ∈ range 3, cvg (hn l a) (hc l a) (he l a) (fun _ => hA l a) (4*lb l) x
def prs {N : ℕ} (f : Fin N → Fin N → ℝ) : ℝ := ∑ i, ∑ j ∈ Iio i, f i j
lemma prs_two {N} (f : Fin N → Fin N → ℝ) (h : ∀ i j, f i j = f j i) : 2*prs f = ∑ i, ∑ j, f i j-∑ i, f i i := by
  have a : prs f = ∑ i, ∑ j, if j < i then f i j else 0 := by simp [prs, ← sum_filter, filter_gt_eq_Iio]
  have b : ∑ i, f i i = ∑ i, ∑ j, if i = j then f i j else 0 := by simp
  rw [two_mul, a, b]; nth_rw 1 [sum_comm]; simp only [← sum_add_distrib, ← sum_sub_distrib]
  --> ⊢ ∑ x, ∑ x_1, ((if x < x_1 then f x_1 x else 0) + if x_1 < x then f x x_1 else 0) = ∑ x, ∑ x_1, (f x x_1 - if x = x_1 then f x x_1 else 0)
  refine sum_congr rfl fun i _ => sum_congr rfl fun j _ => ?_
  --> i : Fin N;  x✝¹ : i ∈ univ;  j : Fin N;  x✝ : j ∈ univ
  --> ⊢ ((if i < j then f j i else 0) + if j < i then f i j else 0) = f i j - if i = j then f i j else 0
  rw [h j i]; /-> ⊢ ((if i < j then f i j else 0) + if j < i then f i j else 0) = f i j - if i = j then f i j else 0 -/ split_ifs <;> first | omega | ring
lemma prs_const (c : ℝ) : prs (fun _ _ : Fin 28 => c) = 378*c := by
  have := prs_two (fun _ _ : Fin 28 => c) fun _ _ => rfl
  --> this : (2 * prs fun x x_1 => c) = ∑ i, ∑ j, c - ∑ i, c
  simp at this; /-> this : (2 * prs fun x x_1 => c) = 28 * (28 * c) - 28 * c -/ linarith
lemma prs_add {N} (f g : Fin N → Fin N → ℝ) : prs (fun i j => f i j+g i j) = prs f+prs g := by simp only [prs, sum_add_distrib]
namespace Facts
variable (h : Facts)
include h
lemma rcase {r} (p : 0 ≤ r) : (∃ i < nr, rg i ≤ r ∧ r ≤ rg (i+1) ∧ sg i ≤ r^2 ∧ r^2 ≤ sg (i+1)) ∨ rg nr ≤ r ∧ sg nr ≤ r^2 := by
  obtain ⟨z, m, q⟩ := h.f7
  --> z : rg 0 = 0;  m : ∀ i < nr, 0 ≤ rg i ∧ rg i < rg (i + 1);  q : 0 < rg nr
  rcases le_total r (rg nr) with a | a
  --> a : r ≤ rg nr
  · obtain ⟨i, b, c, d⟩ : ∃ i < nr, rg i ≤ r ∧ r ≤ rg (i+1) := by
      rcases p.eq_or_lt with rfl | p
      --> p : 0 ≤ 0;  a : 0 ≤ rg nr  ⊢ ∃ i < nr, rg i ≤ 0 ∧ 0 ≤ rg (i + 1)
      · have : 0 < nr := Nat.pos_of_ne_zero fun e => by rw [e] at q; /-> q : 0 < rg 0;  e : nr = 0  ⊢ False -/ linarith
        exact ⟨0, this, z.le, z ▸ (m 0 this).2.le⟩
      --> p : 0 < r
      · obtain ⟨i, b, c, d⟩ := grid rg (z.trans_lt p) _ a; /-> i : ℕ;  b : i < nr;  c : rg i < r;  d : r ≤ rg (i + 1) -/ exact ⟨i, b, c.le, d⟩
    exact .inl ⟨i, b, c, d, pow_le_pow_left₀ (m i b).1 c 2, pow_le_pow_left₀ p d 2⟩
  --> a : rg nr ≤ r
  · exact .inr ⟨a, pow_le_pow_left₀ q.le a 2⟩
lemma hep {l a} (hl : l < nl) (ha : a < 4) : ∀ t < hn l a, 0 ≤ he l a t := (h.f4 l hl a ha).1
lemma sep {l a} (hl : l < nl) (ha : a < 4) : ∀ t < sn l a, 0 < se l a t := (h.f4 l hl a ha).2
lemma radU {A r} (hA : A < 7) (p : 0 < r) : U0 A ≤ mU A 0 (r^2)+(theta A/(8*r^2)-Zc A/r) := by
  have E : Enc (mU A) := by
    refine .add (.sum fun l hl => ?_) (.sum fun t ht => .ite _ (.mo _ (h.f6.2.1 t ht).1.le))
    --> l : ℕ;  hl : l < nl
    --> ⊢ Enc fun k s => (∑ r ∈ range (sn l 3), if sA l 3 r = A then mo k (Vcf l r) (Vex l r) s else 0) + ∑ a ∈ range 3, ∑ t ∈ range (hn l a), if Numerics.hA l a = A then mo k (Hcf l a t) (Hex l a t) s else 0
    have := (h.f3 l hl).2.1
    --> this : 0 < lb l
    refine .add (.sum fun t ht => .ite _ (.mo _ ?_)) (.sum fun a ha => .sum fun t ht => .ite _ (.mo _ ?_))
    --> t : ℕ;  ht : t < sn l 3  ⊢ 0 ≤ Vex l t
    · have := h.sep hl (by omega : 3 < 4) t ht; unfold Vex; /-> this : 0 < se l 3 t  ⊢ 0 ≤ se l 3 t * (2 * lb l) / (se l 3 t + 2 * lb l) -/ positivity
    --> a : ℕ;  ha : a < 3;  t : ℕ;  ht : t < hn l a  ⊢ 0 ≤ Hex l a t
    · have := h.hep hl (by omega) t ht; unfold Hex; /-> this : 0 ≤ he l a t  ⊢ 0 ≤ he l a t * (4 * lb l) / (he l a t + 4 * lb l) -/ positivity
  have th := h.f6.2.2.1 A hA
  --> th : 0 ≤ theta A
  rcases h.rcase p.le with ⟨i, hi, a, b, c, d⟩ | ⟨a, b⟩
  --> i : ℕ;  hi : i < nr;  a : rg i ≤ r;  b : r ≤ rg (i + 1);  c : sg i ≤ r ^ 2;  d : r ^ 2 ≤ sg (i + 1)
  · obtain ⟨q, f⟩ := h.f8 A hA i hi
    --> q : 0 ≤ qq A i ∨ 0 < rg i
    --> f : U0 A ≤ mU A 0 (sg i) - er i (mU A 2 (sg i)) (mU A 3 (sg i)) (mU A 4 (sg i)) + min (nlo A i (sg i)) (nlo A i (sg (i + 1)) - mU A 1 (sg i) * (sg (i + 1) - sg i))
    have p1 := p.trans_le b
    --> p1 : 0 < rg (i + 1)
    have n1 : nlo A i (r^2) ≤ qq A i*(1/r)-theta A/(8*sg (i+1)) := by
      refine sub_le_sub_right ?_ _; split_ifs with s
      --> s : 0 ≤ qq A i  ⊢ qq A i * invlo i (r ^ 2) ≤ qq A i * (1 / r)
      · exact mul_le_mul_of_nonneg_left (invlo_le p b) s
      --> s : ¬0 ≤ qq A i  ⊢ qq A i * invhi i (r ^ 2) ≤ qq A i * (1 / r)
      · have p0 := q.resolve_left s
        --> p0 : 0 < rg i
        refine mul_le_mul_of_nonpos_left ?_ (not_le.1 s).le
        --> ⊢ 1 / r ≤ invhi i (r ^ 2)
        have := mul_nonneg (mul_nonneg (sub_nonneg.2 a) (sub_nonneg.2 b)) (by positivity : 0 ≤ r+rg i+rg (i+1))
        --> this : 0 ≤ (r - rg i) * (rg (i + 1) - r) * (r + rg i + rg (i + 1))
        unfold invhi sg; field_simp; /-> ⊢ rg i * rg (i + 1) * (rg i + rg (i + 1)) ≤ r * (rg (i + 1) * (rg i + rg (i + 1)) - (r ^ 2 - rg i ^ 2)) -/ linarith
    have n2 : qq A i*(1/r)-theta A/(8*sg (i+1)) = theta A/(8*r^2)-Zc A/r-theta A/8*(1/r-1/rg (i+1))^2 := by unfold qq sg; /-> ⊢ (theta A / (4 * rg (i + 1)) - Zc A) * (1 / r) - theta A / (8 * rg (i + 1) ^ 2) = … -/ ring
    have n3 : 0 ≤ theta A/8*(1/r-1/rg (i+1))^2 := by positivity
    obtain ⟨t, t0, t1, e⟩ := lerp c d
    --> t : ℝ;  t0 : 0 ≤ t;  t1 : 0 ≤ 1 - t;  e : r ^ 2 = t * sg i + (1 - t) * sg (i + 1)
    have n4 := Convex.min_le_combo (nlo A i (sg i)) (nlo A i (sg (i+1))-mU A 1 (sg i)*(sg (i+1)-sg i)) t0 t1 (by ring)
    --> n4 : min (nlo A i (sg i)) (nlo A i (sg (i + 1)) - mU A 1 (sg i) * (sg (i + 1) - sg i)) ≤ t • nlo A i (sg i) + (1 - t) • (nlo A i (sg (i + 1)) - mU A 1 (sg i) * (sg (i + 1) - sg i))
    have n5 : nlo A i (r^2)-mU A 1 (sg i)*(r^2-sg i) = t • nlo A i (sg i)+(1-t) • (nlo A i (sg (i+1))-mU A 1 (sg i)*(sg (i+1)-sg i)) := by
      rw [e]; simp only [nlo, invlo, invhi, smul_eq_mul]; split_ifs <;> ring
    rw [← n5] at n4
    --> n4 : … ≤ nlo A i (r ^ 2) - mU A 1 (sg i) * (r ^ 2 - sg i)
    linarith [(abs_le.1 (E.lin c d)).1]
  --> a : rg nr ≤ r;  b : sg nr ≤ r ^ 2
  · have : Zc A/r ≤ Zc A/rg nr := div_le_div_of_nonneg_left (Nat.cast_nonneg _) h.f7.2.2 a
    have : 0 ≤ theta A/(8*r^2) := by positivity
    linarith [h.f9 A hA, (E.tail b).1]
lemma radK {r} (p : 0 ≤ r) : 0 < mK 0 (r^2) ∧ (0 < r → mW 0 (r^2)+wconst+1/mK 0 (r^2) ≤ 1/r) := by
  have K : Enc mK := .sum fun t ht => .mo _ (h.f6.1 t ht)
  have W : Enc mW := .sum fun t ht => .mo _ (h.f3 t ht).2.1.le
  rcases h.rcase p with ⟨i, hi, a, b, c, d⟩ | ⟨a, b⟩
  --> i : ℕ;  hi : i < nr;  a : rg i ≤ r;  b : r ≤ rg (i + 1);  c : sg i ≤ r ^ 2;  d : r ^ 2 ≤ sg (i + 1)
  · obtain ⟨k0, f0⟩ := h.f10 i hi 0 (by omega); obtain ⟨k1, f1⟩ := h.f10 i hi 1 (by omega)
    --> k0 : 0 < klo i (sg (i + 0));  f0 : whi i (sg (i + 0)) + 1 / klo i (sg (i + 0)) ≤ invlo i (sg (i + 0))
    --> k1 : 0 < klo i (sg (i + 1));  f1 : whi i (sg (i + 1)) + 1 / klo i (sg (i + 1)) ≤ invlo i (sg (i + 1))
    rw [add_zero] at k0 f0
    --> k0 : 0 < klo i (sg i);  f0 : whi i (sg i) + 1 / klo i (sg i) ≤ invlo i (sg i)
    obtain ⟨t, t0, t1, e⟩ := lerp c d
    --> t : ℝ;  t0 : 0 ≤ t;  t1 : 0 ≤ 1 - t;  e : r ^ 2 = t * sg i + (1 - t) * sg (i + 1)
    have ek : klo i (r^2) = t • klo i (sg i)+(1-t) • klo i (sg (i+1)) := by rw [e]; simp only [klo, smul_eq_mul]; /-> ⊢ mK 0 (sg i) - mK 1 (sg i) * (t * sg i + (1 - t) * sg (i + 1) - sg i) - er i (mK 2 (sg i)) (mK 3 (sg i)) (mK 4 (sg i)) = t * (mK 0 (sg i) - mK 1 (sg i) * (sg i - sg i) - er i (mK 2 (sg i)) (mK 3 (sg i)) (mK 4 (sg i))) + (1 - t) * (mK 0 (sg i) - mK 1 (sg i) * (sg (i + 1) - sg i) - er i (mK 2 (sg i)) (mK 3 (sg i)) (mK 4 (sg i))) -/ ring
    have kp : 0 < klo i (r^2) := ek ▸ convex_Ioi (0:ℝ) k0 k1 t0 t1 (by ring)
    have kl : klo i (r^2) ≤ mK 0 (r^2) := by unfold klo; /-> ⊢ mK 0 (sg i) - mK 1 (sg i) * (r ^ 2 - sg i) - er i (mK 2 (sg i)) (mK 3 (sg i)) (mK 4 (sg i)) ≤ mK 0 (r ^ 2) -/ linarith [(abs_le.1 (K.lin c d)).1]
    refine ⟨kp.trans_le kl, fun p => le_trans ?_ (invlo_le p b)⟩
    --> p : 0 < r  ⊢ mW 0 (r ^ 2) + wconst + 1 / mK 0 (r ^ 2) ≤ invlo i (r ^ 2)
    have cv := (convexOn_zpow (𝕜 := ℝ) (-1)).2 k0 k1 t0 t1 (by ring)
    --> cv : (fun x => x ^ (-1)) (t • klo i (sg i) + (1 - t) • klo i (sg (i + 1))) ≤ t • (fun x => x ^ (-1)) (klo i (sg i)) + (1 - t) • (fun x => x ^ (-1)) (klo i (sg (i + 1)))
    rw [← ek] at cv; simp only [zpow_neg_one, smul_eq_mul, ← one_div] at cv
    --> cv : 1 / klo i (r ^ 2) ≤ t * (1 / klo i (sg i)) + (1 - t) * (1 / klo i (sg (i + 1)))
    have wl : mW 0 (r^2)+wconst ≤ whi i (r^2) := by unfold whi; /-> ⊢ mW 0 (r ^ 2) + wconst ≤ mW 0 (sg i) - mW 1 (sg i) * (r ^ 2 - sg i) + er i (mW 2 (sg i)) (mW 3 (sg i)) (mW 4 (sg i)) + wconst -/ linarith [(abs_le.1 (W.lin c d)).2]
    have : invlo i (r^2)-whi i (r^2) = t*(invlo i (sg i)-whi i (sg i))+(1-t)*(invlo i (sg (i+1))-whi i (sg (i+1))) := by rw [e]; unfold invlo whi; ring
    linarith [one_div_le_one_div_of_le kp kl, mul_le_mul_of_nonneg_left f0 t0, mul_le_mul_of_nonneg_left f1 t1]
  --> a : rg nr ≤ r;  b : sg nr ≤ r ^ 2
  · refine ⟨h.f11.1.trans_le (K.tail b).1, fun p => ?_⟩
    --> p : 0 < r  ⊢ mW 0 (r ^ 2) + wconst + 1 / mK 0 (r ^ 2) ≤ 1 / r
    linarith [one_div_le_one_div_of_le h.f11.1 (K.tail b).1, h.f11.2, (W.tail b).2, one_div_pos.2 p]
lemma radH {l a r} (hl : l < nl) (ha : a < 3) (p : 0 ≤ r) : 0 ≤ mH l a 0 (r^2) ∧ mH l a 0 (r^2) ≤ lout l+lamp l*ramp ((rho l a-r)/ldl l) := by
  have E : Enc (mH l a) := .sum fun t ht => .mo _ (h.hep hl (by omega) t ht)
  obtain ⟨-, -, -, dp, ap, -⟩ := h.f3 l hl
  --> dp : 0 < ldl l;  ap : 0 ≤ lamp l
  rcases h.rcase p with ⟨i, hi, _, b, c, d⟩ | ⟨_, b⟩
  --> i : ℕ;  hi : i < nr;  left✝ : rg i ≤ r;  b : r ≤ rg (i + 1);  c : sg i ≤ r ^ 2
  --> d : r ^ 2 ≤ sg (i + 1)
  · obtain ⟨f, g⟩ := le_min_iff.1 ((h.f12 l hl a ha).1 i hi)
    --> f : her l a i ≤ mH l a 0 (sg i)
    --> g : her l a i ≤ lout l + lamp l * ramp ((rho l a - rg (i + 1)) / ldl l) - mH l a 0 (sg i)
    obtain ⟨_, _⟩ := abs_le.1 (E.lin c d)
    --> left✝ : -er i (mH l a 2 (sg i)) (mH l a 3 (sg i)) (mH l a 4 (sg i)) ≤ mH l a 0 (r ^ 2) - (mH l a 0 (sg i) - mH l a 1 (sg i) * (r ^ 2 - sg i))
    --> right✝ : mH l a 0 (r ^ 2) - (mH l a 0 (sg i) - mH l a 1 (sg i) * (r ^ 2 - sg i)) ≤ er i (mH l a 2 (sg i)) (mH l a 3 (sg i)) (mH l a 4 (sg i))
    obtain ⟨_, _⟩ := abs_le.1 (show |mH l a 1 (sg i)*(r^2-sg i)| ≤ |mH l a 1 (sg i)| *(sg (i+1)-sg i) by rw [abs_mul, abs_of_nonneg (sub_nonneg.2 c)]; /-> ⊢ |mH l a 1 (sg i)| * (r ^ 2 - sg i) ≤ |mH l a 1 (sg i)| * (sg (i + 1) - sg i) -/ gcongr)
    --> left✝ : -(|mH l a 1 (sg i)| * (sg (i + 1) - sg i)) ≤ mH l a 1 (sg i) * (r ^ 2 - sg i)
    --> right✝ : mH l a 1 (sg i) * (r ^ 2 - sg i) ≤ |mH l a 1 (sg i)| * (sg (i + 1) - sg i)
    have : lamp l*ramp ((rho l a-rg (i+1))/ldl l) ≤ lamp l*ramp ((rho l a-r)/ldl l) := by unfold ramp; /-> ⊢ lamp l * min 1 (max 0 (1 / 2 + (rho l a - rg (i + 1)) / ldl l)) ≤ lamp l * min 1 (max 0 (1 / 2 + (rho l a - r) / ldl l)) -/ gcongr
    unfold her at f g; /-> f : |mH l a 1 (sg i)| * (sg (i + 1) - sg i) + er i (mH l a 2 (sg i)) (mH l a 3 (sg i)) (mH l a 4 (sg i)) ≤ mH l a 0 (sg i);  g : |mH l a 1 (sg i)| * (sg (i + 1) - sg i) + er i (mH l a 2 (sg i)) (mH l a 3 (sg i)) (mH l a 4 (sg i)) ≤ … -/ constructor <;> linarith
  --> left✝ : rg nr ≤ r;  b : sg nr ≤ r ^ 2
  · obtain ⟨f, g⟩ := le_min_iff.1 (h.f12 l hl a ha).2
    --> f : mH l a 6 (sg nr) ≤ mH l a 5 (sg nr);  g : mH l a 6 (sg nr) ≤ lout l - mH l a 5 (sg nr)
    obtain ⟨_, _⟩ := E.tail b
    --> left✝ : mH l a 5 (sg nr) - mH l a 6 (sg nr) ≤ mH l a 0 (r ^ 2)
    --> right✝ : mH l a 0 (r ^ 2) ≤ mH l a 5 (sg nr) + mH l a 6 (sg nr)
    have : 0 ≤ lamp l*ramp ((rho l a-r)/ldl l) := by unfold ramp; /-> ⊢ 0 ≤ lamp l * min 1 (max 0 (1 / 2 + (rho l a - r) / ldl l)) -/ positivity
    constructor <;> linarith
lemma chi_ok {l} (hl : l < nl) (z) : (∀ a < 3, 0 ≤ chi l a z) ∧ chi l 0 z+chi l 1 z+chi l 2 z+leps l ≤ 1 := by
  have k a (ha : a < 3) : 0 ≤ chi l a z ∧ chi l a z ≤ lout l+lamp l*ramp ((rho l a-‖z-RA (hA l a)‖)/ldl l) := by
    have := h.radH hl ha (sqrt_nonneg (dA (hA l a) z))
    --> this : 0 ≤ mH l a 0 (√(dA (hA l a) z) ^ 2) ∧ mH l a 0 (√(dA (hA l a) z) ^ 2) ≤ lout l + lamp l * ramp ((rho l a - √(dA (hA l a) z)) / ldl l)
    rw [sq_sqrt (show 0 ≤ dA _ z from d2_nn ..)] at this; simp only [mH, mo0] at this; rw [norm_dA]; /-> this : 0 ≤ ∑ x ∈ range (hn l a), hc l a x * rexp (-(he l a x * dA (hA l a) z)) ∧ ∑ x ∈ range (hn l a), hc l a x * rexp (-(he l a x * dA (hA l a) z)) ≤ …  ⊢ 0 ≤ chi l a z ∧ chi l a z ≤ lout l + lamp l * ramp ((rho l a - √(dA (hA l a) z)) / ldl l) -/ exact this
  refine ⟨fun a ha => (k a ha).1, ?_⟩
  --> ⊢ chi l 0 z + chi l 1 z + chi l 2 z + leps l ≤ 1
  obtain ⟨-, -, -, dp, ap, s, -⟩ := h.f3 l hl
  --> dp : 0 < ldl l;  ap : 0 ≤ lamp l;  s : lamp l + 3 * lout l + leps l ≤ 1
  have t a b : RR (hA l a) (hA l b) ≤ ‖z-RA (hA l a)‖+‖z-RA (hA l b)‖ := by
    rw [norm_sub_rev z]; /-> ⊢ RR (hA l a) (hA l b) ≤ ‖RA (hA l a) - z‖ + ‖z - RA (hA l b)‖ -/ exact (norm_r2 (RA _) (RA _)).symm.trans_le (norm_sub_le_norm_sub_add_norm_sub _ z _)
  have r (x y w : ℝ) (a : x+y ≤ 0) (b : x+w ≤ -1) (c : y+w ≤ -1) : ramp x+ramp y+ramp w ≤ 1 := by
    simp only [ramp, min_def, max_def]; /-> ⊢ (((if 1 ≤ if 0 ≤ 1 / 2 + x then 1 / 2 + x else 0 then 1 else if 0 ≤ 1 / 2 + x then 1 / 2 + x else 0) + if 1 ≤ if 0 ≤ 1 / 2 + y then 1 / 2 + y else 0 then 1 else if 0 ≤ 1 / 2 + y then 1 / 2 + y else 0) + if 1 ≤ if 0 ≤ 1 / 2 + w then 1 / 2 + w else 0 then 1 else if 0 ≤ 1 / 2 + w then 1 / 2 + w else 0) ≤ 1 -/ split_ifs <;> linarith
  obtain ⟨_, _, _⟩ := h.f5 l hl
  --> left✝¹ : rho l 0 + rho l 1 ≤ RR (hA l 0) (hA l 1)
  --> left✝ : rho l 0 + rho l 2 + ldl l ≤ RR (hA l 0) (hA l 2)
  --> right✝ : rho l 1 + rho l 2 + ldl l ≤ RR (hA l 1) (hA l 2)
  have := mul_le_mul_of_nonneg_left (r ((rho l 0-‖z-RA (hA l 0)‖)/ldl l) ((rho l 1-‖z-RA (hA l 1)‖)/ldl l) ((rho l 2-‖z-RA (hA l 2)‖)/ldl l) ?_ ?_ ?_) ap
  --> this : lamp l * (ramp ((rho l 0 - ‖z - RA (hA l 0)‖) / ldl l) + ramp ((rho l 1 - ‖z - RA (hA l 1)‖) / ldl l) + ramp ((rho l 2 - ‖z - RA (hA l 2)‖) / ldl l)) ≤ lamp l * 1
  · linarith [(k 0 (by omega)).2, (k 1 (by omega)).2, (k 2 (by omega)).2]
  --> ⊢ (rho l 0 - ‖z - RA (hA l 0)‖) / ldl l + (rho l 1 - ‖z - RA (hA l 1)‖) / ldl l ≤ 0
  all_goals rw [← add_div, div_le_iff₀ dp]; linarith [t 0 1, t 0 2, t 1 2]
lemma JJ_hi {l} (hl : l < nl) : HI (fun z => ∑ a ∈ range 3, chi l a z*sf l a z*sf l a z+(∑ a ∈ range 4, chi l a z*sf l a z)^2/leps l) (JJ l) := by
  have p {a t r} (ha : a < 4) (ht : t ∈ range (hn l a)) (hr : r ∈ range (sn l a)) : 0 < he l a t+se l a r := add_pos_of_nonneg_of_pos (h.hep hl ha t (mr ht)) (h.sep hl ha r (mr hr))
  have e {a} (ha : a < 4) z : chi l a z*sf l a z = ∑ t ∈ range (hn l a), ∑ r ∈ range (sn l a), Jc l a t r*gs (Ja l a t r) (Jx l a t r) (Jy l a t r) (Jz l a t r) z := by
    rw [chi, sf, sum_mul_sum]; refine sum_congr rfl fun t ht => sum_congr rfl fun r hr => ?_
    --> t : ℕ;  ht : t ∈ range (hn l a);  r : ℕ;  hr : r ∈ range (sn l a)
    --> ⊢ hc l a t * gA (he l a t) (hA l a) z * (sc l a r * gA (se l a r) (sA l a r) z) = …
    rw [mul_mul_mul_comm, gA, gA, gs_mul (p ha ht hr), ← mul_assoc]; /-> ⊢ hc l a t * sc l a r * pf (he l a t) (se l a r) (dd (Rx (hA l a) - Rx (sA l a r)) (Ry (hA l a) - Ry (sA l a r)) (Rz (hA l a) - Rz (sA l a r))) * gs (he l a t + se l a r) (mid (he l a t) (se l a r) (Rx (hA l a)) (Rx (sA l a r))) (mid (he l a t) (se l a r) (Ry (hA l a)) (Ry (sA l a r))) (mid (he l a t) (se l a r) (Rz (hA l a)) (Rz (sA l a r))) z = … -/ rfl
  have I {a b} (ha : a < 4) (hb : 0 < b) X Y Z : HI (fun z => chi l a z*sf l a z*gs b X Y Z z) (JI l a b X Y Z) := by
    simp only [e ha]; simp only [sum_mul, mul_assoc]
    --> ⊢ HI (fun z => ∑ x ∈ range (hn l a), ∑ x_1 ∈ range (sn l a), Jc l a x x_1 * (gs (Ja l a x x_1) (Jx l a x x_1) (Jy l a x x_1) (Jz l a x x_1) z * gs b X Y Z z)) (JI l a b X Y Z)
    exact .sum _ fun t ht => .sum _ fun r hr => .cmul (ov_hi (add_pos (p ha ht hr) hb) _ _ _ _ _ _) _
  refine .add (.sum _ fun a ha => ?_) ?_
  --> a : ℕ;  ha : a ∈ range 3
  --> ⊢ HI (fun z => chi l a z * sf l a z * sf l a z) (∑ r ∈ range (sn l a), sc l a r * JI l a (se l a r) (Rx (sA l a r)) (Ry (sA l a r)) (Rz (sA l a r)))
  · have ha : a < 4 := (mr ha).trans (by omega)
    refine (HI.sum _ fun r hr => (I ha (h.sep hl ha r (mr hr)) _ _ _).cmul _).cg (fun z => ?_) rfl
    --> z : Space
    --> ⊢ chi l a z * sf l a z * sf l a z = ∑ i ∈ range (sn l a), sc l a i * (chi l a z * sf l a z * gs (se l a i) (Rx (sA l a i)) (Ry (sA l a i)) (Rz (sA l a i)) z)
    generalize chi l a z*sf l a z = w; simp only [sf, mul_sum, gA]; /-> w : ℝ  ⊢ ∑ i ∈ range (sn l a), w * (sc l a i * …) = ∑ i ∈ range (sn l a), sc l a i * (w * gs (se l a i) (Rx (sA l a i)) (Ry (sA l a i)) (Rz (sA l a i)) z) -/ scr
  --> ⊢ HI (fun z => …) ((∑ a ∈ range 4, ∑ b ∈ range 4, ∑ t ∈ range (hn l b), ∑ r ∈ range (sn l b), Jc l b t r * JI l a (Ja l b t r) (Jx l b t r) (Jy l b t r) (Jz l b t r)) / leps l)
  · refine ((HI.sum _ fun a ha => HI.sum _ fun b hb => HI.sum _ fun t ht => HI.sum _ fun r hr => (I (b := Ja l b t r) (mr ha) (p (mr hb) ht hr) _ _ _).cmul _).cmul _).cg (fun z => ?_) (div_eq_inv_mul _ _)
    --> z : Space
    --> ⊢ … = (leps l)⁻¹ * ∑ i ∈ range 4, ∑ i_1 ∈ range 4, ∑ i_2 ∈ range (hn l i_1), ∑ i_3 ∈ range (sn l i_1), Jc l i_1 i_2 i_3 * (chi l i z * sf l i z * gs (Ja l i_1 i_2 i_3) (Jx l i_1 i_2 i_3) (Jy l i_1 i_2 i_3) (Jz l i_1 i_2 i_3) z)
    rw [div_eq_inv_mul, pow_two, sum_mul_sum]; congr 1; refine sum_congr rfl fun a _ => sum_congr rfl fun b hb => ?_
    --> a : ℕ;  x✝ : a ∈ range 4;  b : ℕ;  hb : b ∈ range 4
    --> ⊢ chi l a z * sf l a z * (chi l b z * sf l b z) = ∑ i ∈ range (hn l b), ∑ i_1 ∈ range (sn l b), Jc l b i i_1 * (chi l a z * sf l a z * gs (Ja l b i i_1) (Jx l b i i_1) (Jy l b i i_1) (Jz l b i i_1) z)
    generalize chi l a z*sf l a z = w; simp only [e (mr hb), mul_sum]; /-> w : ℝ  ⊢ ∑ x ∈ range (hn l b), ∑ i ∈ range (sn l b), w * (Jc l b x i * gs (Ja l b x i) (Jx l b x i) (Jy l b x i) (Jz l b x i) z) = ∑ i ∈ range (hn l b), ∑ i_1 ∈ range (sn l b), Jc l b i i_1 * (w * …) -/ scr
lemma ons1 {l} (hl : l < nl) (x : Fin 28 → Space) : ∑ i, Vl l (x i)-(nu l*JJ l/2+14*lw l*leps l) ≤ lw l*prs fun i j => exp (-(lb l*r2 (x j) (x i))) := by
  obtain ⟨w0, b0, e0, -, -, -, c1, c2, c3⟩ := h.f3 l hl
  --> w0 : 0 ≤ lw l;  b0 : 0 < lb l;  e0 : 0 < leps l;  c1 : hn l 3 = 1;  c2 : hc l 3 0 = -1
  --> c3 : he l 3 0 = 0
  let g (b : ℝ) i := gs b (x i 0) (x i 1) (x i 2)
  have b2 : 0 < 2*lb l := by positivity
  have b4 : 0 < 4*lb l := by positivity
  have P := p32_pos (div_pos pi_pos (add_pos b2 b2))
  --> P : 0 < p32 (π / (2 * lb l + 2 * lb l))
  have A : HI (fun z => prs fun i j => g (2*lb l) i z*g (2*lb l) j z) (p32 (π/(2*lb l+2*lb l))*prs fun i j => exp (-(lb l*r2 (x j) (x i)))) := by
    simp only [prs, mul_sum]
    --> ⊢ HI (fun z => ∑ x, ∑ x_1 < x, g (2 * lb l) x z * g (2 * lb l) x_1 z) (∑ x_1, ∑ i < x_1, p32 (π / (2 * lb l + 2 * lb l)) * rexp (-(lb l * r2 (x i) (x x_1))))
    refine .sum _ fun i _ => .sum _ fun j _ => (ov_hi (add_pos b2 b2) _ _ _ _ _ _).cg (fun _ => rfl) ?_
    --> i : Fin 28;  x✝¹ : i ∈ univ;  j : Fin 28;  x✝ : j ∈ Iio i
    --> ⊢ p32 (π / (2 * lb l + 2 * lb l)) * rexp (-(lb l * r2 (x j) (x i))) = ov (2 * lb l) (2 * lb l) (dd ((x i).ofLp 0 - (x j).ofLp 0) ((x i).ofLp 1 - (x j).ofLp 1) ((x i).ofLp 2 - (x j).ofLp 2))
    rw [ov, pf, r2, d2]; congr 4; field_simp; /-> ⊢ 1 + 1 = 2 -/ ring
  have B := HI.sum univ fun i _ => cvg_hi (sc l 3) (sA l 3) (fun t ht => (h.sep (a := 3) hl (by omega) t ht).le) b2 (x i)
  --> B : HI (fun x_1 => ∑ i, (∑ t ∈ range (sn l 3), sc l 3 t * gA (se l 3 t) (sA l 3 t) x_1) * gs (2 * lb l) ((x i).ofLp 0) ((x i).ofLp 1) ((x i).ofLp 2) x_1) (∑ i, cvg (sn l 3) (sc l 3) (se l 3) (sA l 3) (2 * lb l) (x i))
  have C := HI.sum univ fun i _ => HI.sum (range 3) fun a ha => cvg_hi (hc l a) (fun _ => hA l a) (h.hep hl ((mr ha).trans (by omega))) b4 (x i)
  --> C : HI (fun x_1 => ∑ i, ∑ i_1 ∈ range 3, (∑ t ∈ range (hn l i_1), hc l i_1 t * gA (he l i_1 t) (hA l i_1) x_1) * gs (4 * lb l) ((x i).ofLp 0) ((x i).ofLp 1) ((x i).ofLp 2) x_1) (∑ i, ∑ i_1 ∈ range 3, cvg (hn l i_1) (hc l i_1) (he l i_1) (fun x => hA l i_1) (4 * lb l) (x i))
  have D := HI.sum univ fun i _ => gs_hi (add_pos b2 b2) (x i 0) (x i 1) (x i 2)
  --> D : HI (fun x_1 => ∑ i, gs (2 * lb l + 2 * lb l) ((x i).ofLp 0) ((x i).ofLp 1) ((x i).ofLp 2) x_1) (∑ i, p32 (π / (2 * lb l + 2 * lb l)))
  have := ((((B.cmul 2).sub C).sub (D.cmul (leps l))).sub (h.JJ_hi hl)).le (A.cmul 2) fun z => ?_
  --> this : 2 * ∑ i, cvg (sn l 3) (sc l 3) (se l 3) (sA l 3) (2 * lb l) (x i) - ∑ i, ∑ i_1 ∈ range 3, cvg (hn l i_1) (hc l i_1) (he l i_1) (fun x => hA l i_1) (4 * lb l) (x i) - leps l * ∑ i, p32 (π / (2 * lb l + 2 * lb l)) - JJ l ≤ 2 * (p32 (π / (2 * lb l + 2 * lb l)) * prs fun i j => rexp (-(lb l * r2 (x j) (x i))))
  · have n : lw l = nu l*p32 (π/(2*lb l+2*lb l)) := (div_mul_cancel₀ _ P.ne').symm
    have := mul_le_mul_of_nonneg_left this (show 0 ≤ nu l from div_nonneg w0 P.le)
    --> this : nu l * (… - JJ l) ≤ nu l * (2 * …)
    simp only [sum_const, card_univ, Fintype.card_fin, nsmul_eq_mul, Nat.cast_ofNat] at this
    --> this : nu l * (… - leps l * (28 * p32 (π / (2 * lb l + 2 * lb l))) - JJ l) ≤ …
    simp only [Vl, sum_add_distrib, ← mul_sum]; rw [n]; /-> ⊢ nu l * ∑ i, cvg (sn l 3) (sc l 3) (se l 3) (sA l 3) (2 * lb l) (x i) + -nu l / 2 * ∑ i, ∑ a ∈ range 3, cvg (hn l a) (hc l a) (he l a) (fun x => hA l a) (4 * lb l) (x i) - (nu l * JJ l / 2 + 14 * (nu l * p32 (π / (2 * lb l + 2 * lb l))) * leps l) ≤ nu l * p32 (π / (2 * lb l + 2 * lb l)) * … -/ linarith
  --> z : Space  ⊢ (long)
  show 2*∑ i, sf l 3 z*g (2*lb l) i z-∑ i, ∑ a ∈ range 3, chi l a z*g (4*lb l) i z-leps l*∑ i, g (2*lb l+2*lb l) i z-_ ≤ _
  --> ⊢ 2 * ∑ i, sf l 3 z * g (2 * lb l) i z - ∑ i, ∑ a ∈ range 3, chi l a z * g (4 * lb l) i z - leps l * ∑ i, g (2 * lb l + 2 * lb l) i z - (∑ a ∈ range 3, chi l a z * sf l a z * sf l a z + (∑ a ∈ range 4, chi l a z * sf l a z) ^ 2 / leps l) ≤ 2 * prs fun i j => g (2 * lb l) i z * g (2 * lb l) j z
  have gg i : g (2*lb l+2*lb l) i z = g (2*lb l) i z*g (2*lb l) i z := by simp only [g, gs, ← exp_add]; congr 1; /-> ⊢ -((2 * lb l + 2 * lb l) * d2 ((x i).ofLp 0) ((x i).ofLp 1) ((x i).ofLp 2) z) = -(2 * lb l * d2 ((x i).ofLp 0) ((x i).ofLp 1) ((x i).ofLp 2) z) + -(2 * lb l * d2 ((x i).ofLp 0) ((x i).ofLp 1) ((x i).ofLp 2) z) -/ ring
  have T : 0 ≤ 2*prs fun i j => g (2*lb l) i z*g (2*lb l) j z := mul_nonneg zero_le_two (sum_nonneg fun _ _ => sum_nonneg fun _ _ => (mul_pos (gs_pos ..) (gs_pos ..)).le)
  rw [prs_two _ fun _ _ => mul_comm _ _, ← sum_mul_sum] at T ⊢
  --> T : 0 ≤ (∑ i, g (2 * lb l) i z) * ∑ j, g (2 * lb l) j z - ∑ i, g (2 * lb l) i z * g (2 * lb l) i z
  --> ⊢ … ≤ (∑ i, g (2 * lb l) i z) * ∑ j, g (2 * lb l) j z - ∑ i, g (2 * lb l) i z * g (2 * lb l) i z
  simp only [show 4*lb l = 2*lb l+2*lb l by ring, gg]; rw [sum_comm]; simp only [← mul_sum]
  --> ⊢ 2 * (sf l 3 z * ∑ i, g (2 * lb l) i z) - ∑ x ∈ range 3, chi l x z * … - leps l * ∑ i, g (2 * lb l) i z * g (2 * lb l) i z - (∑ a ∈ range 3, chi l a z * sf l a z * sf l a z + (∑ a ∈ range 4, chi l a z * sf l a z) ^ 2 / leps l) ≤ (∑ i, g (2 * lb l) i z) * ∑ i, g (2 * lb l) i z - ∑ i, g (2 * lb l) i z * g (2 * lb l) i z
  generalize ∑ i, g (2*lb l) i z = S at *; generalize ∑ i, g (2*lb l) i z*g (2*lb l) i z = S2 at *
  --> S S2 : ℝ;  T : 0 ≤ S * S - S2
  --> ⊢ 2 * (sf l 3 z * S) - ∑ x ∈ range 3, chi l x z * S2 - leps l * S2 - … ≤ S * S - S2
  obtain ⟨k, k1⟩ := h.chi_ok hl z
  --> k : ∀ a < 3, 0 ≤ chi l a z;  k1 : chi l 0 z + chi l 1 z + chi l 2 z + leps l ≤ 1
  have m (w : ℝ) : -w^2/leps l ≤ leps l*S^2+2*w*S := by field_simp; /-> ⊢ -w ^ 2 ≤ leps l * S * (leps l * S + w * 2) -/ linarith [sq_nonneg (leps l*S+w)]
  have m := m (∑ a ∈ range 4, chi l a z*sf l a z)
  --> m : -(∑ a ∈ range 4, chi l a z * sf l a z) ^ 2 / leps l ≤ leps l * S ^ 2 + (2 * ∑ a ∈ range 4, chi l a z * sf l a z) * S
  have c : chi l 3 z = -1 := by simp [chi, c1, c2, c3, gA, gs]
  have q a (ha : a < 3) := mul_nonneg (k a ha) (sq_nonneg (S-sf l a z))
  --> q : ∀ a < 3, 0 ≤ chi l a z * (S - sf l a z) ^ 2
  simp only [sum_range_succ, sum_range_zero, c, neg_div] at m ⊢
  --> m : -((0 + chi l 0 z * sf l 0 z + chi l 1 z * sf l 1 z + chi l 2 z * sf l 2 z + -1 * sf l 3 z) ^ 2 / leps l) ≤ leps l * S ^ 2 + 2 * (0 + chi l 0 z * sf l 0 z + chi l 1 z * sf l 1 z + chi l 2 z * sf l 2 z + -1 * sf l 3 z) * S
  --> ⊢ 2 * (sf l 3 z * S) - (0 + chi l 0 z * S2 + chi l 1 z * S2 + chi l 2 z * S2) - leps l * S2 - (0 + chi l 0 z * sf l 0 z * sf l 0 z + chi l 1 z * sf l 1 z * sf l 1 z + chi l 2 z * sf l 2 z * sf l 2 z + (0 + chi l 0 z * sf l 0 z + chi l 1 z * sf l 1 z + chi l 2 z * sf l 2 z + -1 * sf l 3 z) ^ 2 / leps l) ≤ S * S - S2
  linarith only [m, q 0 (by omega), q 1 (by omega), q 2 (by omega), mul_le_mul_of_nonneg_left k1 T]
lemma pot (x : Fin 28 → Space) (h1 : ∀ i j, j < i → x i ≠ x j) (h2 : ∀ i A, x i ≠ RA A) :
    378*wconst-Eons+28*mu+∑ i, (Uf (x i)+kappa)+prs (fun i j => 1/mK 0 (r2 (x j) (x i)))-∑ i, ∑ A ∈ range 7, theta A/8*(dA A (x i))⁻¹
    ≤ prs (fun i j => 1/‖x i-x j‖)-∑ i, ∑ A ∈ range 7, Zc A/‖x i-RA A‖ := by
  have a : prs (fun i j => mW 0 (r2 (x j) (x i))+wconst+1/mK 0 (r2 (x j) (x i))) ≤ prs fun i j => 1/‖x i-x j‖ := sum_le_sum fun i _ => sum_le_sum fun j hj => by
    --> i : Fin 28;  x✝ : i ∈ univ;  j : Fin 28;  hj : j ∈ Iio i
    --> ⊢ (fun i j => mW 0 (r2 (x j) (x i)) + wconst + 1 / mK 0 (r2 (x j) (x i))) i j ≤ (fun i j => 1 / ‖x i - x j‖) i j
    have := (h.radK (norm_nonneg (x i-x j))).2 (norm_sub_pos_iff.2 (h1 i j (mem_Iio.1 hj)))
    --> this : mW 0 (‖x i - x j‖ ^ 2) + wconst + 1 / mK 0 (‖x i - x j‖ ^ 2) ≤ 1 / ‖x i - x j‖
    rwa [show ‖x i-x j‖^2 = r2 (x j) (x i) by rw [norm_r2]; exact sq_sqrt (d2_nn ..)] at this
  rw [prs_add, prs_add, prs_const] at a
  --> a : ((prs fun i j => mW 0 (r2 (x j) (x i))) + 378 * wconst + prs fun i j => 1 / mK 0 (r2 (x j) (x i))) ≤ prs fun i j => 1 / ‖x i - x j‖
  have b : ∑ i, ∑ l ∈ range nl, Vl l (x i)-Eons ≤ prs fun i j => mW 0 (r2 (x j) (x i)) := by
    rw [sum_comm, Eons, ← sum_sub_distrib]
    --> ⊢ ∑ x_1 ∈ range nl, (∑ x_2, Vl x_1 (x x_2) - (nu x_1 * JJ x_1 / 2 + 14 * lw x_1 * leps x_1)) ≤ …
    refine (sum_le_sum fun l hl => h.ons1 (mr hl) x).trans_eq ?_
    --> ⊢ (∑ i ∈ range nl, lw i * prs fun i_1 j => rexp (-(lb i * r2 (x j) (x i_1)))) = …
    simp only [prs, mW, mo0, mul_sum]; rw [sum_comm]; /-> ⊢ ∑ y, ∑ x_1 ∈ range nl, ∑ i < y, lw x_1 * rexp (-(lb x_1 * r2 (x i) (x y))) = ∑ x_1, ∑ j < x_1, ∑ x_2 ∈ range nl, lw x_2 * rexp (-(lb x_2 * r2 (x j) (x x_1))) -/ exact sum_congr rfl fun _ _ => sum_comm
  have pk {n} {I : ℕ → ℕ} (k : ∀ t < n, I t < 7) (f : ℕ → ℕ → ℝ) : ∑ A ∈ range 7, ∑ t ∈ range n, (if I t = A then f A t else 0) = ∑ t ∈ range n, f (I t) t := by
    rw [sum_comm]; /-> ⊢ (∑ y ∈ range n, ∑ x ∈ range 7, if I y = x then f x y else 0) = ∑ t ∈ range n, f (I t) t -/ exact sum_congr rfl fun t ht => by rw [sum_ite_eq, if_pos (mem_range.2 (k t (mr ht)))]
  have e y : ∑ A ∈ range 7, mU A 0 (dA A y) = ∑ l ∈ range nl, Vl l y+(-1)*Uf y := by
    simp only [mU]; rw [sum_add_distrib]; congr 1
    --> ⊢ ∑ x ∈ range 7, mV x 0 (dA x y) = ∑ l ∈ range nl, Vl l y
    · simp only [mV]; rw [sum_comm]; refine sum_congr rfl fun l hl => ?_
      --> l : ℕ;  hl : l ∈ range nl
      --> ⊢ ∑ x ∈ range 7, ((∑ r ∈ range (sn l 3), if sA l 3 r = x then mo 0 (Vcf l r) (Vex l r) (dA x y) else 0) + ∑ a ∈ range 3, ∑ t ∈ range (hn l a), if hA l a = x then mo 0 (Hcf l a t) (Hex l a t) (dA x y) else 0) = Vl l y
      obtain ⟨u, v⟩ := h.f6.2.2.2 l (mr hl)
      --> u : ∀ a < 3, hA l a < 7;  v : ∀ r < sn l 3, sA l 3 r < 7
      rw [sum_add_distrib, Vl, pk v]; congr 1
      --> ⊢ ∑ t ∈ range (sn l 3), mo 0 (Vcf l t) (Vex l t) (dA (sA l 3 t) y) = nu l * cvg (sn l 3) (sc l 3) (se l 3) (sA l 3) (2 * lb l) y
      · simp only [cvg, mul_sum, mo0, ov, pf, Vcf, Vex, Hcf, Hex]; /-> ⊢ ∑ t ∈ range (sn l 3), nu l * sc l 3 t * p32 (π / (se l 3 t + 2 * lb l)) * rexp (-(se l 3 t * (2 * lb l) / (se l 3 t + 2 * lb l) * dA (sA l 3 t) y)) = ∑ i ∈ range (sn l 3), nu l * (sc l 3 i * (p32 (π / (se l 3 i + 2 * lb l)) * rexp (-(se l 3 i * (2 * lb l) / (se l 3 i + 2 * lb l) * dA (sA l 3 i) y)))) -/ scr
      --> ⊢ (∑ x ∈ range 7, …) = -nu l / 2 * ∑ a ∈ range 3, cvg (hn l a) (hc l a) (he l a) (fun x => hA l a) (4 * lb l) y
      · rw [sum_comm, mul_sum]; refine sum_congr rfl fun a ha => ?_
        --> a : ℕ;  ha : a ∈ range 3  ⊢ (∑ x ∈ range 7, …) = -nu l / 2 * …
        rw [pk fun _ _ => u a (mr ha)]; simp only [cvg, mul_sum, mo0, ov, pf, Vcf, Vex, Hcf, Hex]; /-> ⊢ ∑ t ∈ range (hn l a), -nu l / 2 * hc l a t * p32 (π / (he l a t + 4 * lb l)) * rexp (-(he l a t * (4 * lb l) / (he l a t + 4 * lb l) * dA (hA l a) y)) = ∑ i ∈ range (hn l a), -nu l / 2 * (hc l a i * (p32 (π / (he l a i + 4 * lb l)) * rexp (-(he l a i * (4 * lb l) / (he l a i + 4 * lb l) * dA (hA l a) y)))) -/ scr
    --> ⊢ (∑ x ∈ range 7, ∑ t ∈ range nU, if UA t = x then mo 0 (-Uc t) (Ua t) (dA x y) else 0) = -1 * Uf y
    · rw [pk fun t ht => (h.f6.2.1 t ht).2]; simp only [Uf, mul_sum, mo0, gs, dA, Ux, Uy, Uz]; /-> ⊢ ∑ t ∈ range nU, -Uc t * rexp (-(Ua t * d2 (Rx (UA t)) (Ry (UA t)) (Rz (UA t)) y)) = ∑ i ∈ range nU, -1 * (Uc i * rexp (-(Ua i * d2 (Rx (UA i)) (Ry (UA i)) (Rz (UA i)) y))) -/ scr
  have c i : Uf (x i)+kappa+mu+∑ A ∈ range 7, Zc A/‖x i-RA A‖ ≤ ∑ l ∈ range nl, Vl l (x i)+∑ A ∈ range 7, theta A/8*(dA A (x i))⁻¹ := by
    have := sum_le_sum fun A (hA : A ∈ range 7) => h.radU (mr hA) (norm_sub_pos_iff.2 (h2 i A))
    --> this : ∑ i ∈ range 7, U0 i ≤ ∑ i_1 ∈ range 7, (mU i_1 0 (‖x i - RA i_1‖ ^ 2) + (theta i_1 / (8 * ‖x i - RA i_1‖ ^ 2) - Zc i_1 / ‖x i - RA i_1‖))
    have s A : ‖x i-RA A‖^2 = dA A (x i) := by rw [norm_dA]; /-> ⊢ √(dA A (x i)) ^ 2 = dA A (x i) -/ exact sq_sqrt (d2_nn ..)
    simp only [s, sum_add_distrib, sum_sub_distrib, e, ← div_div] at this
    --> this : ∑ i ∈ range 7, U0 i ≤ ∑ l ∈ range nl, Vl l (x i) + -1 * Uf (x i) + (∑ x_1 ∈ range 7, theta x_1 / 8 / dA x_1 (x i) - ∑ x_1 ∈ range 7, Zc x_1 / ‖x i - RA x_1‖)
    simp only [kappa, ← div_eq_mul_inv]; /-> ⊢ Uf (x i) + (∑ A ∈ range 7, U0 A - mu) + mu + ∑ A ∈ range 7, Zc A / ‖x i - RA A‖ ≤ ∑ l ∈ range nl, Vl l (x i) + ∑ x_1 ∈ range 7, theta x_1 / 8 / dA x_1 (x i) -/ linarith
  have c := sum_le_sum fun i (_ : i ∈ univ) => c i
  --> c : ∑ i, (Uf (x i) + kappa + mu + ∑ A ∈ range 7, Zc A / ‖x i - RA A‖) ≤ ∑ i, (∑ l ∈ range nl, Vl l (x i) + …)
  simp only [sum_add_distrib, sum_const, card_univ, Fintype.card_fin, nsmul_eq_mul, Nat.cast_ofNat] at c ⊢; /-> c : ∑ x_1, Uf (x x_1) + 28 * kappa + 28 * mu + ∑ x_1, ∑ A ∈ range 7, Zc A / ‖x x_1 - RA A‖ ≤ ∑ x_1, ∑ l ∈ range nl, Vl l (x x_1) + ∑ x_1, ∑ A ∈ range 7, theta A / 8 * (dA A (x x_1))⁻¹  ⊢ (378 * wconst - Eons + 28 * mu + (∑ x_1, Uf (x x_1) + 28 * kappa) + …) - … ≤ … -/ linarith
end Facts
lemma exp3 {y m : ℝ} (h : |y| ≤ m) (k : m ≤ 2) : exp y ≤ 1+y+m*m*(1/2+m/3) := by
  have := Complex.exp_bound' (x := y) (n := 3) (by norm_num; /-> ⊢ |y| / 4 ≤ 1 / 2 -/ linarith)
  --> this : ‖Complex.exp ↑y - ∑ m ∈ range 3, ↑y ^ m / ↑m.factorial‖ ≤ ‖↑y‖ ^ 3 / ↑(Nat.factorial 3) * 2
  have : |exp y-∑ m ∈ range 3, y^m/m.factorial| ≤ |y|^3/(Nat.factorial 3)*2 := by exact_mod_cast this
  have := le_of_abs_le this
  --> this : rexp y - ∑ m ∈ range 3, y ^ m / ↑m.factorial ≤ |y| ^ 3 / ↑(Nat.factorial 3) * 2
  norm_num [sum_range_succ, Nat.factorial] at this
  --> this : rexp y ≤ |y| ^ 3 / 6 * 2 + (1 + y + y ^ 2 / 2)
  linarith [pow_le_pow_left₀ (abs_nonneg y) h 3, pow_le_pow_left₀ (abs_nonneg y) h 2, sq_abs y]
lemma farb {c a b : ℝ} (h : a ≤ b) : min c 0*exp b ≤ c*exp a :=
  (mul_le_mul_of_nonpos_left (exp_le_exp.2 h) (min_le_right _ _)).trans (mul_le_mul_of_nonneg_right (min_le_left _ _) (exp_pos _).le)
lemma dd_le {a b c u v w : ℝ} (h1 : |a| ≤ u) (h2 : |b| ≤ v) (h3 : |c| ≤ w) : dd a b c ≤ dd u v w := by
  have k {a u : ℝ} (h : |a| ≤ u) : a*a ≤ u*u := by simpa using mul_self_le_mul_self (abs_nonneg a) h
  unfold dd; /-> ⊢ a * a + b * b + c * c ≤ u * u + v * v + w * w -/ linarith [k h1, k h2, k h3]
lemma term_lo (c a ct x y z p q r Q : ℝ) (ha : 0 < a) (hQ : dd p q r ≤ Q) (m : ℝ) (hm : m = a*(2*√(dd x y z*Q)+Q)) (md : ℕ) (hd : md = if 4/3*ct+4*Q < dd x y z then 0 else if 2 < m then 1 else 2) :
    (if md = 0 then min c 0*exp (-(a*ct)) else if md = 1 then min c 0*exp (min 0 (m-a*dd x y z)) else near c a (dd x y z) Q m)
    -(if md = 2 then 2*a*c*exp (-(a*dd x y z)) else 0)*(x*p+y*q+z*r) ≤ c*exp (-(a*dd (x+p) (y+q) (z+r))) := by
  have n0 := dd_nn p q r
  --> n0 : 0 ≤ dd p q r
  have cs : |x*p+y*q+z*r| ≤ √(dd x y z*Q) := abs_le_sqrt (le_trans (by unfold dd; linarith [sq_nonneg (x*q-y*p), sq_nonneg (x*r-z*p), sq_nonneg (y*r-z*q)]) (mul_le_mul_of_nonneg_left hQ (dd_nn ..)))
  have n1 := dd_nn (x+p) (y+q) (z+r)
  --> n1 : 0 ≤ dd (x + p) (y + q) (z + r)
  have n2 : 0 ≤ dd x y z/4+2*(x*p+y*q+z*r)+4*dd p q r := (dd_nn (x/2+2*p) (y/2+2*q) (z/2+2*r)).trans_eq (by unfold dd; /-> ⊢ (x / 2 + 2 * p) * (x / 2 + 2 * p) + (y / 2 + 2 * q) * (y / 2 + 2 * q) + (z / 2 + 2 * r) * (z / 2 + 2 * r) = (x * x + y * y + z * z) / 4 + 2 * (x * p + y * q + z * r) + 4 * (p * p + q * q + r * r) -/ ring)
  rw [show dd (x+p) (y+q) (z+r) = dd x y z+(2*(x*p+y*q+z*r)+dd p q r) by unfold dd; ring] at n1 ⊢
  --> n1 : 0 ≤ dd x y z + (2 * (x * p + y * q + z * r) + dd p q r)
  --> ⊢ … ≤ c * rexp (-(a * (dd x y z + (2 * (x * p + y * q + z * r) + dd p q r))))
  generalize x*p+y*q+z*r = l at *; generalize dd x y z = s at *; generalize dd p q r = d at *
  --> l s : ℝ;  hm : m = a * (2 * √(s * Q) + Q)
  --> hd : md = if 4 / 3 * ct + 4 * Q < s then 0 else if 2 < m then 1 else 2;  cs : |l| ≤ √(s * Q);  d : ℝ
  --> hQ : d ≤ Q;  n0 : 0 ≤ d;  n1 : 0 ≤ s + (2 * l + d);  n2 : 0 ≤ s / 4 + 2 * l + 4 * d
  --> ⊢ (if md = 0 then min c 0 * rexp (-(a * ct)) else if md = 1 then min c 0 * rexp (min 0 (m - a * s)) else near c a s Q m) - (if md = 2 then 2 * a * c * rexp (-(a * s)) else 0) * l ≤ c * rexp (-(a * (s + (2 * l + d))))
  have ym : |-(a*(2*l+d))| ≤ m := by
    rw [abs_neg, abs_mul, abs_of_pos ha, hm]; gcongr; rw [abs_le] at cs ⊢; /-> cs : -√(s * Q) ≤ l ∧ l ≤ √(s * Q)  ⊢ -(2 * √(s * Q) + Q) ≤ 2 * l + d ∧ 2 * l + d ≤ 2 * √(s * Q) + Q -/ constructor <;> linarith [cs.1, cs.2]
  split_ifs at hd with h1 h2 <;> subst hd
  --> h1 : 4 / 3 * ct + 4 * Q < s
  --> ⊢ (if 0 = 0 then min c 0 * rexp (-(a * ct)) else if 0 = 1 then min c 0 * rexp (min 0 (m - a * s)) else near c a s Q m) - (if 0 = 2 then 2 * a * c * rexp (-(a * s)) else 0) * l ≤ c * rexp (-(a * (s + (2 * l + d))))
  · simpa using farb (c := c) (neg_le_neg (mul_le_mul_of_nonneg_left (by linarith : ct ≤ s+(2*l+d)) ha.le))
  --> h1 : ¬4 / 3 * ct + 4 * Q < s;  h2 : 2 < m
  --> ⊢ (if 1 = 0 then min c 0 * rexp (-(a * ct)) else if 1 = 1 then min c 0 * rexp (min 0 (m - a * s)) else near c a s Q m) - (if 1 = 2 then 2 * a * c * rexp (-(a * s)) else 0) * l ≤ c * rexp (-(a * (s + (2 * l + d))))
  · simpa using farb (c := c) (le_min (neg_nonpos.2 (mul_nonneg ha.le n1)) (by linarith [le_of_abs_le ym] : _ ≤ m-a*s))
  --> h1 : ¬4 / 3 * ct + 4 * Q < s;  h2 : ¬2 < m
  --> ⊢ (if 2 = 0 then min c 0 * rexp (-(a * ct)) else if 2 = 1 then min c 0 * rexp (min 0 (m - a * s)) else near c a s Q m) - (if 2 = 2 then 2 * a * c * rexp (-(a * s)) else 0) * l ≤ c * rexp (-(a * (s + (2 * l + d))))
  · rw [if_neg (by omega), if_neg (by omega), if_pos rfl, mul_add a s, neg_add, exp_add, near]
    --> ⊢ (c * rexp (-(a * s)) * if 0 ≤ c then 1 - a * Q else 1 + m * m * (1 / 2 + m / 3)) - 2 * a * c * rexp (-(a * s)) * l ≤ c * (rexp (-(a * s)) * rexp (-(a * (2 * l + d))))
    split_ifs with h3
    --> h3 : 0 ≤ c  ⊢ c * rexp (-(a * s)) * (1 - a * Q) - 2 * a * c * rexp (-(a * s)) * l ≤ …
    · linarith [mul_le_mul_of_nonneg_left (show 1-a*Q-2*a*l ≤ exp (-(a*(2*l+d))) by linarith [add_one_le_exp (-(a*(2*l+d))), mul_le_mul_of_nonneg_left hQ ha.le]) (mul_nonneg h3 (exp_pos (-(a*s))).le)]
    --> h3 : ¬0 ≤ c
    --> ⊢ c * rexp (-(a * s)) * (1 + m * m * (1 / 2 + m / 3)) - 2 * a * c * rexp (-(a * s)) * l ≤ …
    · linarith [mul_le_mul_of_nonpos_left (show exp (-(a*(2*l+d))) ≤ 1-2*a*l+m*m*(1/2+m/3) by linarith [exp3 ym (not_lt.1 h2), mul_nonneg ha.le n0]) (mul_neg_of_neg_of_pos (not_le.1 h3) (exp_pos (-(a*s)))).le]
def CF (f : ℕ) (p : Space) : ℝ := C0 f+∑ A ∈ range 6, hardy f A (dA A p)+∑ t ∈ range nC, Cc f t*gs (Ca t) (Cx t) (Cy t) (Cz t) p
def Xf (i : ℕ) := gs (Xa i) (Xx i) (Xy i) (Xz i)
def Lf (i : ℕ) := lg (Xa i) (Xx i) (Xy i) (Xz i)
def vf (k : ℕ) := lc nX (Cv k) Xf
def Um (u : Space → ℝ) (x : Space) : ℝ := Uf x*u x
lemma bil (n m : ℕ) (o : ℕ → ℝ) (f g : ℕ → ℕ → ℝ) : bf m (fun k l => ∑ i ∈ range n, f k i*g l i) o o = ∑ i ∈ range n, lc m o f i*lc m o g i := by
  simp only [bf, lc]; /-> ⊢ ∑ x ∈ range m, o x * ∑ x_1 ∈ range m, o x_1 * ∑ i ∈ range n, f x i * g x_1 i = ∑ i ∈ range n, (∑ i_1 ∈ range m, o i_1 * f i_1 i) * ∑ i_1 ∈ range m, o i_1 * g i_1 i -/ reord
lemma bf_add (n M N c d) : bf n (fun i j => M i j+N i j) c d = bf n M c d+bf n N c d := by simp only [bf, mul_add, sum_add_distrib]
lemma bf_mul (n M c d) (r : ℝ) : bf n (fun i j => r*M i j) c d = r*bf n M c d := by simp only [bf]; reord
lemma lc_add (n c) (f g : ℕ → ℕ → ℝ) (i) : lc n c (fun k i => f k i+g k i) i = lc n c f i+lc n c g i := by simp only [lc, mul_add, sum_add_distrib]
lemma lc_mul (n c) (f : ℕ → ℕ → ℝ) (r : ℝ) (i) : lc n c (fun k i => r*f k i) i = r*lc n c f i := by simp only [lc]; /-> ⊢ ∑ x ∈ range n, c x * (r * f x i) = r * ∑ i_1 ∈ range n, c i_1 * f i_1 i -/ reord
lemma lc_mv (n m c) (f M : ℕ → ℕ → ℝ) (i) : lc n c (fun k i => ∑ j ∈ range m, f k j*M i j) i = ∑ j ∈ range m, lc n c f j*M i j := by simp only [lc]; /-> ⊢ ∑ x ∈ range n, c x * ∑ j ∈ range m, f x j * M i j = ∑ j ∈ range m, (∑ i ∈ range n, c i * f i j) * M i j -/ reord
namespace Facts
variable (h : Facts)
include h
lemma box_le (f) {x y z u v w : ℝ} {p : Space} (a : |p 0-x| ≤ u) (b : |p 1-y| ≤ v) (c : |p 2-z| ≤ w) : Numerics.box f x y z u v w ≤ CF f p := by
  have H : ∑ A ∈ range 6, hardy f A (dd (|x-Rx A|+u) (|y-Ry A|+v) (|z-Rz A|+w)) ≤ ∑ A ∈ range 6, hardy f A (dA A p) := sum_le_sum fun A hA => by
    --> A : ℕ;  hA : A ∈ range 6
    --> ⊢ hardy f A (dd (|x - Rx A| + u) (|y - Ry A| + v) (|z - Rz A| + w)) ≤ hardy f A (dA A p)
    obtain ⟨_, _⟩ := h.f13.2.2.1 A (mr hA)
    --> left✝ : 0 ≤ dc A;  right✝ : 0 < da A
    have : 0 ≤ dA A p := d2_nn ..
    have : dA A p ≤ dd (|x-Rx A|+u) (|y-Ry A|+v) (|z-Rz A|+w) := dd_le (by linarith [abs_sub_le (p 0) x (Rx A)]) (by linarith [abs_sub_le (p 1) y (Ry A)]) (by linarith [abs_sub_le (p 2) z (Rz A)])
    unfold hardy; split_ifs; rfl; /-> h✝ : ¬f = 0  ⊢ dc A * rexp (-(da A * dd (|x - Rx A| + u) (|y - Ry A| + v) (|z - Rz A| + w))) / (8 * (dd (|x - Rx A| + u) (|y - Ry A| + v) (|z - Rz A| + w) + 1e-20)) ≤ dc A * rexp (-(da A * dA A p)) / (8 * (dA A p + 1e-20)) -/ gcongr
  have fin (T gx gy gz G : ℕ → ℝ) (K K' : ℝ) (k : K ≤ K') (e : ∀ t ∈ range nC, T t-gx t*(p 0-x)-gy t*(p 1-y)-gz t*(p 2-z) ≤ G t) :
      C0 f+K+∑ t ∈ range nC, T t-|∑ t ∈ range nC, gx t| *u-|∑ t ∈ range nC, gy t| *v-|∑ t ∈ range nC, gz t| *w ≤ C0 f+K'+∑ t ∈ range nC, G t := by
    have := sum_le_sum e; simp only [sum_sub_distrib, ← sum_mul] at this
    --> this : ∑ x ∈ range nC, T x - (∑ i ∈ range nC, gx i) * (p.ofLp 0 - x) - (∑ i ∈ range nC, gy i) * (p.ofLp 1 - y) - (∑ i ∈ range nC, gz i) * (p.ofLp 2 - z) ≤ ∑ i ∈ range nC, G i
    have m (g : ℕ → ℝ) {d u : ℝ} (a : |d| ≤ u) : (∑ t ∈ range nC, g t)*d ≤ |∑ t ∈ range nC, g t| *u := (le_abs_self _).trans (by rw [abs_mul]; /-> a✝ : |p.ofLp 0 - x| ≤ u✝;  H : ∑ A ∈ range 6, hardy f A (dd (|x - Rx A| + u✝) (|y - Ry A| + v) (|z - Rz A| + w)) ≤ ∑ A ∈ range 6, hardy f A (dA A p);  g : ℕ → ℝ;  d : ℝ;  a : |d| ≤ u  ⊢ |∑ t ∈ range nC, g t| * |d| ≤ |∑ t ∈ range nC, g t| * u -/ gcongr)
    linarith [m gx a, m gy b, m gz c]
  unfold Numerics.box; extract_lets q q4 s m mode g
  --> q q4 : ℝ;  s m : ℕ → ℝ;  mode : ℕ → ℕ;  g : ℕ → ℝ  ⊢ (long)
  refine fin _ _ _ _ _ _ _ H fun t ht => le_of_eq_of_le ?_ ((term_lo (Cc f t) (Ca t) (cut t) (x-Cx t) (y-Cy t) (z-Cz t) _ _ _ q (h.f15.2.2.1 t (mr ht)).1 (dd_le a b c) (m t) rfl (mode t) rfl).trans_eq ?_)
  --> t : ℕ;  ht : t ∈ range nC  ⊢ (long)
  · rw [sub_sub, sub_sub]; congr 1; simp only [g, s]; split_ifs <;> ring
  --> t : ℕ;  ht : t ∈ range nC
  --> ⊢ Cc f t * rexp (-(Ca t * dd (x - Cx t + (p.ofLp 0 - x)) (y - Cy t + (p.ofLp 1 - y)) (z - Cz t + (p.ofLp 2 - z)))) = Cc f t * gs (Ca t) (Cx t) (Cy t) (Cz t) p
  · simp only [gs, d2, sub_add_sub_cancel']
lemma bad_ok (f) (p : Space) (n) : ∀ x y z u v w : ℝ, bad n f x y z u v w = 0 → |p 0-x| ≤ u → |p 1-y| ≤ v → |p 2-z| ≤ w → 0 ≤ CF f p := by
  have sp {t x u : ℝ} (a : |t-x| ≤ u) : |t-(x-u/2)| ≤ u/2 ∨ |t-(x+u/2)| ≤ u/2 := by
    simp only [abs_le] at *; rcases le_total t x with k | k; left; swap; right
    --> a : -u ≤ t - x ∧ t - x ≤ u;  k : x ≤ t  ⊢ -(u / 2) ≤ t - (x + u / 2) ∧ t - (x + u / 2) ≤ u / 2
    all_goals constructor <;> linarith [a.1, a.2]
  induction n with
  --> ⊢ ∀ (x y z u v w : ℝ), bad 0 f x y z u v w = 0 → …
  | zero => intro x y z u v w e; rw [bad] at e; /-> x y z u v w : ℝ -/ simp at e
  | succ n ih =>
    --> ih : ∀ (x y z u v w : ℝ), bad n f x y z u v w = 0 → |p.ofLp 0 - x| ≤ u → |p.ofLp 1 - y| ≤ v → |p.ofLp 2 - z| ≤ w → 0 ≤ CF f p
    --> ⊢ ∀ (x y z u v w : ℝ), bad (n + 1) f x y z u v w = 0 → …
    intro x y z u v w e a b c
    --> x y z u v w : ℝ;  e : bad (n + 1) f x y z u v w = 0;  a : |p.ofLp 0 - x| ≤ u;  b : |p.ofLp 1 - y| ≤ v
    --> c : |p.ofLp 2 - z| ≤ w
    rw [bad, if_neg (by omega), Nat.add_sub_cancel] at e
    --> e : (if 0 < Numerics.box f x y z u v w then 0 else if v ≤ u ∧ w ≤ u then if bad n f (x - u / 2) y z (u / 2) v w = 0 then bad n f (x + u / 2) y z (u / 2) v w else 1 else if w ≤ v then if bad n f x (y - v / 2) z u (v / 2) w = 0 then bad n f x (y + v / 2) z u (v / 2) w else 1 else if bad n f x y (z - w / 2) u v (w / 2) = 0 then bad n f x y (z + w / 2) u v (w / 2) else 1) = 0
    split_ifs at e with k
    --> k : 0 < Numerics.box f x y z u v w;  e : 0 = 0
    · exact k.le.trans (h.box_le f a b c)
    --> k : ¬0 < Numerics.box f x y z u v w;  h✝¹ : v ≤ u ∧ w ≤ u
    --> h✝ : bad n f (x - u / 2) y z (u / 2) v w = 0;  e : bad n f (x + u / 2) y z (u / 2) v w = 0
    · rcases sp a with a | a <;> exact ih _ _ _ _ _ _ (by assumption) a b c
    --> k : ¬0 < Numerics.box f x y z u v w;  h✝² : ¬(v ≤ u ∧ w ≤ u);  h✝¹ : w ≤ v
    --> h✝ : bad n f x (y - v / 2) z u (v / 2) w = 0;  e : bad n f x (y + v / 2) z u (v / 2) w = 0
    · rcases sp b with b | b <;> exact ih _ _ _ _ _ _ (by assumption) a b c
    --> k : ¬0 < Numerics.box f x y z u v w;  h✝² : ¬(v ≤ u ∧ w ≤ u);  h✝¹ : ¬w ≤ v
    --> h✝ : bad n f x y (z - w / 2) u v (w / 2) = 0;  e : bad n f x y (z + w / 2) u v (w / 2) = 0
    · rcases sp c with c | c <;> exact ih _ _ _ _ _ _ (by assumption) a b c
lemma CF_nn {f} (hf : f < 2) (p : Space) : 0 ≤ CF f p := by
  obtain ⟨e0, e1, c, o⟩ := h.f15
  --> e0 : edge 0 = -1000;  e1 : edge ne = 1000
  --> c : ∀ t < nC, 0 < Ca t ∧ |Cx t| ≤ 100 ∧ |Cy t| ≤ 100 ∧ |Cz t| ≤ 100
  --> o : ∀ f < 2, 0 ≤ C0 f + ∑ t ∈ range nC, min (Cc f t) 0 * rexp (-(Ca t * 810000))
  by_cases I : ∀ k, |p k| < 1000
  --> I : ∀ (k : Fin 3), |p.ofLp k| < 1000
  · have g k : ∃ i < Numerics.ne, |p k-ec i| ≤ eh i := by
      obtain ⟨i, a, b, c⟩ := grid edge (e0.trans_lt (abs_lt.1 (I k)).1) Numerics.ne ((abs_lt.1 (I k)).2.le.trans e1.ge)
      --> i : ℕ;  a : i < ne;  b : edge i < p.ofLp k;  c : p.ofLp k ≤ edge (i + 1)
      refine ⟨i, a, ?_⟩; rw [abs_le, ec, eh]; /-> ⊢ -((edge (i + 1) - edge i) / 2) ≤ p.ofLp k - (edge i + edge (i + 1)) / 2 ∧ p.ofLp k - (edge i + edge (i + 1)) / 2 ≤ (edge (i + 1) - edge i) / 2 -/ constructor <;> linarith
    obtain ⟨i, hi, a⟩ := g 0; obtain ⟨j, hj, b⟩ := g 1; obtain ⟨k, hk, c⟩ := g 2
    --> i : ℕ;  hi : i < ne;  a : |p.ofLp 0 - ec i| ≤ eh i;  j : ℕ;  hj : j < ne
    --> b : |p.ofLp 1 - ec j| ≤ eh j;  k : ℕ;  hk : k < ne;  c : |p.ofLp 2 - ec k| ≤ eh k
    have := h.f14 (j+Numerics.ne*i) (by nlinarith) k hk f hf
    --> this : bad 110 f (ec ((j + ne * i) / ne)) (ec ((j + ne * i) % ne)) (ec k) (eh ((j + ne * i) / ne)) (eh ((j + ne * i) % ne)) (eh k) = 0
    rw [Nat.add_mul_div_left _ _ (by omega), Nat.add_mul_mod_self_left, Nat.div_eq_of_lt hj, Nat.mod_eq_of_lt hj, zero_add] at this
    --> this : bad 110 f (ec i) (ec j) (ec k) (eh i) (eh j) (eh k) = 0
    exact h.bad_ok f p _ _ _ _ _ _ _ this a b c
  --> I : ¬∀ (k : Fin 3), |p.ofLp k| < 1000
  refine (o f hf).trans (add_le_add (le_add_of_nonneg_right (sum_nonneg fun A hA => ?_)) (sum_le_sum fun t ht => ?_))
  --> A : ℕ;  hA : A ∈ range 6  ⊢ 0 ≤ hardy f A (dA A p)
  · have := (h.f13.2.2.1 A (mr hA)).1; have : 0 ≤ dA A p := d2_nn ..
    unfold hardy; /-> ⊢ 0 ≤ if f = 0 then 0 else dc A * rexp (-(da A * dA A p)) / (8 * (dA A p + 1e-20)) -/ positivity
  --> t : ℕ;  ht : t ∈ range nC
  --> ⊢ min (Cc f t) 0 * rexp (-(Ca t * 810000)) ≤ Cc f t * gs (Ca t) (Cx t) (Cy t) (Cz t) p
  · obtain ⟨a, x, y, z⟩ := c t (mr ht)
    --> a : 0 < Ca t;  x : |Cx t| ≤ 100;  y : |Cy t| ≤ 100;  z : |Cz t| ≤ 100
    obtain ⟨k, I⟩ := not_forall.1 I
    --> k : Fin 3;  I : ¬|p.ofLp k| < 1000
    refine farb (neg_le_neg (mul_le_mul_of_nonneg_left (le_trans ?_ (co_sq _ _ _ p k)) a.le))
    --> ⊢ 810000 ≤ (p.ofLp k - ![Cx t, Cy t, Cz t] k) ^ 2
    have : |![Cx t, Cy t, Cz t] k| ≤ 100 := by fin_cases k <;> simpa
    have : 900 ≤ |p k-![Cx t, Cy t, Cz t] k| := by linarith [abs_sub_abs_le_abs_sub (p k) (![Cx t, Cy t, Cz t] k)]
    rw [← sq_abs]; /-> ⊢ 810000 ≤ |p.ofLp k - ![Cx t, Cy t, Cz t] k| ^ 2 -/ nlinarith
lemma xa : ∀ i < nX, 0 < Xa i := h.f13.1
lemma ua {t} (ht : t ∈ range nU) : 0 < Ua t := (h.f6.2.1 t (mr ht)).1
lemma xh : ∀ i < nX, H1 (Xf i) := fun i hi => gs_h1 (h.xa i hi) ..
lemma xn : ∀ i < nX, Ni (Xf i) := fun i hi => (h.xh i hi).ni
lemma vn (k) : Ni (vf k) := lc_ni h.xn _
lemma un : Ni Uf := .sum _ fun _ ht => (gs_ni (h.ua ht) _ _ _).cmul _
lemma yr : nY+nR ≤ nX := h.f13.2.2.2.2.2
lemma vX_eq {a} (ha : a < nY+nR) : vf (nP+a) = Xf a := by
  ext x; /-> x : Space  ⊢ vf (nP + a) x = Xf a x -/ simp [vf, lc, Cv, show nP+a < nP+nY+nR by omega, ha.trans_le h.yr]
lemma cover {u} (hu : H1 u) : tp*Kn u u+Numerics.eta*ip u u-∑ b ∈ range nR, pw b*ip (Xf (nY+b)) u^2 ≤ tau*Kn u u+ip u (Um u)+kappa*ip u u := by
  have yr := h.yr
  --> yr : nY + nR ≤ nX
  choose! v v1 v2 using fun b (hb : b ∈ range nR) => poin3 (h.xa (nY+b) (by have := mr hb; omega)) hu (Xx (nY+b)) (Xy (nY+b)) (Xz (nY+b))
  --> v : ℕ → ℝ
  --> v1 : ∀ b ∈ range nR, -(Xa (nY + b) / p32 (π / Xa (nY + b)) * ip (gs (Xa (nY + b)) (Xx (nY + b)) (Xy (nY + b)) (Xz (nY + b))) u ^ 2) ≤ v b
  --> v2 : ∀ b ∈ range nR, HI (fun x => gs (Xa (nY + b)) (Xx (nY + b)) (Xy (nY + b)) (Xz (nY + b)) x * ((∑ k, Dk k u x * Dk k u x) / 2 - Xa (nY + b) * (u x * u x))) (v b)
  choose! w w1 w2 using fun A (hA : A ∈ range 6) => hardy_loc (e := 0.00000000000000000001) hu (h.f13.2.2.1 A (mr hA)).2.le (by norm_num) (Rx A) (Ry A) (Rz A)
  --> w : ℕ → ℝ;  w1 : ∀ A ∈ range 6, 0 ≤ w A
  --> w2 : ∀ A ∈ range 6, HI (fun x => gs (da A) (Rx A) (Ry A) (Rz A) x * (∑ k, Dk k u x * Dk k u x - (1 / (4 * (d2 (Rx A) (Ry A) (Rz A) x + 1e-20)) - da A) * (u x * u x))) (w A)
  have a : -∑ b ∈ range nR, pw b*ip (Xf (nY+b)) u^2 ≤ ∑ b ∈ range nR, pc b*v b := by
    rw [← sum_neg_distrib]; /-> ⊢ ∑ x ∈ range nR, -(pw x * ip (Xf (nY + x)) u ^ 2) ≤ ∑ b ∈ range nR, pc b * v b -/ exact sum_le_sum fun b hb => le_of_eq_of_le (by unfold pw Xf; ring) (mul_le_mul_of_nonneg_left (v1 b hb) (h.f13.2.1 b (mr hb)))
  have b : 0 ≤ ∑ A ∈ range 6, dc A*w A := sum_nonneg fun A hA => mul_nonneg (h.f13.2.2.1 A (mr hA)).1 (w1 A hA)
  have := ((HI.sum _ fun b hb => (v2 b hb).cmul (pc b)).add ((HI.sum _ fun A hA => (w2 A hA).cmul (dc A)).cmul (1/2))).le
    ((((hu.kn hu).cmul (tau-tp)).add (hu.ni.ip (v := Um u) (h.un.mul hu.ni))).add ((hu.ni.ip hu.ni).cmul (kappa-Numerics.eta))) fun x => ?_
  --> this : ∑ i ∈ range nR, pc i * v i + 1 / 2 * ∑ i ∈ range 6, dc i * w i ≤ (tau - tp) * Kn u u + ip u (Um u) + (kappa - eta) * ip u u
  · linarith
  --> x : Space
  --> ⊢ ∑ i ∈ range nR, pc i * (gs (Xa (nY + i)) (Xx (nY + i)) (Xy (nY + i)) (Xz (nY + i)) x * ((∑ k, Dk k u x * Dk k u x) / 2 - Xa (nY + i) * (u x * u x))) + 1 / 2 * ∑ i ∈ range 6, dc i * (gs (da i) (Rx i) (Ry i) (Rz i) x * (∑ k, Dk k u x * Dk k u x - (1 / (4 * (d2 (Rx i) (Ry i) (Rz i) x + 1e-20)) - da i) * (u x * u x))) ≤ (tau - tp) * ∑ k, Dk k u x * Dk k u x + u x * Um u x + (kappa - eta) * (u x * u x)
  have K0 : 0 ≤ ∑ k, Dk k u x*Dk k u x := sum_nonneg fun _ _ => mul_self_nonneg _
  generalize ∑ k, Dk k u x*Dk k u x = K at *
  --> K : ℝ;  K0 : 0 ≤ K
  --> ⊢ ∑ i ∈ range nR, pc i * (… * (K / 2 - Xa (nY + i) * (u x * u x))) + 1 / 2 * ∑ i ∈ range 6, dc i * (gs (da i) (Rx i) (Ry i) (Rz i) x * (K - …)) ≤ (tau - tp) * K + u x * Um u x + (kappa - eta) * (u x * u x)
  refine sub_nonneg.1 ((add_nonneg (mul_nonneg (by positivity : 0 ≤ K/2) (h.CF_nn (f := 0) (by omega) x)) (mul_nonneg (mul_self_nonneg (u x)) (h.CF_nn (f := 1) (by omega) x))).trans_eq ?_)
  --> ⊢ K / 2 * CF 0 x + u x * u x * CF 1 x = … - (∑ i ∈ range nR, pc i * (gs (Xa (nY + i)) (Xx (nY + i)) (Xy (nY + i)) (Xz (nY + i)) x * (K / 2 - Xa (nY + i) * (u x * u x))) + 1 / 2 * ∑ i ∈ range 6, dc i * (gs (da i) (Rx i) (Ry i) (Rz i) x * (K - (1 / (4 * (d2 (Rx i) (Ry i) (Rz i) x + 1e-20)) - da i) * (u x * u x))))
  let G t := K/2*(Cc 0 t*gs (Ca t) (Cx t) (Cy t) (Cz t) x)+u x*u x*(Cc 1 t*gs (Ca t) (Cx t) (Cy t) (Cz t) x)
  have e1 : ∑ b ∈ range nR, G b = (-1)*∑ b ∈ range nR, pc b*(gs (Xa (nY+b)) (Xx (nY+b)) (Xy (nY+b)) (Xz (nY+b)) x*(K/2-Xa (nY+b)*(u x*u x))) := by
    rw [mul_sum]; refine sum_congr rfl fun b hb => ?_; simp [G, Cc, Ca, Cx, Cy, Cz, mr hb]; /-> b : ℕ;  hb : b ∈ range nR  ⊢ -(K / 2 * (pc b * …)) + u x * u x * (pc b * Xa (nY + b) * gs (Xa (nY + b)) (Xx (nY + b)) (Xy (nY + b)) (Xz (nY + b)) x) = -(pc b * (gs (Xa (nY + b)) (Xx (nY + b)) (Xy (nY + b)) (Xz (nY + b)) x * (K / 2 - Xa (nY + b) * (u x * u x)))) -/ ring
  have e2 : ∑ A ∈ range 6, G (nR+A)+u x*u x*∑ A ∈ range 6, hardy 1 A (dA A x) = (-1/2)*∑ A ∈ range 6, dc A*(gs (da A) (Rx A) (Ry A) (Rz A) x*(K-(1/(4*(d2 (Rx A) (Ry A) (Rz A) x+0.00000000000000000001))-da A)*(u x*u x))) := by
    rw [mul_sum, mul_sum, ← sum_add_distrib]; refine sum_congr rfl fun b hb => ?_; simp [G, Cc, Ca, Cx, Cy, Cz, mr hb, hardy, gs, dA, div_eq_mul_inv]; ring
  have e3 : ∑ t ∈ range nU, G (nR+(6+t)) = u x*Um u x := by
    rw [Um, Uf, sum_mul, mul_sum]; refine sum_congr rfl fun b hb => ?_; simp [G, Cc, Ca, Cx, Cy, Cz]; /-> b : ℕ;  hb : b ∈ range nU  ⊢ u x * u x * (Uc b * gs (Ua b) (Ux b) (Uy b) (Uz b) x) = u x * (Uc b * gs (Ua b) (Ux b) (Uy b) (Uz b) x * u x) -/ ring
  have e4 : ∑ t ∈ range nC, G t = _ := sum_add_distrib
  --> e4 : ∑ t ∈ range nC, G t = ∑ x_1 ∈ range nC, K / 2 * (Cc 0 x_1 * gs (Ca x_1) (Cx x_1) (Cy x_1) (Cz x_1) x) + ∑ x_1 ∈ range nC, u x * u x * (Cc 1 x_1 * gs (Ca x_1) (Cx x_1) (Cy x_1) (Cz x_1) x)
  rw [← mul_sum, ← mul_sum] at e4; nth_rw 1 [nC] at e4; rw [sum_range_add, sum_range_add] at e4
  --> e4 : ∑ x ∈ range nR, G x + (∑ x ∈ range 6, G (nR + x) + ∑ x ∈ range nU, G (nR + (6 + x))) = K / 2 * ∑ i ∈ range nC, Cc 0 i * gs (Ca i) (Cx i) (Cy i) (Cz i) x + u x * u x * ∑ i ∈ range nC, Cc 1 i * gs (Ca i) (Cx i) (Cy i) (Cz i) x
  have e5 : ∑ A ∈ range 6, hardy 0 A (dA A x) = 0 := by simp [hardy]
  simp only [CF, C0, e5, if_true, one_ne_zero, if_false]; /-> ⊢ K / 2 * (2 * (tau - tp) + 0 + ∑ t ∈ range nC, Cc 0 t * gs (Ca t) (Cx t) (Cy t) (Cz t) x) + u x * u x * (kappa - eta + ∑ A ∈ range 6, hardy 1 A (dA A x) + ∑ t ∈ range nC, Cc 1 t * gs (Ca t) (Cx t) (Cy t) (Cz t) x) = … -/ linarith only [e1, e2, e3, e4]
lemma xx {i j} (hi : i < nX) (hj : j < nX) (x) : Xf i x*Xf j x = XXf i j*gs (Xa i+Xa j) (XXx i j) (XXy i j) (XXz i j) x := gs_mul (add_pos (h.xa i hi) (h.xa j hj)) ..
lemma uu_le0 (c) : ip (Um (lc nX c Xf)) (Um (lc nX c Xf)) ≤ bf nX MU0 c c+drop*ip (lc nX c Xf) (lc nX c Xf) := by
  let g s t := gs (Ua s+Ua t) (UUx s t) (UUy s t) (UUz s t)
  let Z x := ∑ s ∈ range nU, ∑ t ∈ range nU, if keep s t = 0 then 0 else UUc s t*g s t x
  have le x : Uf x*Uf x ≤ Z x+drop := by
    rw [Uf, sum_mul_sum, ← tri _ _ fun _ _ => mul_comm _ _]; simp only [Z, drop, ← sum_add_distrib]
    --> ⊢ (∑ i ∈ range nU, ∑ j ∈ range nU, if j ≤ i then tw i j * (Uc i * gs (Ua i) (Ux i) (Uy i) (Uz i) x * (Uc j * gs (Ua j) (Ux j) (Uy j) (Uz j) x)) else 0) ≤ ∑ x_1 ∈ range nU, ∑ x_2 ∈ range nU, ((if keep x_1 x_2 = 0 then 0 else UUc x_1 x_2 * g x_1 x_2 x) + if keep x_1 x_2 = 0 then |UUc x_1 x_2| else 0)
    refine sum_le_sum fun s hs => sum_le_sum fun t ht => le_of_eq_of_le (b := UUc s t*g s t x) ?_ ?_
    --> s : ℕ;  hs : s ∈ range nU;  t : ℕ;  ht : t ∈ range nU
    --> ⊢ (if t ≤ s then tw s t * (Uc s * gs (Ua s) (Ux s) (Uy s) (Uz s) x * (Uc t * gs (Ua t) (Ux t) (Uy t) (Uz t) x)) else 0) = UUc s t * g s t x
    · rw [mul_mul_mul_comm (Uc s), gs_mul (add_pos (h.ua hs) (h.ua ht))]; simp only [UUc, g, UUf, UUx, UUy, UUz]; split_ifs <;> ring
    --> s : ℕ;  hs : s ∈ range nU;  t : ℕ;  ht : t ∈ range nU
    --> ⊢ UUc s t * g s t x ≤ (if keep s t = 0 then 0 else UUc s t * g s t x) + if keep s t = 0 then |UUc s t| else 0
    · split_ifs
      --> h✝ : keep s t = 0  ⊢ UUc s t * g s t x ≤ 0 + |UUc s t|
      · rw [zero_add]; refine (le_abs_self _).trans ?_; rw [abs_mul]; /-> ⊢ |UUc s t| * |g s t x| ≤ |UUc s t| -/ exact mul_le_of_le_one_right (abs_nonneg _) (gs_le (add_pos (h.ua hs) (h.ua ht)).le ..)
      --> h✝ : ¬keep s t = 0  ⊢ UUc s t * g s t x ≤ UUc s t * g s t x + 0
      · simp
  have I {a} (ha : 0 < a) X Y W : HI (fun x => gs a X Y W x*Z x) ((p32 a)⁻¹*usum (1/a) X Y W) := by
    simp only [Z, usum]; rw [mul_sum]; simp only [mul_sum]
    --> ⊢ HI (fun x => ∑ x_1 ∈ range nU, ∑ i ∈ range nU, gs a X Y W x * if keep x_1 i = 0 then 0 else UUc x_1 i * g x_1 i x) (∑ x ∈ range nU, ∑ i ∈ range (x + 1), (p32 a)⁻¹ * if keep x i = 0 then 0 else fast (UUw x i) (1 / a + UUi x i) (dd (X - UUx x i) (Y - UUy x i) (W - UUz x i)))
    refine .sum _ fun s hs => ?_
    --> s : ℕ;  hs : s ∈ range nU
    --> ⊢ HI (fun x => ∑ i ∈ range nU, gs a X Y W x * if keep s i = 0 then 0 else UUc s i * g s i x) (∑ i ∈ range (s + 1), (p32 a)⁻¹ * if keep s i = 0 then 0 else fast (UUw s i) (1 / a + UUi s i) (dd (X - UUx s i) (Y - UUy s i) (W - UUz s i)))
    rw [sum_le_ite (mr hs) _ fun t ht => by simp [fast, UUw, UUc, ht]]
    --> ⊢ HI … (∑ j ∈ range nU, (p32 a)⁻¹ * if keep s j = 0 then 0 else fast (UUw s j) (1 / a + UUi s j) (dd (X - UUx s j) (Y - UUy s j) (W - UUz s j)))
    refine .sum _ fun t ht => ?_
    --> t : ℕ;  ht : t ∈ range nU
    --> ⊢ HI (fun x => gs a X Y W x * if keep s t = 0 then 0 else UUc s t * g s t x) ((p32 a)⁻¹ * if keep s t = 0 then 0 else fast (UUw s t) (1 / a + UUi s t) (dd (X - UUx s t) (Y - UUy s t) (W - UUz s t)))
    split_ifs
    --> h✝ : keep s t = 0  ⊢ HI (fun x => gs a X Y W x * 0) ((p32 a)⁻¹ * 0)
    · simp [HI]
    --> h✝ : ¬keep s t = 0  ⊢ HI (fun x => gs a X Y W x * (UUc s t * g s t x)) ((p32 a)⁻¹ * …)
    have p := add_pos (h.ua hs) (h.ua ht)
    --> p : 0 < Ua s + Ua t
    refine ((ov_hi (add_pos ha p) X Y W (UUx s t) (UUy s t) (UUz s t)).cmul (UUc s t)).cg (fun _ => mul_left_comm _ _ _) ?_
    --> ⊢ (p32 a)⁻¹ * … = UUc s t * ov a (Ua s + Ua t) (dd (X - UUx s t) (Y - UUy s t) (W - UUz s t))
    simp only [fast, UUw, UUi, ov, pf]; generalize Ua s+Ua t = b at *; generalize dd _ _ _ = d
    --> b : ℝ;  p : 0 < b;  d : ℝ
    --> ⊢ (p32 a)⁻¹ * (UUc s t * p32 (π / b) / (p32 (1 / a + 1 / b) * rexp (d / (1 / a + 1 / b)))) = UUc s t * (p32 (π / (a + b)) * rexp (-(a * b / (a + b) * d)))
    rw [show p32 (π/(a+b)) = p32 (π/b)/p32 a/p32 (1/a+1/b) by rw [p32_div (by positivity), p32_div (by positivity)]; congr 1; field_simp; /-> ⊢ b + a = a + b -/ ring,
      show a*b/(a+b)*d = d/(1/a+1/b) by field_simp; ring, exp_neg]; /-> ⊢ … = UUc s t * (p32 (π / b) / p32 a / p32 (1 / a + 1 / b) * (rexp (d / (1 / a + 1 / b)))⁻¹) -/ ring
  have J {i j} (hi : i ∈ range nX) (hj : j ∈ range nX) : HI (fun x => Xf i x*Xf j x*Z x) _ :=
    ((I (add_pos (h.xa i (mr hi)) (h.xa j (mr hj))) (XXx i j) (XXy i j) (XXz i j)).cmul (XXf i j)).cg (fun x => by rw [h.xx (mr hi) (mr hj), mul_assoc]) rfl
  --> J : ∀ {i j : ℕ}, i ∈ range nX → j ∈ range nX → HI (fun x => Xf i x * Xf j x * Z x) (XXf i j * ((p32 (Xa i + Xa j))⁻¹ * usum (1 / (Xa i + Xa j)) (XXx i j) (XXy i j) (XXz i j)))
  have K : HI (fun x => lc nX c Xf x*lc nX c Xf x*Z x) (bf nX MU0 c c) := by
    refine (HI.sum _ fun i hi => HI.sum _ fun j hj => HI.cmul ⟨(J hi hj).1, rfl⟩ (c i*c j)).cg (fun x => by generalize Z x = z; simp only [lc]; reord) ?_
    --> ⊢ bf nX MU0 c c = ∑ i ∈ range nX, ∑ i_1 ∈ range nX, c i * c i_1 * ∫ (x : Space), Xf i x * Xf i_1 x * Z x
    rw [← tri _ _ fun i j => by simp only [mul_comm (c i), mul_comm (Xf i _)]]; simp only [bf, mul_sum]
    --> ⊢ ∑ x ∈ range nX, ∑ i ∈ range nX, c x * (c i * MU0 x i) = ∑ i ∈ range nX, ∑ j ∈ range nX, if j ≤ i then tw i j * (c i * c j * ∫ (x : Space), Xf i x * Xf j x * Z x) else 0
    refine sum_congr rfl fun i hi => sum_congr rfl fun j hj => ?_
    --> i : ℕ;  hi : i ∈ range nX;  j : ℕ;  hj : j ∈ range nX
    --> ⊢ c i * (c j * MU0 i j) = if j ≤ i then tw i j * (c i * c j * ∫ (x : Space), Xf i x * Xf j x * Z x) else 0
    rw [(J hi hj).2, MU0]; /-> ⊢ c i * (c j * if j ≤ i then tw i j * (XXf i j / p32 (Xa i + Xa j) * usum (1 / (Xa i + Xa j)) (XXx i j) (XXy i j) (XXz i j)) else 0) = if j ≤ i then tw i j * (c i * c j * (XXf i j * ((p32 (Xa i + Xa j))⁻¹ * usum (1 / (Xa i + Xa j)) (XXx i j) (XXy i j) (XXz i j)))) else 0 -/ split_ifs <;> ring
  have n := lc_ni h.xn c
  --> n : Ni (lc nX c Xf)
  exact ((h.un.mul n).ip (h.un.mul n)).le (K.add ((n.ip n).cmul drop)) fun x => by linarith [mul_le_mul_of_nonneg_left (le x) (mul_self_nonneg (lc nX c Xf x))]
lemma uu_le (c) : ip (Um (lc nX c Xf)) (Um (lc nX c Xf)) ≤ bf nX MUU c c+drop*ip (lc nX c Xf) (lc nX c Xf) := by
  refine (h.uu_le0 c).trans (add_le_add ?_ le_rfl)
  --> ⊢ bf nX MU0 c c ≤ bf nX MUU c c
  obtain ⟨T, hT⟩ : ∃ T : ℕ → ℕ → ℕ → ℕ → ℝ, ∀ i j s t, XXf i j/p32 (Xa i+Xa j)*fast (UUw s t) (1/(Xa i+Xa j)+UUi s t) (dd (XXx i j-UUx s t) (XXy i j-UUy s t) (XXz i j-UUz s t)) = T i j s t := ⟨_, fun _ _ _ _ => rfl⟩
  have small {i j s t} (hi : i < nX) (hj : j < nX) (hs : s ∈ range nU) (ht : t ∈ range nU) (k : ¬keep s t = 0) (z : UUa s t < wn i*wn j/XXf i j ∨ bb i s t*bb j s t < 1) : |T i j s t| ≤ wn i*wn j := by
    have p := add_pos (h.ua hs) (h.ua ht); have wi := h.f22 i hi; have wj := h.f22 j hj
    --> p : 0 < Ua s + Ua t;  wi : 0 < wn i;  wj : 0 < wn j
    have I {i j} (hi : i < nX) (hj : j < nX) : ∃ v, T i j s t = UUc s t*v ∧ HI (fun x => Xf i x*Xf j x*gs (Ua s+Ua t) (UUx s t) (UUy s t) (UUz s t) x) v := by
      have q := add_pos (h.xa i hi) (h.xa j hj)
      --> q : 0 < Xa i + Xa j
      refine ⟨_, ?_, ((ov_hi (add_pos q p) (XXx i j) (XXy i j) (XXz i j) (UUx s t) (UUy s t) (UUz s t)).cmul (XXf i j)).cg (fun x => by rw [h.xx hi hj, mul_assoc]) rfl⟩
      --> ⊢ T i j s t = UUc s t * (XXf i j * ov (Xa i + Xa j) (Ua s + Ua t) (dd (XXx i j - UUx s t) (XXy i j - UUy s t) (XXz i j - UUz s t)))
      rw [← hT]; simp only [fast, UUw, UUi, ov, pf]; generalize Ua s+Ua t = b at p ⊢; generalize Xa i+Xa j = a at q ⊢; generalize dd _ _ _ = d
      --> b : ℝ;  p : 0 < b;  a : ℝ;  q : 0 < a;  d : ℝ
      --> ⊢ XXf i j / p32 a * (UUc s t * p32 (π / b) / (p32 (1 / a + 1 / b) * rexp (d / (1 / a + 1 / b)))) = UUc s t * (XXf i j * (p32 (π / (a + b)) * rexp (-(a * b / (a + b) * d))))
      rw [show p32 (π/(a+b)) = p32 (π/b)/p32 a/p32 (1/a+1/b) by rw [p32_div (by positivity), p32_div (by positivity)]; congr 1; field_simp; ring,
        show a*b/(a+b)*d = d/(1/a+1/b) by field_simp; ring, exp_neg]; /-> ⊢ … = UUc s t * (XXf i j * (p32 (π / b) / p32 a / p32 (1 / a + 1 / b) * (rexp (d / (1 / a + 1 / b)))⁻¹)) -/ ring
    obtain ⟨v, e, V⟩ := I hi hj
    --> v : ℝ;  e : T i j s t = UUc s t * v
    --> V : HI (fun x => Xf i x * Xf j x * gs (Ua s + Ua t) (UUx s t) (UUy s t) (UUz s t) x) v
    rcases z with z | z
    --> z : UUa s t < wn i * wn j / XXf i j
    · have f : 0 < XXf i j := exp_pos _
      have a := V.nn fun x => (mul_pos (mul_pos (gs_pos ..) (gs_pos ..)) (gs_pos ..)).le
      --> a : 0 ≤ v
      have b := V.le ((gs_hi p (UUx s t) (UUy s t) (UUz s t)).cmul (XXf i j)) fun x => by
        --> x : Space
        --> ⊢ Xf i x * Xf j x * gs (Ua s + Ua t) (UUx s t) (UUy s t) (UUz s t) x ≤ XXf i j * gs (Ua s + Ua t) (UUx s t) (UUy s t) (UUz s t) x
        rw [h.xx hi hj]; /-> ⊢ XXf i j * gs (Xa i + Xa j) (XXx i j) (XXy i j) (XXz i j) x * … ≤ … -/ exact mul_le_mul_of_nonneg_right (mul_le_of_le_one_right f.le (le_of_abs_le (gs_le (add_pos (h.xa i hi) (h.xa j hj)).le ..))) (gs_pos ..).le
      --> b : v ≤ XXf i j * p32 (π / (Ua s + Ua t))
      rw [lt_div_iff₀ f, UUa, UUw, abs_mul, abs_of_pos (p32_pos (div_pos pi_pos p))] at z
      --> z : |UUc s t| * p32 (π / (Ua s + Ua t)) * XXf i j < wn i * wn j
      rw [e, abs_mul, abs_of_nonneg a]; /-> ⊢ |UUc s t| * v ≤ wn i * wn j -/ linarith [mul_le_mul_of_nonneg_left b (abs_nonneg (UUc s t))]
    --> z : bb i s t * bb j s t < 1
    · obtain ⟨a, ea, A⟩ := I hi hi; obtain ⟨b, eb, B⟩ := I hj hj
      --> a : ℝ;  ea : T i i s t = UUc s t * a
      --> A : HI (fun x => Xf i x * Xf i x * gs (Ua s + Ua t) (UUx s t) (UUy s t) (UUz s t) x) a;  b : ℝ
      --> eb : T j j s t = UUc s t * b
      --> B : HI (fun x => Xf j x * Xf j x * gs (Ua s + Ua t) (UUx s t) (UUy s t) (UUz s t) x) b
      have d : discrim a (2*v) b ≤ 0 := discrim_le_zero fun r => by
        --> r : ℝ  ⊢ 0 ≤ a * (r * r) + 2 * v * r + b
        have := (((A.cmul (r*r)).add (V.cmul (2*r))).add B).nn fun x => by linarith [mul_nonneg (sq_nonneg (r*Xf i x+Xf j x)) (gs_pos (Ua s+Ua t) (UUx s t) (UUy s t) (UUz s t) x).le]
        --> this : 0 ≤ r * r * a + 2 * r * v + b
        linarith
      rw [bb, bb, if_neg k, if_neg k, hT, hT, ea, eb, div_mul_div_comm, div_lt_one (by positivity)] at z
      --> z : UUc s t * a * (UUc s t * b) < wn i ^ 2 * wn j ^ 2
      refine abs_le_of_sq_le_sq ?_ (by positivity); rw [e]; rw [discrim] at d
      --> d : (2 * v) ^ 2 - 4 * a * b ≤ 0  ⊢ (UUc s t * v) ^ 2 ≤ (wn i * wn j) ^ 2
      linarith [mul_le_mul_of_nonneg_left d (sq_nonneg (UUc s t))]
  have ent {i j} (hi : i < nX) (hj : j < nX) : |MU0 i j-MU1 i j| ≤ 2*(nU*(nU*(wn i*wn j))) := by
    have w := mul_pos (h.f22 i hi) (h.f22 j hj)
    --> w : 0 < wn i * wn j
    have sb {n : ℕ} {f : ℕ → ℝ} {b : ℝ} (k : ∀ t ∈ range n, |f t| ≤ b) : |∑ t ∈ range n, f t| ≤ n*b := (abs_sum_le_sum_abs _ _).trans ((sum_le_sum k).trans_eq (by simp))
    rw [MU0, MU1]; split_ifs; swap; rw [sub_self, abs_zero]; /-> h✝ : ¬j ≤ i  ⊢ 0 ≤ 2 * (↑nU * (↑nU * (wn i * wn j))) -/ positivity
    --> h✝ : j ≤ i
    --> ⊢ |tw i j * (XXf i j / p32 (Xa i + Xa j) * usum (1 / (Xa i + Xa j)) (XXx i j) (XXy i j) (XXz i j)) - tw i j * (XXf i j / p32 (Xa i + Xa j) * usum2 i j (wn i * wn j / XXf i j) (1 / (Xa i + Xa j)) (XXx i j) (XXy i j) (XXz i j))| ≤ 2 * (↑nU * (↑nU * (wn i * wn j)))
    rw [← mul_sub, abs_mul]; refine mul_le_mul (by unfold tw; split_ifs <;> norm_num) ?_ (abs_nonneg _) zero_le_two
    --> ⊢ |XXf i j / p32 (Xa i + Xa j) * … - XXf i j / p32 (Xa i + Xa j) * …| ≤ ↑nU * (↑nU * (wn i * wn j))
    simp only [usum, usum2, mul_sum, ← sum_sub_distrib]
    refine sb fun s hs => (sb (b := wn i*wn j) fun t ht => ?_).trans (mul_le_mul_of_nonneg_right (Nat.cast_le.2 (mr hs)) w.le)
    --> s : ℕ;  hs : s ∈ range nU;  t : ℕ;  ht : t ∈ range (s + 1)  ⊢ (long)
    split_ifs with k z
    --> k : keep s t = 0  ⊢ |XXf i j / p32 (Xa i + Xa j) * 0 - XXf i j / p32 (Xa i + Xa j) * 0| ≤ wn i * wn j
    · rw [sub_self, abs_zero]; /-> ⊢ 0 ≤ wn i * wn j -/ exact w.le
    --> k : ¬keep s t = 0;  z : UUa s t < wn i * wn j / XXf i j ∨ bb i s t * bb j s t < 1
    --> ⊢ |XXf i j / p32 (Xa i + Xa j) * fast (UUw s t) (1 / (Xa i + Xa j) + UUi s t) (dd (XXx i j - UUx s t) (XXy i j - UUy s t) (XXz i j - UUz s t)) - XXf i j / p32 (Xa i + Xa j) * 0| ≤ wn i * wn j
    · rw [mul_zero, sub_zero, hT]; /-> ⊢ |T i j s t| ≤ wn i * wn j -/ exact small hi hj hs (range_mono (mr hs) ht) k z
    --> k : ¬keep s t = 0;  z : ¬(UUa s t < wn i * wn j / XXf i j ∨ bb i s t * bb j s t < 1)
    --> ⊢ |XXf i j / p32 (Xa i + Xa j) * fast (UUw s t) (1 / (Xa i + Xa j) + UUi s t) (dd (XXx i j - UUx s t) (XXy i j - UUy s t) (XXz i j - UUz s t)) - XXf i j / p32 (Xa i + Xa j) * fast (UUw s t) (1 / (Xa i + Xa j) + UUi s t) (dd (XXx i j - UUx s t) (XXy i j - UUy s t) (XXz i j - UUz s t))| ≤ wn i * wn j
    · rw [sub_self, abs_zero]; exact w.le
  have key : ∑ i ∈ range nX, ∑ j ∈ range nX, c i*(c j*MU0 i j) ≤ ∑ i ∈ range nX, ∑ j ∈ range nX, (c i*(c j*MU1 i j)+(nU:ℝ)^2*(c i*wn i)^2+(nU:ℝ)^2*(c j*wn j)^2) := sum_le_sum fun i hi => sum_le_sum fun j hj => by
    --> i : ℕ;  hi : i ∈ range nX;  j : ℕ;  hj : j ∈ range nX
    --> ⊢ c i * (c j * MU0 i j) ≤ c i * (c j * MU1 i j) + ↑nU ^ 2 * (c i * wn i) ^ 2 + ↑nU ^ 2 * (c j * wn j) ^ 2
    have e := abs_le.1 (ent (mr hi) (mr hj))
    --> e : -(2 * (↑nU * (↑nU * (wn i * wn j)))) ≤ MU0 i j - MU1 i j ∧ MU0 i j - MU1 i j ≤ 2 * (↑nU * (↑nU * (wn i * wn j)))
    rcases le_total 0 (c i*c j) with k | k
    --> k : 0 ≤ c i * c j
    · linarith [mul_le_mul_of_nonneg_left e.2 k, sq_nonneg (nU*(c i*wn i-c j*wn j))]
    --> k : c i * c j ≤ 0
    · linarith [mul_le_mul_of_nonpos_left e.1 k, sq_nonneg (nU*(c i*wn i+c j*wn j))]
  have dg : bf nX (fun i j => if i = j then 2*(nU:ℝ)^2*nX*wn i^2 else 0) c c = 2*(nU:ℝ)^2*nX*∑ i ∈ range nX, (c i*wn i)^2 := by
    rw [bf, mul_sum]; refine sum_congr rfl fun i hi => ?_; simp [mr hi]; /-> i : ℕ;  hi : i ∈ range nX  ⊢ c i * (c i * (2 * ↑nU ^ 2 * ↑nX * wn i ^ 2)) = 2 * ↑nU ^ 2 * ↑nX * (c i * wn i) ^ 2 -/ ring
  unfold MUU; rw [bf_add, dg]
  --> ⊢ bf nX MU0 c c ≤ bf nX MU1 c c + 2 * ↑nU ^ 2 * ↑nX * ∑ i ∈ range nX, (c i * wn i) ^ 2
  simp only [sum_add_distrib, ← mul_sum, sum_const, card_range, nsmul_eq_mul] at key; unfold bf; /-> key : ∑ x ∈ range nX, c x * ∑ i ∈ range nX, c i * MU0 x i ≤ ∑ x ∈ range nX, c x * ∑ i ∈ range nX, c i * MU1 x i + ↑nU ^ 2 * (↑nX * ∑ i ∈ range nX, (c i * wn i) ^ 2) + ↑nU ^ 2 * (↑nX * ∑ i ∈ range nX, (c i * wn i) ^ 2)  ⊢ ∑ i ∈ range nX, c i * ∑ j ∈ range nX, c j * MU0 i j ≤ ∑ i ∈ range nX, c i * ∑ j ∈ range nX, c j * MU1 i j + … -/ linarith
lemma xS (c d) : ip (lc nX c Xf) (lc nX d Xf) = bf nX XS c d := ip_bf h.xn h.xn (fun i hi j hj => (ov_hi (add_pos (h.xa i hi) (h.xa j hj)) _ _ _ _ _ _).2) c d
lemma resid {u} (hu : H1 u) (x p y g0 g : ℕ → ℝ) (hp : ∀ i, p i = tau*x i+(-tp)*y i) (d) (hd : d = fun z => u z+(-1)*lc nX x Xf z) :
    bf nX MH x x+(-1/Numerics.eta)*(bf nX MLL p p+2*bf nX MLU p x-2*bf nX ML p g0+bf nX XS g0 g0-2*bf nX MU g0 x)-tp*(bf nX ML y y-2*bf nX XS y g+bf nX MC g g)
    +2*(ip (lc nX g0 Xf) d+tp*ip (lc nX g Xf) d+kappa*ip (lc nX x Xf) d)-∑ b ∈ range nR, pw b*ip (Xf (nY+b)) d^2 ≤ tau*Kn u u+ip u (Um u)+kappa*ip u u := by
  have H := lc_h1 h.xh; have N := lc_ni h.xn
  --> H : ∀ (c : ℕ → ℝ), H1 (lc nX c Xf);  N : ∀ (c : ℕ → ℝ), Ni (lc nX c Xf)
  have D : H1 d := hd ▸ hu.add ((H x).cmul _)
  have ln : ∀ i < nX, Ni (Lf i) := fun i hi => lg_ni (h.xa i hi) _ _ _
  have um {u} (n : Ni u) : Ni (Um u) := h.un.mul n
  have KL c {u} (hu : H1 u) : Kn (lc nX c Xf) u = ip (lc nX c Lf) u := by
    rw [Kn_lc h.xh hu, ip_lc ln hu.ni]; /-> ⊢ ∑ i ∈ range nX, c i * Kn (Xf i) u = ∑ i ∈ range nX, c i * ip (Lf i) u -/ exact sum_congr rfl fun i hi => congrArg _ (Kn_gs (h.xa i (mr hi)) _ _ _ hu)
  have mL := ip_bf (M := ML) ln h.xn fun i hi j hj => kin_eq (h.xa i hi) (h.xa j hj) ..
  --> mL : ∀ (c d : ℕ → ℝ), ip (lc nX c Lf) (lc nX d Xf) = bf nX ML c d
  have mLL := ip_bf (M := MLL) ln ln fun i hi j hj => kin2_eq (h.xa i hi) (h.xa j hj) ..
  --> mLL : ∀ (c d : ℕ → ℝ), ip (lc nX c Lf) (lc nX d Lf) = bf nX MLL c d
  have eU : Um (lc nX x Xf) = lc nX x fun i => Um (Xf i) := by ext z; simp only [Um, lc]; /-> z : Space  ⊢ Uf z * ∑ i ∈ range nX, x i * Xf i z = ∑ i ∈ range nX, x i * (Uf z * Xf i z) -/ reord
  have iU {f j} (hf : Ni f) (hj : j < nX) : ip f (Um (Xf j)) = ∑ t ∈ range nU, Uc t*XUf j t*ip f (gs (Xa j+Ua t) (XUx j t) (XUy j t) (XUz j t)) := by
    refine ((HI.sum _ fun t ht => (hf.ip (gs_ni (add_pos (h.xa j hj) (h.ua ht)) _ _ _)).cmul _).cg (fun z => ?_) rfl).2
    --> z : Space
    --> ⊢ f z * Um (Xf j) z = ∑ i ∈ range nU, Uc i * XUf j i * (f z * gs (Xa j + Ua i) (XUx j i) (XUy j i) (XUz j i) z)
    rw [Um, Uf, sum_mul, mul_sum]; refine sum_congr rfl fun t ht => ?_
    --> t : ℕ;  ht : t ∈ range nU
    --> ⊢ f z * (Uc t * gs (Ua t) (Ux t) (Uy t) (Uz t) z * Xf j z) = Uc t * XUf j t * (f z * gs (Xa j + Ua t) (XUx j t) (XUy j t) (XUz j t) z)
    rw [mul_assoc, mul_comm _ (Xf j z), Xf, gs_mul (add_pos (h.xa j hj) (h.ua ht))]; simp only [XUf, XUx, XUy, XUz]; /-> ⊢ f z * (Uc t * (pf (Xa j) (Ua t) (dd (Xx j - Ux t) (Xy j - Uy t) (Xz j - Uz t)) * gs (Xa j + Ua t) (mid (Xa j) (Ua t) (Xx j) (Ux t)) (mid (Xa j) (Ua t) (Xy j) (Uy t)) (mid (Xa j) (Ua t) (Xz j) (Uz t)) z)) = Uc t * pf (Xa j) (Ua t) (dd (Xx j - Ux t) (Xy j - Uy t) (Xz j - Uz t)) * (f z * gs (Xa j + Ua t) (mid (Xa j) (Ua t) (Xx j) (Ux t)) (mid (Xa j) (Ua t) (Xy j) (Uy t)) (mid (Xa j) (Ua t) (Xz j) (Uz t)) z) -/ ring
  have mU := ip_bf (M := MU) h.xn (fun j hj => um (h.xn j hj)) (fun i hi j hj => (iU (h.xn i hi) hj).trans (sum_congr rfl fun t ht => congrArg _ (ov_hi (add_pos (h.xa i hi) (add_pos (h.xa j hj) (h.ua ht))) _ _ _ _ _ _).2)) (d := x)
  --> mU : ∀ (c : ℕ → ℝ), ip (lc nX c Xf) (lc nX x fun j => Um (Xf j)) = bf nX MU c x
  have mLU := ip_bf (M := MLU) ln (fun j hj => um (h.xn j hj)) (fun i hi j hj => (iU (ln i hi) hj).trans (sum_congr rfl fun t ht => congrArg _ (kin_eq (h.xa i hi) (add_pos (h.xa j hj) (h.ua ht)) ..))) p x
  --> mLU : ip (lc nX p Lf) (lc nX x fun j => Um (Xf j)) = bf nX MLU p x
  simp only [← eU] at mU mLU
  --> mU : ∀ (c : ℕ → ℝ), ip (lc nX c Xf) (Um (lc nX x Xf)) = bf nX MU c x
  --> mLU : ip (lc nX p Lf) (Um (lc nX x Xf)) = bf nX MLU p x
  have et := h.f13.2.2.2.1; have t0 := h.f13.2.2.2.2.1
  --> et : 0 < eta;  t0 : 0 < tp
  have eH : bf nX MH x x = tau*bf nX ML x x+bf nX MU x x+(kappa-drop/Numerics.eta)*bf nX XS x x+(-1/Numerics.eta)*bf nX MUU x x := by unfold MH; /-> ⊢ bf nX (fun i j => tau * ML i j + MU i j + (kappa - drop / eta) * XS i j + -1 / eta * MUU i j) x x = … -/ simp only [bf_add, bf_mul]
  have ep : ip (lc nX p Lf) d = tau*ip (lc nX x Lf) d+(-tp)*ip (lc nX y Lf) d := by simp only [ip_lc ln D.ni, hp, mul_sum, ← sum_add_distrib]; /-> ⊢ ∑ x_1 ∈ range nX, (tau * x x_1 + -tp * y x_1) * ip (Lf x_1) d = ∑ x_1 ∈ range nX, (tau * (x x_1 * ip (Lf x_1) d) + -tp * (y x_1 * ip (Lf x_1) d)) -/ scr
  have KA {a b} (A : H1 a) (B : H1 b) : Kn (fun z => a z+b z) (fun z => a z+b z) = Kn a a+2*Kn b a+Kn b b :=
    ((A.add B).kn (A.add B)).2.symm.trans ((((A.kn A).add ((B.kn A).cmul 2)).add (B.kn B)).cg (fun z => by simp only [fun k => ((A.hd k).add (B.hd k)).2, Fin.sum_univ_three]; ring) rfl).2
  have eu : u = fun z => d z+lc nX x Xf z := by ext z; /-> z : Space  ⊢ u z = d z + lc nX x Xf z -/ simp [hd]
  have s1 := KA D (H x); rw [← eu, KL _ D, KL _ (H x)] at s1
  --> s1 : Kn u u = Kn d d + 2 * ip (lc nX x Lf) d + ip (lc nX x Lf) (lc nX x Xf)
  have Ux := um (N x); have Lp := lc_ni ln p; have n := D.ni
  --> Ux : Ni (Um (lc nX x Xf));  Lp : Ni (lc nX p Lf);  n : Ni d
  have s2 := (((((n.ip (um n)).add ((Ux.ip n).cmul 2)).add ((N x).ip Ux))).add ((((n.ip n).add (((N x).ip n).cmul 2)).add ((N x).ip (N x))).cmul kappa)).le
    ((hu.ni.ip (um hu.ni)).add ((hu.ni.ip hu.ni).cmul kappa)) fun z => le_of_eq (by simp only [eu, Um]; /-> z : Space  ⊢ d z * (Uf z * d z) + 2 * (Uf z * lc nX x Xf z * d z) + lc nX x Xf z * (Uf z * lc nX x Xf z) + kappa * (d z * d z + 2 * (lc nX x Xf z * d z) + lc nX x Xf z * lc nX x Xf z) = (d z + lc nX x Xf z) * (Uf z * (d z + lc nX x Xf z)) + kappa * ((d z + lc nX x Xf z) * (d z + lc nX x Xf z)) -/ ring)
  --> s2 : ip d (Um d) + 2 * ip (Um (lc nX x Xf)) d + ip (lc nX x Xf) (Um (lc nX x Xf)) + kappa * (ip d d + 2 * ip (lc nX x Xf) d + ip (lc nX x Xf) (lc nX x Xf)) ≤ ip u (Um u) + kappa * ip u u
  have s3 := (((((((Lp.ip Lp).add (Ux.ip Ux)).add ((N g0).ip (N g0))).add ((((Lp.ip Ux).sub (Lp.ip (N g0))).sub ((N g0).ip Ux)).cmul 2)).cmul Numerics.eta⁻¹).add ((((Lp.ip n).add (Ux.ip n)).sub ((N g0).ip n)).cmul 2)).add ((n.ip n).cmul Numerics.eta)).nn
    fun z => (div_nonneg (sq_nonneg (lc nX p Lf z+Um (lc nX x Xf) z-lc nX g0 Xf z+Numerics.eta*d z)) et.le).trans_eq (by field_simp; /-> z : Space  ⊢ (lc nX p Lf z + Um (lc nX x Xf) z - lc nX g0 Xf z + eta * d z) ^ 2 = lc nX p Lf z ^ 2 + Um (lc nX x Xf) z ^ 2 + lc nX g0 Xf z ^ 2 + 2 * (lc nX p Lf z * (Um (lc nX x Xf) z - lc nX g0 Xf z) - Um (lc nX x Xf) z * lc nX g0 Xf z) + (lc nX p Lf z + Um (lc nX x Xf) z - lc nX g0 Xf z) * eta * d z * 2 + eta ^ 2 * d z ^ 2 -/ ring)
  --> s3 : 0 ≤ eta⁻¹ * (ip (lc nX p Lf) (lc nX p Lf) + ip (Um (lc nX x Xf)) (Um (lc nX x Xf)) + ip (lc nX g0 Xf) (lc nX g0 Xf) + 2 * (ip (lc nX p Lf) (Um (lc nX x Xf)) - ip (lc nX p Lf) (lc nX g0 Xf) - ip (lc nX g0 Xf) (Um (lc nX x Xf)))) + 2 * (ip (lc nX p Lf) d + ip (Um (lc nX x Xf)) d - ip (lc nX g0 Xf) d) + eta * ip d d
  have s4 : 2*ip (lc nX g Xf) _ ≤ _+bf nX MC g g := hminus Xa Xx Xy Xz g h.xa (D.add (H y))
  --> s4 : (2 * ip (lc nX g Xf) fun x => d x + lc nX y Xf x) ≤ (Kn (fun x => d x + lc nX y Xf x) fun x => d x + lc nX y Xf x) + bf nX MC g g
  rw [KA D (H y), KL _ D, KL _ (H y), show ip (lc nX g Xf) (fun z => d z+lc nX y Xf z) = _ from ((((N g).ip n).add ((N y).ip (N g))).cg (fun z => by ring) rfl).2] at s4
  --> s4 : 2 * (ip (lc nX g Xf) d + ip (lc nX y Xf) (lc nX g Xf)) ≤ Kn d d + 2 * ip (lc nX y Lf) d + ip (lc nX y Lf) (lc nX y Xf) + bf nX MC g g
  rw [eH]; simp only [← mL, ← mLL, ← mU, ← mLU, ← h.xS, div_eq_mul_inv, s1]
  linarith [h.cover D, mul_le_mul_of_nonneg_left s4 t0.le, mul_le_mul_of_nonneg_left (h.uu_le x) (inv_pos.2 et).le]
lemma onebody {u} (hu : H1 u) : 0 ≤ tau*Kn u u+ip u (Um u)+kappa*ip u u+bf nm (fun k l => Fv k l+∑ n ∈ range nf, fc n k*fc n l) (fun k => ip (vf k) u) (fun k => ip (vf k) u) := by
  generalize ho : (fun k => ip (vf k) u) = o
  --> o : ℕ → ℝ;  ho : (fun k => ip (vf k) u) = o  ⊢ 0 ≤ … + bf nm … o o
  obtain ⟨d, hd⟩ : ∃ d, d = fun z => u z+(-1)*lc nX (lc nm o zx) Xf z := ⟨_, rfl⟩
  have N := lc_ni h.xn
  --> N : ∀ (c : ℕ → ℝ), Ni (lc nX c Xf)
  have D : Ni d := hd ▸ hu.ni.add ((N _).cmul _)
  have R := h.resid hu (lc nm o zx) (lc nm o zp) (lc nm o zy) (lc nm o z0) (lc nm o zg) (fun i => by unfold zp; simp only [lc_add, lc_mul]) d hd
  have P : 0 ≤ bf nm (fun k l => low k l+Fv k l+∑ n ∈ range nf, fc n k*fc n l) o o := (h.f23 o).trans_eq (by rw [bf]; sc1; rw [mul_sum]; sc1; /-> x✝³ : ℕ;  x✝² : x✝³ ∈ range nm;  x✝¹ : ℕ;  x✝ : x✝¹ ∈ range nm  ⊢ o x✝³ * (fun k l => low k l + Fv k l + ∑ n ∈ range nf, fc n k * fc n l) x✝³ x✝¹ * o x✝¹ = o x✝³ * (o x✝¹ * (low x✝³ x✝¹ + Fv x✝³ x✝¹ + ∑ n ∈ range nf, fc n x✝³ * fc n x✝¹)) -/ ring)
  have ed j (hj : j < nm) : lc nm o dv j = ip (vf j) d := by
    rw [hd, show ip (vf j) (fun z => u z+(-1)*lc nX (lc nm o zx) Xf z) = _ from ((((h.vn j).ip hu.ni).sub ((N (lc nm o zx)).ip (h.vn j))).cg (fun z => by ring) rfl).2, congrFun ho j, vf, h.xS]
    --> ⊢ lc nm o dv j = o j - bf nX XS (lc nm o zx) (Cv j)
    simp only [lc, dv, mul_sub, sum_sub_distrib]; congr 1
    --> ⊢ (∑ x ∈ range nm, o x * if x = j then 1 else 0) = o j
    · simp [hj]
    --> ⊢ ∑ x ∈ range nm, o x * ∑ i ∈ range nX, zx x i * vX j i = bf nX XS (lc nm o zx) (Cv j)
    · simp only [bf, lc, vX]; /-> ⊢ ∑ x ∈ range nm, o x * ∑ i ∈ range nX, zx x i * ∑ j_1 ∈ range nX, Cv j j_1 * XS i j_1 = ∑ i ∈ range nX, (∑ i_1 ∈ range nm, o i_1 * zx i_1 i) * ∑ j_1 ∈ range nX, Cv j j_1 * XS i j_1 -/ reord
  have e1 : ∑ j ∈ range nm, lc nm o zm j*lc nm o dv j = ip (lc nX (lc nm o z0) Xf) d+tp*ip (lc nX (lc nm o zg) Xf) d+kappa*ip (lc nX (lc nm o zx) Xf) d := by
    rw [sum_congr rfl fun j hj => by rw [ed j (mr hj)], ← ip_lc (fun j _ => h.vn j) D]; unfold vf; rw [← lc_lc]
    --> ⊢ ip (lc nX (lc nm (lc nm o zm) Cv) Xf) d = …
    unfold z0; simp only [ip_lc h.xn D, mul_sum, ← sum_add_distrib, lc_add, lc_mul, lc_mv]; sc1; rw [lc]; simp only [CvT]; /-> x✝¹ : ℕ;  x✝ : x✝¹ ∈ range nX  ⊢ (∑ i ∈ range nm, lc nm o zm i * Cv i x✝¹) * ip (Xf x✝¹) d = (∑ i ∈ range nm, lc nm o zm i * Cv i x✝¹ + -tp * lc nm o zg x✝¹ + -kappa * lc nm o zx x✝¹) * ip (Xf x✝¹) d + tp * (lc nm o zg x✝¹ * ip (Xf x✝¹) d) + kappa * (lc nm o zx x✝¹ * ip (Xf x✝¹) d) -/ ring
  have e2 : ∑ b ∈ range nR, lc nm o (fun k b => dv k (nP+(nY+b))) b*lc nm o (fun l b => pw b*dv l (nP+(nY+b))) b = ∑ b ∈ range nR, pw b*ip (Xf (nY+b)) d^2 := sum_congr rfl fun b hb => by
    --> b : ℕ;  hb : b ∈ range nR
    --> ⊢ lc nm o (fun k b => dv k (nP + (nY + b))) b * lc nm o (fun l b => pw b * dv l (nP + (nY + b))) b = pw b * ip (Xf (nY + b)) d ^ 2
    have := mr hb; have := h.f16
    --> this✝ : b < nR;  this : nP + nY + nR ≤ nm
    rw [← h.vX_eq (by omega), ← ed _ (by omega), pow_two]; simp only [lc]; /-> ⊢ (∑ x ∈ range nm, o x * dv x (nP + (nY + b))) * ∑ x ∈ range nm, o x * (pw b * dv x (nP + (nY + b))) = pw b * ((∑ x ∈ range nm, o x * dv x (nP + (nY + b))) * ∑ x ∈ range nm, o x * dv x (nP + (nY + b))) -/ reord
  simp only [bf_add] at P ⊢
  --> P : 0 ≤ bf nm low o o + bf nm Fv o o + bf nm (fun i j => ∑ n ∈ range nf, fc n i * fc n j) o o
  --> ⊢ 0 ≤ … + (bf nm Fv o o + bf nm (fun i j => ∑ n ∈ range nf, fc n i * fc n j) o o)
  refine P.trans ?_; rw [← add_assoc]; gcongr ?_+_+_; refine le_of_eq_of_le ?_ R
  unfold low; simp only [bf_add, bf_mul, bil]; rw [e1, e2]
  unfold Ax Ap A0 Ay Ag; simp only [lc_add, lc_mul, lc_mv]
  have k (c f : ℕ → ℝ) (r : ℝ) : ∑ i ∈ range nX, c i*(r*f i) = r*∑ i ∈ range nX, c i*f i := by reord
  simp only [bf, mul_add, sum_add_distrib, k]; ring
end Facts
lemma Ni.bd {α : Type*} [MeasureSpace α] {f : α → ℝ} (h : Ni f) : Bd f := h.1
lemma gram_schmidt {n m : ℕ} {f : ℕ → Space → ℝ} (hf : ∀ i < n, Ni (f i)) (c S L C : ℕ → ℕ → ℝ) (hS : ∀ p q, ip (lc n (c p) f) (lc n (c q) f) = S p q)
    (hL : ∀ j i, L j i = (S j i-∑ k ∈ range j, L k j*L k i)/√(S j j-∑ k ∈ range j, L k j*L k j))
    (hC : ∀ j i, C j i = (c j i-∑ k ∈ range j, L k j*C k i)/√(S j j-∑ k ∈ range j, L k j*L k j))
    (hp : ∀ j < m, 0 < S j j-∑ k ∈ range j, L k j*L k j) : ∀ j < m, ∀ k < m, ip (lc n (C j) f) (lc n (C k) f) = dl j k := by
  have N := lc_ni hf
  --> N : ∀ (c : ℕ → ℝ), Ni (lc n c f)
  have R j {u} (hu : Ni u) : ip (lc n (C j) f) u = (ip (lc n (c j) f) u-∑ k ∈ range j, L k j*ip (lc n (C k) f) u)/√(S j j-∑ k ∈ range j, L k j*L k j) := by
    simp only [ip_lc hf hu, hC j, div_eq_mul_inv]; generalize (√_)⁻¹ = r; distr; /-> r : ℝ  ⊢ ∑ x ∈ range n, c j x * r * ip (f x) u - ∑ x ∈ range n, (∑ k ∈ range j, L k j * C k x) * r * ip (f x) u = (∑ i ∈ range n, c j i * ip (f i) u) * r - (∑ x ∈ range j, L x j * ∑ i ∈ range n, C x i * ip (f i) u) * r -/ terms <;> reord
  have A j : ∀ i, ip (lc n (C j) f) (lc n (c i) f) = L j i := by
    induction j using Nat.strong_induction_on with | _ j ih =>
    --> ih : ∀ m < j, ∀ (i : ℕ), ip (lc n (C m) f) (lc n (c i) f) = L m i
    intro i; rw [R j (N _), hL j i, hS]; congr 2; /-> i : ℕ  ⊢ ∑ k ∈ range j, L k j * ip (lc n (C k) f) (lc n (c i) f) = ∑ k ∈ range j, L k j * L k i -/ exact sum_congr rfl fun k hk => by rw [ih k (mr hk)]
  have B t : t ≤ m → ∀ j < t, ∀ k < t, ip (lc n (C j) f) (lc n (C k) f) = dl j k := by
    induction t with
    --> ⊢ 0 ≤ m → ∀ j < 0, ∀ k < 0, ip (lc n (C j) f) (lc n (C k) f) = dl j k
    | zero => simp
    | succ t ih =>
      --> ih : t ≤ m → ∀ j < t, ∀ k < t, ip (lc n (C j) f) (lc n (C k) f) = dl j k
      --> ⊢ t + 1 ≤ m → ∀ j < t + 1, ∀ k < t + 1, ip (lc n (C j) f) (lc n (C k) f) = dl j k
      intro ht; have ih := ih (by omega)
      --> ht : t + 1 ≤ m;  ih : ∀ j < t, ∀ k < t, ip (lc n (C j) f) (lc n (C k) f) = dl j k
      have z k (hk : k < t) : ip (lc n (C t) f) (lc n (C k) f) = 0 := by
        rw [R t (N _), ip_comm, A, sum_congr rfl fun l hl => by rw [ih l (mr hl) k hk]]; /-> ⊢ (L k t - ∑ l ∈ range t, L l t * dl l k) / √(S t t - ∑ k ∈ range t, L k t * L k t) = 0 -/ simp [dl, hk]
      intro j hj k hk
      --> j : ℕ;  hj : j < t + 1;  k : ℕ;  hk : k < t + 1
      rcases Nat.lt_succ_iff_lt_or_eq.1 hj with a | a <;> rcases Nat.lt_succ_iff_lt_or_eq.1 hk with b | b
      --> a : j < t;  b : k < t
      · exact ih j a k b
      --> a : j < t;  b : k = t
      · rw [b, ip_comm, z j a, dl, if_neg a.ne]
      --> a : j = t;  b : k < t
      · rw [a, z k b, dl, if_neg b.ne']
      --> a : j = t;  b : k = t
      · rw [a, b, R t (N _), ip_comm, A, sum_eq_zero fun l hl => by rw [ip_comm, z l (mr hl), mul_zero], sub_zero, hL t t, div_div, mul_self_sqrt (hp t ht).le, dl_self, div_self (hp t ht).ne']
  exact B m le_rfl
lemma HI.tens {α β : Type*} [MeasureSpace α] [MeasureSpace β] [SigmaFinite (volume : Measure α)] [SigmaFinite (volume : Measure β)] {f : α → ℝ} {g : β → ℝ} {v w} (h : HI f v) (k : HI g w) : HI (fun z : α × β => f z.1*g z.2) (v*w) :=
  ⟨h.1.mul_prod k.1, h.2 ▸ k.2 ▸ integral_prod_mul f g⟩
def ph (p : ℕ) := lc nM (OC p) vf
def ff (n : ℕ) := lc nm (fc n) vf
def iP (i : Fin nP) : Fin nM := ⟨i, by unfold nM; /-> ⊢ ↑i < nP + nY -/ omega⟩
def iQ (a : Fin nY) : Fin nM := ⟨nP+a, by unfold nM; /-> ⊢ nP + ↑a < nP + nY -/ omega⟩
lemma sum_M (f : Fin nM → ℝ) : ∑ p, f p = ∑ i, f (iP i)+∑ a, f (iQ a) := Fin.sum_univ_add (a := nP) (b := nY) f
def Baz (D : Fin nM → Fin nM → Fin nM → Fin nM → ℝ) : ℝ :=
  2*∑ i : Fin nP, ∑ j : Fin nP, ∑ p : Fin nM, ∑ q : Fin nM, Y0 i j p q*D (iP i) (iP j) p q-∑ i : Fin nP, ∑ j : Fin nP, ∑ k : Fin nP, ∑ l : Fin nP, KK i j k l*D (iP i) (iP j) (iP k) (iP l)
def o2 (f : Space × Space → ℝ) (p q : ℕ) : ℝ := ∫ z : Space × Space, ph p z.1*ph q z.2*f z
section
variable {P Q R : Type} [Fintype P] [Fintype Q] (A B X : P → P → P → P → ℝ) (a b x : P → Q → ℝ) (c : ℝ)
lemma d4_add : d4 (fun i j k l => A i j k l+B i j k l) X = d4 A X+d4 B X := by unfold d4; /-> ⊢ ∑ i, ∑ j, ∑ k, ∑ l, … i j k l * X i j k l = ∑ i, ∑ j, ∑ k, ∑ l, A i j k l * X i j k l + ∑ i, ∑ j, ∑ k, ∑ l, B i j k l * X i j k l -/ distr
lemma d4_sub : d4 (fun i j k l => A i j k l-B i j k l) X = d4 A X-d4 B X := by unfold d4; /-> ⊢ ∑ i, ∑ j, ∑ k, ∑ l, … i j k l * X i j k l = ∑ i, ∑ j, ∑ k, ∑ l, A i j k l * X i j k l - ∑ i, ∑ j, ∑ k, ∑ l, B i j k l * X i j k l -/ distr
lemma d4_div : d4 (fun i j k l => A i j k l/c) X = d4 A X/c := by simp only [d4, div_eq_mul_inv]; /-> ⊢ ∑ x, ∑ x_1, ∑ x_2, ∑ x_3, A x x_1 x_2 x_3 * c⁻¹ * X x x_1 x_2 x_3 = (∑ i, ∑ j, ∑ k, ∑ l, A i j k l * X i j k l) * c⁻¹ -/ reord
lemma d4_sum (s : Finset R) (A : R → P → P → P → P → ℝ) : d4 (fun i j k l => ∑ r ∈ s, A r i j k l) X = ∑ r ∈ s, d4 (A r) X := by unfold d4; /-> ⊢ ∑ i, ∑ j, ∑ k, ∑ l, … i j k l * X i j k l = ∑ r ∈ s, ∑ i, ∑ j, ∑ k, ∑ l, A r i j k l * X i j k l -/ reord
lemma t2_add : t2 (fun i j => a i j+b i j) x = t2 a x+t2 b x := by unfold t2; /-> ⊢ ∑ i, ∑ j, (fun i j => a i j + b i j) i j * x i j = ∑ i, ∑ j, a i j * x i j + ∑ i, ∑ j, b i j * x i j -/ distr
lemma t2_sub : t2 (fun i j => a i j-b i j) x = t2 a x-t2 b x := by unfold t2; /-> ⊢ ∑ i, ∑ j, (fun i j => a i j - b i j) i j * x i j = ∑ i, ∑ j, a i j * x i j - ∑ i, ∑ j, b i j * x i j -/ distr
lemma t2_div : t2 (fun i j => a i j/c) x = t2 a x/c := by simp only [t2, div_eq_mul_inv]; /-> ⊢ ∑ x_1, ∑ x_2, a x_1 x_2 * c⁻¹ * x x_1 x_2 = (∑ i, ∑ j, a i j * x i j) * c⁻¹ -/ reord
lemma t2_mul : t2 (fun i j => c*a i j) x = c*t2 a x := by unfold t2; /-> ⊢ ∑ i, ∑ j, (fun i j => c * a i j) i j * x i j = c * ∑ i, ∑ j, a i j * x i j -/ reord
lemma t2_sum (s : Finset R) (A : R → P → Q → ℝ) : t2 (fun i j => ∑ r ∈ s, A r i j) x = ∑ r ∈ s, t2 (A r) x := by unfold t2; /-> ⊢ ∑ i, ∑ j, (fun i j => ∑ r ∈ s, A r i j) i j * x i j = ∑ r ∈ s, ∑ i, ∑ j, A r i j * x i j -/ reord
end
namespace Facts
variable (h : Facts)
include h
lemma pn (p) : Ni (ph p) := lc_ni (fun k _ => h.vn k) _
lemma fn (p) : Ni (ff p) := lc_ni (fun k _ => h.vn k) _
lemma vS_eq (k l) : ip (vf k) (vf l) = vS k l := h.xS _ _
lemma orth : ∀ p < nM, ∀ q < nM, ip (ph p) (ph q) = dl p q :=
  gram_schmidt (fun k _ => h.vn k) T0 OS OL OC (fun _ _ => ip_bf (fun k _ => h.vn k) (fun k _ => h.vn k) (fun k _ l _ => h.vS_eq k l) _ _) (fun j i => by rw [OL]) (fun j i => by rw [OC]) h.f17
lemma span {a} (ha : a < nY) : Xf a = lc nM (oy · a) ph := by
  let T : Matrix (Fin nM) (Fin nM) ℝ := .of fun p k => OC p k
  let W : Matrix (Fin nM) (Fin nM) ℝ := .of fun k p => ∑ l ∈ range nM, OC p l*vS k l
  have : T*W = 1 := by
    ext p q
    --> p q : Fin nM  ⊢ (T * W) p q = 1 p q
    have := (ip_bf (fun k _ => h.vn k) (fun k _ => h.vn k) (fun k _ l _ => h.vS_eq k l) _ _).symm.trans (h.orth p p.2 q q.2)
    --> this : bf nM vS (OC ↑p) (OC ↑q) = dl ↑p ↑q
    rw [bf, sum_range] at this; /-> this : ∑ i, OC ↑p ↑i * ∑ j ∈ range nM, OC (↑q) j * vS (↑i) j = dl ↑p ↑q -/ exact this.trans (by simp [dl, Matrix.one_apply, Fin.val_inj])
  have e := mul_eq_one_comm.1 this
  --> e : W * T = 1
  rw [← h.vX_eq (by omega)]; unfold ph; rw [← lc_lc]; ext x
  --> x : Space  ⊢ vf (nP + a) x = lc nM (lc nM (fun x => oy x a) OC) vf x
  have k (l : Fin nM) : lc nM (oy · a) OC l = if iQ ⟨a, ha⟩ = l then 1 else 0 := by rw [lc, sum_range]; /-> ⊢ ∑ i, oy (↑i) a * OC ↑i ↑l = if iQ ⟨a, ha⟩ = l then 1 else 0 -/ exact congrFun₂ e (iQ ⟨a, ha⟩) l
  rw [lc, sum_range]; simp [k]; /-> ⊢ vf (nP + a) x = vf (↑(iQ ⟨a, ha⟩)) x -/ rfl
lemma kint_hi {i j k l} (hi : i < nX) (hj : j < nX) (hk : k < nX) (hl : l < nX) : HI (fun z : Space × Space => Xf i z.1*Xf j z.1*(Xf k z.2*Xf l z.2)*mK 0 (r2 z.1 z.2)) (kint i j k l) := by
  refine ((HI.sum (range nk) fun t ht => (two_hi (add_pos (h.xa i hi) (h.xa j hj)) (add_pos (h.xa k hk) (h.xa l hl)) (h.f6.1 t (mr ht)) (XXx i j) (XXy i j) (XXz i j) (XXx k l) (XXy k l) (XXz k l)).cmul (kc t)).cmul (XXf i j*XXf k l)).cg (fun z => ?_) rfl
  --> z : Space × Space
  --> ⊢ … = XXf i j * XXf k l * ∑ i_1 ∈ range nk, kc i_1 * (gs (Xa i + Xa j) (XXx i j) (XXy i j) (XXz i j) z.1 * gs (Xa k + Xa l) (XXx k l) (XXy k l) (XXz k l) z.2 * rexp (-(kb i_1 * r2 z.1 z.2)))
  rw [h.xx hi hj, h.xx hk hl]; simp only [mK, mo0]; /-> ⊢ XXf i j * … * (XXf k l * …) * ∑ x ∈ range nk, kc x * rexp (-(kb x * r2 z.1 z.2)) = XXf i j * XXf k l * ∑ i_1 ∈ range nk, kc i_1 * (gs (Xa i + Xa j) (XXx i j) (XXy i j) (XXz i j) z.1 * gs (Xa k + Xa l) (XXx k l) (XXy k l) (XXz k l) z.2 * rexp (-(kb i_1 * r2 z.1 z.2))) -/ reord
lemma bazley {f : Space × Space → ℝ} (hf : Ni f) (I : Integrable fun z => 1/mK 0 (r2 z.1 z.2)*f z^2) : Baz (fun i j k l => o2 f i j*o2 f k l) ≤ ∫ z, 1/mK 0 (r2 z.1 z.2)*f z^2 := by
  obtain ⟨o0, o1, b⟩ := h.f18
  --> o0 : off 0 = 0;  o1 : ∀ a < nY, off (a + 1) = off a + cnt a ∧ ∀ r < cnt a, pu (off a + r) = a
  --> b : ∀ n < nQ, pu n < nY ∧ pv n < nY
  have yr := h.yr
  --> yr : nY + nR ≤ nX
  have bx {n} (hn : n ∈ range nQ) : pu n < nX ∧ pv n < nX := by have := b n (mr hn); /-> this : pu n < nY ∧ pv n < nY -/ omega
  obtain ⟨c, hc⟩ : ∃ c : ℕ → ℝ, ∀ n, c n = ∑ x : Fin nP × Fin nP, o2 f x.1 x.2*Yc x.1 x.2 n := ⟨_, fun _ => rfl⟩
  let Z (z : Space × Space) := ∑ n ∈ range nQ, c n*(Xf (pu n) z.1*Xf (pv n) z.2)
  have rag (g : ℕ → ℝ) m : m ≤ nY → ∑ n ∈ range (off m), g n = ∑ a ∈ range m, ∑ r ∈ range (cnt a), g (off a+r) := by
    induction m with
    --> ⊢ 0 ≤ nY → ∑ n ∈ range (off 0), g n = ∑ a ∈ range 0, ∑ r ∈ range (cnt a), g (off a + r)
    | zero => simp [o0]
    --> ih : m ≤ nY → ∑ n ∈ range (off m), g n = ∑ a ∈ range m, ∑ r ∈ range (cnt a), g (off a + r)
    --> ⊢ m + 1 ≤ nY → ∑ n ∈ range (off (m + 1)), g n = ∑ a ∈ range (m + 1), ∑ r ∈ range (cnt a), g (off a + r)
    | succ m ih => intro k; /-> k : m + 1 ≤ nY -/ rw [(o1 m k).1, sum_range_add, ih (by omega), sum_range_succ]
  have eY i j p q : Y0 i j p q = ∑ n ∈ range nQ, Yc i j n*oy p (pu n)*oy q (pv n) := by
    rw [nQ, rag _ _ le_rfl, Y0]; refine sum_congr rfl fun a ha => ?_
    --> a : ℕ;  ha : a ∈ range nY
    --> ⊢ oy p a * Yh i j q a = ∑ r ∈ range (cnt a), Yc i j (off a + r) * oy p (pu (off a + r)) * oy q (pv (off a + r))
    rw [Yh, mul_sum]; refine sum_congr rfl fun r hr => ?_
    --> r : ℕ;  hr : r ∈ range (cnt a)  ⊢ oy p a * (Yc i j (off a + r) * oy q (pv (off a + r))) = …
    rw [(o1 a (mr ha)).2 r (mr hr)]; /-> ⊢ oy p a * (Yc i j (off a + r) * oy q (pv (off a + r))) = Yc i j (off a + r) * oy p a * oy q (pv (off a + r)) -/ ring
  have A : HI (fun z => Z z*f z) (∑ x : Fin nP × Fin nP, ∑ p : Fin nM, ∑ q : Fin nM, Y0 x.1 x.2 p q*(o2 f x.1 x.2*o2 f p q)) := by
    have k p q : HI _ (o2 f p q) := (((h.pn p).tens (h.pn q)).mul hf).hi
    --> k : ∀ (p q : ℕ), HI (fun x => ph p x.1 * ph q x.2 * f x) (o2 f p q)
    refine (HI.sum (range nQ) fun n _ => HI.sum univ fun (p : Fin nM) _ => HI.sum univ fun (q : Fin nM) _ => (k p q).cmul (c n*oy p (pu n)*oy q (pv n))).cg (fun z => ?_) ?_
    --> z : Space × Space
    --> ⊢ Z z * f z = ∑ i ∈ range nQ, ∑ i_1, ∑ i_2, c i * oy (↑i_1) (pu i) * oy (↑i_2) (pv i) * (ph (↑i_1) z.1 * ph (↑i_2) z.2 * f z)
    · simp only [Z]; rw [sum_mul]; refine sum_congr rfl fun n hn => ?_
      --> n : ℕ;  hn : n ∈ range nQ
      --> ⊢ c n * (Xf (pu n) z.1 * Xf (pv n) z.2) * f z = ∑ i, ∑ i_1, c n * oy (↑i) (pu n) * oy (↑i_1) (pv n) * (ph (↑i) z.1 * ph (↑i_1) z.2 * f z)
      rw [h.span (b n (mr hn)).1, h.span (b n (mr hn)).2]; simp only [lc, sum_range]; /-> ⊢ c n * ((∑ i, oy (↑i) (pu n) * ph (↑i) z.1) * ∑ i, oy (↑i) (pv n) * ph (↑i) z.2) * f z = … -/ reord
    --> ⊢ ∑ x, … = ∑ i ∈ range nQ, ∑ i_1, ∑ i_2, c i * oy (↑i_1) (pu i) * oy (↑i_2) (pv i) * o2 f ↑i_1 ↑i_2
    · simp only [eY, hc]; /-> ⊢ ∑ x, ∑ x_1, ∑ x_2, (∑ n ∈ range nQ, Yc (↑x.1) (↑x.2) n * oy (↑x_1) (pu n) * oy (↑x_2) (pv n)) * (o2 f ↑x.1 ↑x.2 * o2 f ↑x_1 ↑x_2) = ∑ x ∈ range nQ, ∑ x_1, ∑ x_2, (∑ x_3, o2 f ↑x_3.1 ↑x_3.2 * Yc (↑x_3.1) (↑x_3.2) x) * oy (↑x_1) (pu x) * oy (↑x_2) (pv x) * o2 f ↑x_1 ↑x_2 -/ reord
  have J {n m} (hn : n ∈ range nQ) (hm : m ∈ range nQ) := h.kint_hi (bx hn).1 (bx hm).1 (bx hn).2 (bx hm).2
  --> J : ∀ {n m : ℕ}, n ∈ range nQ → m ∈ range nQ → HI (fun z => Xf (pu n) z.1 * Xf (pu m) z.1 * (Xf (pv n) z.2 * Xf (pv m) z.2) * mK 0 (r2 z.1 z.2)) (kint (pu n) (pu m) (pv n) (pv m))
  have B : HI (fun z => Z z*Z z*mK 0 (r2 z.1 z.2)) (∑ x : Fin nP × Fin nP, ∑ y : Fin nP × Fin nP, KK x.1 x.2 y.1 y.2*(o2 f x.1 x.2*o2 f y.1 y.2)) := by
    refine (HI.sum _ fun n hn => HI.sum _ fun m hm => HI.cmul ⟨(J hn hm).1, rfl⟩ (c n*c m)).cg (fun z => by simp only [Z]; reord) ?_
    --> ⊢ ∑ x, … = ∑ i ∈ range nQ, ∑ i_1 ∈ range nQ, c i * c i_1 * ∫ (x : Space × Space), Xf (pu i) x.1 * Xf (pu i_1) x.1 * (Xf (pv i) x.2 * Xf (pv i_1) x.2) * mK 0 (r2 x.1 x.2)
    rw [← tri _ _ fun n m => by rw [mul_comm (c n)]; congr 2; ext z; /-> n m : ℕ;  z : Space × Space  ⊢ Xf (pu n) z.1 * Xf (pu m) z.1 * (Xf (pv n) z.2 * Xf (pv m) z.2) * mK 0 (r2 z.1 z.2) = Xf (pu m) z.1 * Xf (pu n) z.1 * (Xf (pv m) z.2 * Xf (pv n) z.2) * mK 0 (r2 z.1 z.2) -/ ring]
    --> ⊢ … = ∑ i ∈ range nQ, ∑ j ∈ range nQ, if j ≤ i then tw i j * (c i * c j * ∫ (x : Space × Space), Xf (pu i) x.1 * Xf (pu j) x.1 * (Xf (pv i) x.2 * Xf (pv j) x.2) * mK 0 (r2 x.1 x.2)) else 0
    trans ∑ n ∈ range nQ, c n*∑ m ∈ range (n+1), Kt n m*c m
    --> ⊢ … = ∑ n ∈ range nQ, c n * ∑ m ∈ range (n + 1), Kt n m * c m
    · simp only [KK, KY, sum_mul]; rw [pl3]; sc1; simp only [hc]; /-> x✝¹ : ℕ;  x✝ : x✝¹ ∈ range nQ  ⊢ ∑ x, ∑ y, (Yc (↑x.1) (↑x.2) x✝¹ * ∑ m ∈ range (x✝¹ + 1), Kt x✝¹ m * Yc (↑y.1) (↑y.2) m) * (o2 f ↑x.1 ↑x.2 * o2 f ↑y.1 ↑y.2) = (∑ x, o2 f ↑x.1 ↑x.2 * Yc (↑x.1) (↑x.2) x✝¹) * ∑ x ∈ range (x✝¹ + 1), Kt x✝¹ x * ∑ x_1, o2 f ↑x_1.1 ↑x_1.2 * Yc (↑x_1.1) (↑x_1.2) x -/ reord
    --> ⊢ ∑ n ∈ range nQ, c n * ∑ m ∈ range (n + 1), Kt n m * c m = …
    refine sum_congr rfl fun n hn => ?_
    --> n : ℕ;  hn : n ∈ range nQ
    --> ⊢ … = ∑ j ∈ range nQ, if j ≤ n then tw n j * (c n * c j * ∫ (x : Space × Space), Xf (pu n) x.1 * Xf (pu j) x.1 * (Xf (pv n) x.2 * Xf (pv j) x.2) * mK 0 (r2 x.1 x.2)) else 0
    rw [sum_le_ite (mr hn) _ fun m hm => by simp [Kt, hm], mul_sum]; refine sum_congr rfl fun m hm => ?_
    --> m : ℕ;  hm : m ∈ range nQ
    --> ⊢ c n * (Kt n m * c m) = if m ≤ n then tw n m * (c n * c m * ∫ (x : Space × Space), Xf (pu n) x.1 * Xf (pu m) x.1 * (Xf (pv n) x.2 * Xf (pv m) x.2) * mK 0 (r2 x.1 x.2)) else 0
    rw [(J hn hm).2, Kt]; /-> ⊢ c n * ((if m ≤ n then tw n m * kint (pu n) (pu m) (pv n) (pv m) else 0) * c m) = if m ≤ n then tw n m * (c n * c m * kint (pu n) (pu m) (pv n) (pv m)) else 0 -/ split_ifs <;> ring
  have := ((A.cmul 2).sub B).le ⟨I, rfl⟩ fun z => by
    --> z : Space × Space
    --> ⊢ 2 * (Z z * f z) - Z z * Z z * mK 0 (r2 z.1 z.2) ≤ 1 / mK 0 (r2 z.1 z.2) * f z ^ 2
    have := (h.radK (sqrt_nonneg (r2 z.1 z.2))).1
    --> this : 0 < mK 0 (√(r2 z.1 z.2) ^ 2)
    rw [sq_sqrt (show 0 ≤ r2 _ _ from d2_nn ..)] at this
    --> this : 0 < mK 0 (r2 z.1 z.2)
    field_simp; /-> ⊢ Z z * mK 0 (r2 z.1 z.2) * (2 * f z - Z z * mK 0 (r2 z.1 z.2)) ≤ f z ^ 2 -/ linarith [sq_nonneg (f z-mK 0 (r2 z.1 z.2)*Z z)]
  --> this : 2 * ∑ x, ∑ p, ∑ q, Y0 ↑x.1 ↑x.2 ↑p ↑q * (o2 f ↑x.1 ↑x.2 * o2 f ↑p ↑q) - ∑ x, ∑ y, KK ↑x.1 ↑x.2 ↑y.1 ↑y.2 * (o2 f ↑x.1 ↑x.2 * o2 f ↑y.1 ↑y.2) ≤ ∫ (x : Space × Space), 1 / mK 0 (r2 x.1 x.2) * f x ^ 2
  simp only [Fintype.sum_prod_type] at this; /-> this : 2 * ∑ x, ∑ x_1, ∑ x_2, ∑ x_3, Y0 ↑x ↑x_1 ↑x_2 ↑x_3 * (o2 f ↑x ↑x_1 * o2 f ↑x_2 ↑x_3) - ∑ x, ∑ x_1, ∑ x_2, ∑ x_3, KK ↑x ↑x_1 ↑x_2 ↑x_3 * (o2 f ↑x ↑x_1 * o2 f ↑x_2 ↑x_3) ≤ … -/ exact this
lemma one2 {u} (hu : H1 u) : 0 ≤ tau*Kn u u+ip u (Um u)+kappa*ip u u+(∑ p : Fin nM, ∑ q : Fin nM, FF p q*(ip (ph p) u*ip (ph q) u)+∑ n ∈ range nf, ip (ff n) u*ip (ff n) u) := by
  refine (h.onebody hu).trans_eq ?_
  --> ⊢ (… + bf nm (fun k l => Fv k l + ∑ n ∈ range nf, fc n k * fc n l) (fun k => ip (vf k) u) fun k => ip (vf k) u) = tau * Kn u u + ip u (Um u) + kappa * ip u u + …
  rw [bf_add]; simp only [ph, ff, ip_lc (fun k _ => h.vn k) hu.ni]; congr 2
  --> ⊢ (bf nm Fv (fun k => ip (vf k) u) fun k => ip (vf k) u) = ∑ x, ∑ x_1, FF ↑x ↑x_1 * ((∑ i ∈ range nM, OC (↑x) i * ip (vf i) u) * ∑ i ∈ range nM, OC (↑x_1) i * ip (vf i) u)
  · obtain ⟨d, e⟩ := Nat.exists_eq_add_of_le (show nM ≤ nm by have := h.f16; unfold nM; /-> this : nP + nY + nR ≤ nm  ⊢ nP + nY ≤ nm -/ omega)
    --> d : ℕ;  e : nm = nM + d
    trans ∑ k : Fin nM, ip (vf k) u*∑ l : Fin nM, ip (vf l) u*∑ p : Fin nM, OC p k*FT p l
    --> ⊢ … = ∑ k, ip (vf ↑k) u * ∑ l, ip (vf ↑l) u * ∑ p, OC ↑p ↑k * FT ↑p ↑l
    · simp only [bf, e, sum_range_add]; /-> ⊢ ∑ x ∈ range nM, ip (vf x) u * (∑ x_1 ∈ range nM, ip (vf x_1) u * Fv x x_1 + ∑ x_1 ∈ range d, ip (vf (nM + x_1)) u * Fv x (nM + x_1)) + ∑ x ∈ range d, ip (vf (nM + x)) u * (∑ x_1 ∈ range nM, ip (vf x_1) u * Fv (nM + x) x_1 + ∑ x_1 ∈ range d, ip (vf (nM + x_1)) u * Fv (nM + x) (nM + x_1)) = … -/ simp [Fv, sum_range]
    --> ⊢ ∑ k, ip (vf ↑k) u * ∑ l, ip (vf ↑l) u * ∑ p, OC ↑p ↑k * FT ↑p ↑l = …
    simp only [FT, sum_range]; /-> ⊢ ∑ x, ip (vf ↑x) u * ∑ x_1, ip (vf ↑x_1) u * ∑ x_2, OC ↑x_2 ↑x * ∑ i, OC ↑i ↑x_1 * FF ↑x_2 ↑i = ∑ x, ∑ x_1, FF ↑x ↑x_1 * ((∑ i, OC ↑x ↑i * ip (vf ↑i) u) * ∑ i, OC ↑x_1 ↑i * ip (vf ↑i) u) -/ reord
  --> ⊢ (bf nm (fun k l => ∑ n ∈ range nf, fc n k * fc n l) (fun k => ip (vf k) u) fun k => ip (vf k) u) = ∑ x ∈ range nf, (∑ i ∈ range nm, fc x i * ip (vf i) u) * ∑ i ∈ range nm, fc x i * ip (vf i) u
  · unfold bf; /-> ⊢ ∑ i ∈ range nm, (fun k => ip (vf k) u) i * ∑ j ∈ range nm, (fun k => ip (vf k) u) j * … i j = … -/ reord
lemma pauli_eq : Epauli = ∑ n ∈ range nf, ip (ff n) (ff n) := by
  unfold Epauli ff vf; sc1; rw [← lc_lc, h.xS, bf]; sc1; rw [mul_sum]; sc1; /-> x✝⁵ : ℕ;  x✝⁴ : x✝⁵ ∈ range nf;  x✝³ : ℕ;  x✝² : x✝³ ∈ range nX;  x✝¹ : ℕ;  x✝ : x✝¹ ∈ range nX  ⊢ fX x✝⁵ x✝³ * fX x✝⁵ x✝¹ * XS x✝³ x✝¹ = lc nm (fc x✝⁵) Cv x✝³ * (lc nm (fc x✝⁵) Cv x✝¹ * XS x✝³ x✝¹) -/ exact mul_assoc _ _ _
lemma sos {V : Type} [AddCommGroup V] [Module ℝ V] (S : CAR V (Fin nM × Bool)) (u : V) (hg : ∀ p q, S.g p q = dl p q) :
    ∑ p : Fin nM, ∑ q : Fin nM, FF p q*S.ga u p q-Esos*S.B u u ≤ Baz (S.D u)/2 := by
  have hp i j : dl (iP i) (iP j) = dl i j := by simp [dl, iP, Fin.val_inj]
  have hq i j : dl (iQ i) (iQ j) = dl i j := by simp [dl, iQ, Fin.val_inj]
  have ha i a : dl (iP i) (iQ a) = 0 := by simp [dl, iP, iQ]; /-> ⊢ ¬↑i = nP + ↑a -/ omega
  have ep (a : Fin nY) := h.f19.1 a a.2
  --> ep : ∀ (a : Fin nY), 0 < e1 ↑a ∧ 0 < e2 ↑a
  have q0 := S.Qpos u iP (fun i j k l => VV i j k l) fun x => by
    --> x : Fin nP × Fin nP → ℝ
    --> ⊢ 0 ≤ ∑ i, ∑ j, x i * (VV ↑i.1 ↑i.2 ↑j.1 ↑j.2 + VV ↑i.2 ↑i.1 ↑j.2 ↑j.1) * x j
    have := h.f20 fun n => if k : n < nP*nP then x (finProdFinEquiv.symm ⟨n, k⟩) else 0
    --> this : 0 ≤ ∑ i ∈ range (nP * nP), ∑ j ∈ range (nP * nP), (if k : i < nP * nP then x (finProdFinEquiv.symm ⟨i, k⟩) else 0) * (fun n m => VV (n / nP) (n % nP) (m / nP) (m % nP) + VV (n % nP) (n / nP) (m % nP) (m / nP)) i j * if k : j < nP * nP then x (finProdFinEquiv.symm ⟨j, k⟩) else 0
    simp only [sum_range, Fin.is_lt, dite_true] at this
    --> this : 0 ≤ ∑ x_1, ∑ x_2, x (finProdFinEquiv.symm ⟨↑x_1, ⋯⟩) * (VV (↑x_1 / nP) (↑x_1 % nP) (↑x_2 / nP) (↑x_2 % nP) + VV (↑x_1 % nP) (↑x_1 / nP) (↑x_2 % nP) (↑x_2 / nP)) * x (finProdFinEquiv.symm ⟨↑x_2, ⋯⟩)
    simp only [← finProdFinEquiv.symm.sum_comp]; /-> ⊢ 0 ≤ ∑ i, ∑ i_1, x (finProdFinEquiv.symm i) * (VV ↑(finProdFinEquiv.symm i).1 ↑(finProdFinEquiv.symm i).2 ↑(finProdFinEquiv.symm i_1).1 ↑(finProdFinEquiv.symm i_1).2 + VV ↑(finProdFinEquiv.symm i).2 ↑(finProdFinEquiv.symm i).1 ↑(finProdFinEquiv.symm i_1).2 ↑(finProdFinEquiv.symm i_1).1) * x (finProdFinEquiv.symm i_1) -/ exact this
  --> q0 : 0 ≤ d4 (fun i j k l => VV ↑i ↑j ↑k ↑l) (S.QP u iP)
  have q1 := S.DQ u hg iP hp (fun i j k l => AA i j k l) (fun j l => fa j l) fun j l => by rw [fa, sum_range]
  --> q1 : d4 (fun i j k l => AA ↑i ↑j ↑k ↑l) (S.DP u iP) = d4 (fun i j k l => AA ↑i ↑j ↑k ↑l) (S.QP u iP) + t2 (fun j l => fa ↑j ↑l) (S.gP u iP iP) - (∑ j, fa ↑j ↑j) * (S.B u) u
  have g1 := sum_nonneg fun r (_ : r ∈ range (nP*nP)) => S.G1 u hg iP hp fun i j => Ga r i j
  --> g1 : 0 ≤ ∑ i ∈ range (nP * nP), (t2 (fun j l => ∑ i_1, Ga i ↑i_1 ↑j * Ga i ↑i_1 ↑l) (S.gP u iP iP) + d4 (fun i_1 j k l => Ga i ↑k ↑i_1 * Ga i ↑j ↑l) (S.DP u iP))
  have g2 := sum_le_sum fun r (_ : r ∈ range (nP*nP)) => S.G2 u hg iP hp fun i j => Gb r i j
  --> g2 : ∑ i ∈ range (nP * nP), (t2 (fun j l => ∑ i_1, Gb i ↑i_1 ↑j * Gb i ↑i_1 ↑l) (S.gP u iP iP) + d4 (fun i_1 j k l => Gb i ↑k ↑i_1 * Gb i ↑j ↑l) (S.DP u iP)) ≤ ∑ i ∈ range (nP * nP), 2 * (2 * t2 (fun j l => ∑ i_1, Gb i ↑i_1 ↑j * Gb i ↑i_1 ↑l) (S.gP u iP iP) - d4 (fun i_1 j k l => Gb i ↑l ↑i_1 * Gb i ↑j ↑k) (S.DP u iP))
  have pq := sum_le_sum fun (a : Fin nY) (_ : a ∈ univ) => S.PQ u hg iP hp (iQ a) (ha · a) (fun i j k => ts a i j k) (e2 a)
  have qq := sum_le_sum fun (a : Fin nY) (_ : a ∈ univ) => S.QQ u hg iP hp iQ hq ha (fun i j => uu i j) (fun i j => (h.f19.2 j j.2).1 i i.2) (fun j => by simpa only [sum_range] using (h.f19.2 j j.2).2) (iQ a) (fun i j b => tq i j a b) (e1 a)
  --> qq : ∑ i, -(d4 (fun i_1 j k l => ∑ b, tq ↑i_1 ↑j ↑i ↑b * tq ↑k ↑l ↑i ↑b) (S.DP u iP) + t2 (fun b c => ∑ i_1, ∑ j, tq ↑i_1 ↑j ↑i ↑b * ((uu ↑i_1 ↑j + uu ↑j ↑i_1 - 1) * (2 * tq ↑i_1 ↑j ↑i ↑c - tq ↑j ↑i_1 ↑i ↑c))) (S.gP u iQ iQ) + e1 ↑i ^ 2 * S.ga u (iQ i) (iQ i)) ≤ ∑ i, 2 * e1 ↑i * ∑ i_1, ∑ j, ∑ b, tq ↑i_1 ↑j ↑i ↑b * S.D u (iP i_1) (iP j) (iQ i) (iQ b)
  rw [sum_add_distrib, ← t2_sum, ← d4_sum] at g1
  --> g1 : 0 ≤ t2 (fun i j => ∑ r ∈ range (nP * nP), ∑ i_1, Ga r ↑i_1 ↑i * Ga r ↑i_1 ↑j) (S.gP u iP iP) + d4 (fun i j k l => ∑ r ∈ range (nP * nP), Ga r ↑k ↑i * Ga r ↑j ↑l) (S.DP u iP)
  rw [← mul_sum, sum_add_distrib, sum_sub_distrib, ← mul_sum, ← t2_sum, ← d4_sum, ← d4_sum] at g2
  --> g2 : t2 (fun i j => ∑ r ∈ range (nP * nP), ∑ i_1, Gb r ↑i_1 ↑i * Gb r ↑i_1 ↑j) (S.gP u iP iP) + d4 (fun i j k l => ∑ r ∈ range (nP * nP), Gb r ↑k ↑i * Gb r ↑j ↑l) (S.DP u iP) ≤ 2 * (2 * t2 (fun i j => ∑ r ∈ range (nP * nP), ∑ i_1, Gb r ↑i_1 ↑i * Gb r ↑i_1 ↑j) (S.gP u iP iP) - d4 (fun i j k l => ∑ r ∈ range (nP * nP), Gb r ↑l ↑i * Gb r ↑j ↑k) (S.DP u iP))
  rw [sum_sub_distrib, sum_add_distrib, sum_add_distrib, ← t2_sum, ← d4_sum] at pq
  rw [sum_neg_distrib, sum_add_distrib, sum_add_distrib, ← t2_sum, ← d4_sum] at qq
  --> qq : -(d4 (fun i j k l => ∑ r, ∑ b, tq ↑i ↑j ↑r ↑b * tq ↑k ↑l ↑r ↑b) (S.DP u iP) + t2 (fun i j => ∑ r, ∑ i_1, ∑ j_1, tq ↑i_1 ↑j_1 ↑r ↑i * ((uu ↑i_1 ↑j_1 + uu ↑j_1 ↑i_1 - 1) * (2 * tq ↑i_1 ↑j_1 ↑r ↑j - tq ↑j_1 ↑i_1 ↑r ↑j))) (S.gP u iQ iQ) + ∑ x, e1 ↑x ^ 2 * S.ga u (iQ x) (iQ x)) ≤ …
  simp only [VV, d4_add, Bq, sum_range] at q0
  --> q0 : 0 ≤ d4 (fun i j k l => AA ↑i ↑j ↑k ↑l) (S.QP u iP) + d4 (fun i j k l => ∑ i_1, ∑ i_2, (ts ↑i_1 ↑j ↑i_2 ↑k * ts ↑i_1 ↑l ↑i_2 ↑i - ts ↑i_1 ↑i ↑j ↑i_2 * ts ↑i_1 ↑k ↑l ↑i_2 - 2 * (ts ↑i_1 ↑i_2 ↑j ↑l * ts ↑i_1 ↑i_2 ↑k ↑i) + ts ↑i_1 ↑j ↑i_2 ↑l * ts ↑i_1 ↑i_2 ↑k ↑i + ts ↑i_1 ↑i_2 ↑j ↑l * ts ↑i_1 ↑k ↑i_2 ↑i)) (S.QP u iP)
  conv at q1 => lhs; simp only [AA, d4_add, d4_sub, d4_div, sum_range (n := nY), GA, GB]
  let y (p q : Fin nM) := ∑ i : Fin nP, ∑ j : Fin nP, Ys i j p q*S.D u (iP i) (iP j) p q
  have ys p q : y p q = y q p := by simp only [y]; rw [sum_comm]; sc1; sc1; rw [S.D_sw, Ys, Ys]; /-> x✝³ : Fin nP;  x✝² : x✝³ ∈ univ;  x✝¹ : Fin nP;  x✝ : x✝¹ ∈ univ  ⊢ (Y0 ↑x✝¹ ↑x✝³ ↑p ↑q + Y0 ↑x✝³ ↑x✝¹ ↑q ↑p) / 2 * S.D u (iP x✝³) (iP x✝¹) q p = (Y0 ↑x✝³ ↑x✝¹ ↑q ↑p + Y0 ↑x✝¹ ↑x✝³ ↑p ↑q) / 2 * S.D u (iP x✝³) (iP x✝¹) q p -/ ring
  have b0 : ∑ i : Fin nP, ∑ j : Fin nP, ∑ p : Fin nM, ∑ q : Fin nM, Y0 i j p q*S.D u (iP i) (iP j) p q = ∑ p, ∑ q, y p q := by
    have e (i j : Fin nP) (p q : Fin nM) : Ys i j p q*S.D u (iP i) (iP j) p q = 1/2*(Y0 i j p q*S.D u (iP i) (iP j) p q)+1/2*(Y0 j i q p*S.D u (iP j) (iP i) q p) := by rw [S.D_sw u (iP j), Ys]; /-> ⊢ (Y0 ↑i ↑j ↑p ↑q + Y0 ↑j ↑i ↑q ↑p) / 2 * S.D u (iP i) (iP j) p q = … + 1 / 2 * (Y0 ↑j ↑i ↑q ↑p * S.D u (iP i) (iP j) p q) -/ ring
    have k (x : ℝ) : x = 1/2*x+1/2*x := by ring
    refine (k _).trans ?_; simp only [y, e, sum_add_distrib]; /-> ⊢ 1 / 2 * … + 1 / 2 * ∑ i, ∑ j, ∑ p, ∑ q, Y0 ↑i ↑j ↑p ↑q * S.D u (iP i) (iP j) p q = ∑ x, ∑ x_1, ∑ x_2, ∑ x_3, 1 / 2 * (Y0 ↑x_2 ↑x_3 ↑x ↑x_1 * S.D u (iP x_2) (iP x_3) x x_1) + ∑ x, ∑ x_1, ∑ x_2, ∑ x_3, 1 / 2 * (Y0 ↑x_3 ↑x_2 ↑x_1 ↑x * S.D u (iP x_3) (iP x_2) x_1 x) -/ terms <;> reord
  have b1 : ∑ k, ∑ l, y (iP k) (iP l) = d4 (fun i j k l : Fin nP => Ys i j k l) (S.DP u iP) := by simp only [y, d4, CAR.DP]; rw [pl3]; sc1; rw [pl3]; /-> x✝¹ : Fin nP;  x✝ : x✝¹ ∈ univ  ⊢ ∑ z, ∑ x, ∑ y, Ys ↑x✝¹ ↑z ↑(iP x) ↑(iP y) * S.D u (iP x✝¹) (iP z) (iP x) (iP y) = ∑ j, ∑ k, ∑ l, Ys ↑x✝¹ ↑j ↑k ↑l * S.D u (iP x✝¹) (iP j) (iP k) (iP l) -/ rfl
  have b2 : ∑ k, ∑ a, y (iP k) (iQ a) = ∑ a, ∑ k, y (iQ a) (iP k) := by rw [sum_comm]; sc1; sc1; /-> x✝³ : Fin nY;  x✝² : x✝³ ∈ univ;  x✝¹ : Fin nP;  x✝ : x✝¹ ∈ univ  ⊢ y (iP x✝¹) (iQ x✝³) = y (iQ x✝³) (iP x✝¹) -/ exact ys _ _
  have b3 : ∑ a : Fin nY, 2*e2 a*∑ i : Fin nP, ∑ j : Fin nP, ∑ k : Fin nP, ts a i j k*S.D u (iP i) (iP j) (iQ a) (iP k) = 2*∑ a, ∑ k, y (iQ a) (iP k) := by
    simp only [y, mul_sum]; refine sum_congr rfl fun a _ => ?_; rw [pl3]; repeat sc1
    --> a : Fin nY;  x✝⁶ : a ∈ univ;  x✝⁵ : Fin nP;  x✝⁴ : x✝⁵ ∈ univ;  x✝³ : Fin nP;  x✝² : x✝³ ∈ univ
    --> x✝¹ : Fin nP;  x✝ : x✝¹ ∈ univ
    --> ⊢ 2 * e2 ↑a * (ts ↑a ↑x✝³ ↑x✝¹ ↑x✝⁵ * S.D u (iP x✝³) (iP x✝¹) (iQ a) (iP x✝⁵)) = 2 * (Ys ↑x✝³ ↑x✝¹ ↑(iQ a) ↑(iP x✝⁵) * S.D u (iP x✝³) (iP x✝¹) (iQ a) (iP x✝⁵))
    have := (ep a).2; simp only [ts, iP, iQ]; /-> this : 0 < e2 ↑a  ⊢ 2 * e2 ↑a * (Ys (↑x✝³) (↑x✝¹) (nP + ↑a) ↑x✝⁵ / e2 ↑a * S.D u ⟨↑x✝³, ⋯⟩ ⟨↑x✝¹, ⋯⟩ ⟨nP + ↑a, ⋯⟩ ⟨↑x✝⁵, ⋯⟩) = 2 * (Ys (↑x✝³) (↑x✝¹) (nP + ↑a) ↑x✝⁵ * S.D u ⟨↑x✝³, ⋯⟩ ⟨↑x✝¹, ⋯⟩ ⟨nP + ↑a, ⋯⟩ ⟨↑x✝⁵, ⋯⟩) -/ field_simp
  have b4 : ∑ a : Fin nY, 2*e1 a*∑ i : Fin nP, ∑ j : Fin nP, ∑ b : Fin nY, tq i j a b*S.D u (iP i) (iP j) (iQ a) (iQ b) = ∑ a, ∑ b, y (iQ a) (iQ b) := by
    trans 2*∑ a : Fin nY, ∑ b : Fin nY, e1 a^2/(e1 a^2+e1 b^2)*y (iQ a) (iQ b)
    --> ⊢ … = 2 * ∑ a, ∑ b, e1 ↑a ^ 2 / (e1 ↑a ^ 2 + e1 ↑b ^ 2) * y (iQ a) (iQ b)
    · simp only [y, mul_sum]; sc1; rw [pl3]; simp only [tq, iQ]; /-> x✝¹ : Fin nY;  x✝ : x✝¹ ∈ univ  ⊢ ∑ z, ∑ x, ∑ y, 2 * e1 ↑x✝¹ * (e1 ↑x✝¹ * Ys (↑x) (↑y) (nP + ↑x✝¹) (nP + ↑z) / (e1 ↑x✝¹ ^ 2 + e1 ↑z ^ 2) * S.D u (iP x) (iP y) ⟨nP + ↑x✝¹, ⋯⟩ ⟨nP + ↑z, ⋯⟩) = ∑ x, ∑ x_1, ∑ i, 2 * (e1 ↑x✝¹ ^ 2 / (e1 ↑x✝¹ ^ 2 + e1 ↑x ^ 2) * (Ys (↑x_1) (↑i) (nP + ↑x✝¹) (nP + ↑x) * S.D u (iP x_1) (iP i) ⟨nP + ↑x✝¹, ⋯⟩ ⟨nP + ↑x, ⋯⟩)) -/ scr
    --> ⊢ 2 * ∑ a, ∑ b, e1 ↑a ^ 2 / (e1 ↑a ^ 2 + e1 ↑b ^ 2) * y (iQ a) (iQ b) = ∑ a, ∑ b, y (iQ a) (iQ b)
    rw [two_mul]; nth_rw 1 [sum_comm]; simp only [← sum_add_distrib]; refine sum_congr rfl fun a _ => sum_congr rfl fun b _ => ?_
    --> a : Fin nY;  x✝¹ : a ∈ univ;  b : Fin nY;  x✝ : b ∈ univ
    --> ⊢ e1 ↑b ^ 2 / (e1 ↑b ^ 2 + e1 ↑a ^ 2) * y (iQ b) (iQ a) + … = y (iQ a) (iQ b)
    have := (ep a).1; rw [ys (iQ b)]; field_simp; /-> this : 0 < e1 ↑a  ⊢ y (iQ a) (iQ b) * (e1 ↑b ^ 2 * (e1 ↑a ^ 2 + e1 ↑b ^ 2) + e1 ↑a ^ 2 * (e1 ↑b ^ 2 + e1 ↑a ^ 2)) = (e1 ↑b ^ 2 + e1 ↑a ^ 2) * y (iQ a) (iQ b) * (e1 ↑a ^ 2 + e1 ↑b ^ 2) -/ ring
  have b5 : Baz (S.D u) = 2*∑ p, ∑ q, y p q-d4 (fun i j k l : Fin nP => KK i j k l) (S.DP u iP) := by rw [← b0]; /-> ⊢ Baz (S.D u) = 2 * ∑ i, ∑ j, ∑ p, ∑ q, Y0 ↑i ↑j ↑p ↑q * S.D u (iP i) (iP j) p q - … -/ rfl
  simp only [sum_M, sum_add_distrib] at b5
  --> b5 : Baz (S.D u) = 2 * (∑ i, ∑ i_1, y (iP i) (iP i_1) + ∑ a, ∑ i, y (iQ a) (iP i) + (∑ i, ∑ a, y (iP i) (iQ a) + ∑ a, ∑ a_1, y (iQ a) (iQ a_1))) - …
  have f0 : ∑ p : Fin nM, ∑ q : Fin nM, FF p q*S.ga u p q = t2 (fun i j : Fin nP => Fpp i j) (S.gP u iP iP)+(∑ a : Fin nY, ∑ i : Fin nP, Fqp a i*S.ga u (iQ a) (iP i)+t2 (fun i j : Fin nY => Fqq i j) (S.gP u iQ iQ)) := by
    simp only [sum_M, sum_add_distrib]; simp [FF, iP, iQ, t2, CAR.gP]; /-> ⊢ ∑ x, ∑ i, Fpp ↑x ↑i * S.ga u ⟨↑x, ⋯⟩ ⟨↑i, ⋯⟩ + ∑ x, ∑ i, Fqp ↑x ↑i * S.ga u ⟨nP + ↑x, ⋯⟩ ⟨↑i, ⋯⟩ + ∑ x, ∑ a, Fqq ↑x ↑a * S.ga u ⟨nP + ↑x, ⋯⟩ ⟨nP + ↑a, ⋯⟩ = ∑ x, ∑ i, Fpp ↑x ↑i * S.ga u ⟨↑x, ⋯⟩ ⟨↑i, ⋯⟩ + (∑ x, ∑ i, Fqp ↑x ↑i * S.ga u ⟨nP + ↑x, ⋯⟩ ⟨↑i, ⋯⟩ + ∑ x, ∑ a, Fqq ↑x ↑a * S.ga u ⟨nP + ↑x, ⋯⟩ ⟨nP + ↑a, ⋯⟩) -/ exact add_assoc _ _ _
  have f1 : t2 (fun i j : Fin nY => Fqq i j) (S.gP u iQ iQ) = -t2 (fun b c : Fin nY => ∑ a : Fin nY, ∑ i : Fin nP, ∑ j : Fin nP, tr b a i j*tu c a i j) (S.gP u iQ iQ)-(∑ a : Fin nY, e1 a^2*S.ga u (iQ a) (iQ a)+∑ a : Fin nY, e2 a^2*S.ga u (iQ a) (iQ a)) := by
    simp [t2, Fqq, sum_range, sub_mul, add_mul, Fin.val_inj, CAR.gP, sum_add_distrib]
  have f2 (A g : Fin nP → Fin nP → ℝ) : t2 A (fun k l => g k l-2*dl k l*S.B u u) = t2 A g-2*(∑ k, A k k)*S.B u u := by unfold t2; distr; dsum; congr 1; /-> ⊢ ∑ x, A x x * (2 * (S.B u) u) = (2 * ∑ k, A k k) * (S.B u) u -/ reord
  rw [f2] at pq; rw [f0, f1]
  --> ⊢ t2 (fun i j => Fpp ↑i ↑j) (S.gP u iP iP) + (∑ a, ∑ i, Fqp ↑a ↑i * S.ga u (iQ a) (iP i) + (-t2 (fun b c => ∑ a, ∑ i, ∑ j, tr ↑b ↑a ↑i ↑j * tu ↑c ↑a ↑i ↑j) (S.gP u iQ iQ) - (∑ a, e1 ↑a ^ 2 * S.ga u (iQ a) (iQ a) + ∑ a, e2 ↑a ^ 2 * S.ga u (iQ a) (iQ a)))) - Esos * (S.B u) u ≤ Baz (S.D u) / 2
  simp only [Esos, sum_range]; rw [sum_add_distrib, ← mul_sum]
  --> ⊢ … - (∑ x, fa ↑x ↑x + 2 * ∑ i, hole ↑i ↑i) * (S.B u) u ≤ Baz (S.D u) / 2
  simp only [Fpp, t2_add, t2_sub, t2_div, t2_mul, Fqp, hole, tr, tu, sum_range]
  simp only [GA, GB, sum_comm (s := (univ : Finset (Fin nP))) (t := range (nP*nP))]
  clear * - q0 q1 g1 g2 pq qq b1 b2 b3 b4 b5
  linarith
end Facts
abbrev Cfg := Fin 28 → Space
def kd (i : Fin 28) (f : Cfg → ℝ) (x : Cfg) : ℝ := ∑ k, fderiv ℝ f x (Pi.single i (EuclideanSpace.single k 1))^2
def Vc (x : Cfg) : ℝ := prs (fun i j => 1/‖x i-x j‖)-∑ i, ∑ A ∈ range 7, Zc A/‖x i-RA A‖+Enn
lemma energy_eq (f : Cfg → ℝ) : (molecule 28 14 nuclei).energy f = ∫ x, 1/2*∑ i, kd i f x+Vc x*f x^2 := by
  have n : nuclei = [(Zc 0, RA 0), (Zc 1, RA 1), (Zc 2, RA 2), (Zc 3, RA 3), (Zc 4, RA 4), (Zc 5, RA 5)] := by simp [nuclei, Zc, RA, Rx, Ry, Rz]
  have r A B : ‖RA A-RA B‖ = √(dd (Rx A-Rx B) (Ry A-Ry B) (Rz A-Rz B)) := norm_r2 _ _
  have z : Zc 6 = 0 := by simp [Zc]
  refine integral_congr_ae (ae_of_all _ fun x => ?_)
  --> x : Fin 28 → Space
  --> ⊢ (fun x => kinetic (molecule 28 14 nuclei).mass f x + (molecule 28 14 nuclei).potential x * f x ^ 2) x = (fun x => …) x
  simp only [molecule, kinetic]; term1
  --> ⊢ ∑ i, ∑ k, (fderiv ℝ f x) (Pi.single i (EuclideanSpace.single k 1)) ^ 2 / (2 * 1) = 1 / 2 * ∑ i, kd i f x
  · simp only [kd, mul_sum]; /-> ⊢ … = ∑ x_1, ∑ i, 1 / 2 * (fderiv ℝ f x) (Pi.single x_1 (EuclideanSpace.single i 1)) ^ 2 -/ scr
  --> ⊢ (coulomb nuclei x + nuclearRepulsion nuclei) * f x ^ 2 = Vc x * f x ^ 2
  rw [Vc]; congr 1; term1
  --> ⊢ coulomb nuclei x = (prs fun i j => 1 / ‖x i - x j‖) - ∑ i, ∑ A ∈ range 7, Zc A / ‖x i - RA A‖
  · rw [coulomb, sum_sub_distrib, prs]; term1; rfl; sc1; /-> x✝¹ : Fin 28;  x✝ : x✝¹ ∈ univ  ⊢ (List.map (fun n => n.1 / ‖x x✝¹ - n.2‖) nuclei).sum = ∑ A ∈ range 7, Zc A / ‖x x✝¹ - RA A‖ -/ simp [n, sum_range_succ, z, add_assoc]
  --> ⊢ nuclearRepulsion nuclei = Enn
  · simp [n, nuclearRepulsion, Enn, sum_range_succ, r]; ring
structure Sm (f : Cfg → ℝ) : Prop where
  cd : ContDiff ℝ (⊤ : ℕ∞) f
  cs : HasCompactSupport f
lemma cs_left {α β : Type} [TopologicalSpace α] [TopologicalSpace β] [T2Space β] {f : α → ℝ} (h : HasCompactSupport f) (e : β → α) (r : α → β) (c : Continuous r) (k : ∀ x, r (e x) = x) : HasCompactSupport fun x => f (e x) :=
  .intro (IsCompact.image h c) fun x hx => image_eq_zero_of_notMem_tsupport fun m => hx ⟨_, m, k x⟩
namespace Sm
variable {f : Cfg → ℝ} (h : Sm f)
include h
lemma sl (i : Fin 28) (l : Fin 27 → Space) : H1 fun y => f (i.insertNth y l) :=
  .cc (h.cd.comp (contDiff_pi.2 fun j => by induction j using i.succAboveCases <;> simp <;> fun_prop)) (cs_left h.cs _ (· i) (by fun_prop) (by simp))
lemma kd_sl (i : Fin 28) (l : Fin 27 → Space) (y) : kd i f (i.insertNth y l) = ∑ k, Dk k (fun y => f (i.insertNth y l)) y*Dk k (fun y => f (i.insertNth y l)) y := by
  have := (h.cd.differentiable (by simp) _).hasFDerivAt.comp y (hasFDerivAt_update (𝕜 := ℝ) (i.insertNth y l : Cfg) (i := i) y)
  --> this : HasFDerivAt (f ∘ Function.update (i.insertNth y l) i) (fderiv ℝ f (Function.update (i.insertNth y l) i y) ∘SL ContinuousLinearMap.pi (Pi.single i (ContinuousLinearMap.id ℝ Space))) y
  simp only [Function.comp_def, Fin.update_insertNth] at this
  --> this : HasFDerivAt (fun x => f (i.insertNth x l)) (fderiv ℝ f (i.insertNth y l) ∘SL …) y
  simp only [kd, Dk, this.fderiv, ← pow_two, ContinuousLinearMap.comp_apply]; sc1; congr 2; funext j
  --> x✝¹ : Fin 3;  x✝ : x✝¹ ∈ univ;  j : Fin 28
  --> ⊢ Pi.single i (EuclideanSpace.single x✝¹ 1) j = (ContinuousLinearMap.pi (Pi.single i (ContinuousLinearMap.id ℝ Space))) (EuclideanSpace.single x✝¹ 1) j
  by_cases e : j = i; subst e; simp; /-> e : ¬j = i -/ simp [e]
lemma kd_c (i) : Continuous (kd i f) := by have := h.cd.continuous_fderiv (by simp); unfold kd; /-> this : Continuous (fderiv ℝ f)  ⊢ Continuous fun x => ∑ k, (fderiv ℝ f x) (Pi.single i (EuclideanSpace.single k 1)) ^ 2 -/ fun_prop
lemma kd_ni (i) : Ni (kd i f) := .cc (h.kd_c i) ((h.cs.fderiv ℝ).comp_left (g := fun L : Cfg →L[ℝ] ℝ => ∑ k, L (Pi.single i (EuclideanSpace.single k 1))^2) (by simp))
lemma v_ni {V : Cfg → ℝ} (c : Continuous V) : Ni fun x => V x*f x^2 := .cc (c.mul (h.cd.continuous.pow 2)) (h.cs.comp_left (g := (·^2)) (by simp)).mul_left
lemma hardy (i A) : ∃ v ≤ 4*∫ x, kd i f x, HI (fun x => (dA A (x i))⁻¹*f x^2) v := by
  have d0 y : 0 ≤ dA A y := d2_nn ..
  have dc : Continuous (dA A) := d2_c ..
  have fc := h.cd.continuous
  --> fc : Continuous f
  let F (n : ℕ) (x : Cfg) := (dA A (x i)+1/(n+1))⁻¹*f x^2
  have p (n : ℕ) y : 0 < dA A y+1/(n+1) := by have := d0 y; /-> this : 0 ≤ dA A y -/ positivity
  have N n : Ni (F n) := h.v_ni (.inv₀ (by fun_prop) fun x => (p n _).ne')
  have B n : ∫ x, F n x ≤ 4*∫ x, kd i f x := sub_nonneg.1 <| (Fock.slice1 (((h.kd_ni i).hi.cmul 4).sub (N n).hi) i).nn fun l => by
    --> n : ℕ;  l : Fin 27 → Space  ⊢ 0 ≤ ∫ (x : Space), 4 * kd i f (i.insertNth x l) - F n (i.insertNth x l)
    obtain ⟨v, a, b⟩ := hardy_loc (e := 1/(n+1)) (h.sl i l) le_rfl (by positivity) (Rx A) (Ry A) (Rz A)
    --> v : ℝ;  a : 0 ≤ v
    --> b : HI (fun x => gs 0 (Rx A) (Ry A) (Rz A) x * (∑ k, Dk k (fun y => f (i.insertNth y l)) x * Dk k (fun y => f (i.insertNth y l)) x - (1 / (4 * (d2 (Rx A) (Ry A) (Rz A) x + 1 / (↑n + 1))) - 0) * (f (i.insertNth x l) * f (i.insertNth x l)))) v
    refine le_of_le_of_eq (by positivity) ((b.cmul 4).cg (fun y => ?_) rfl).2.symm
    --> y : Space
    --> ⊢ 4 * kd i f (i.insertNth y l) - F n (i.insertNth y l) = 4 * (gs 0 (Rx A) (Ry A) (Rz A) y * (∑ k, Dk k (fun y => f (i.insertNth y l)) y * Dk k (fun y => f (i.insertNth y l)) y - (1 / (4 * (d2 (Rx A) (Ry A) (Rz A) y + 1 / (↑n + 1))) - 0) * (f (i.insertNth y l) * f (i.insertNth y l))))
    simp only [h.kd_sl, F, Fin.insertNth_apply_same, gs, dA, one_div, mul_inv, zero_mul, neg_zero, exp_zero]; /-> ⊢ 4 * … - (d2 (Rx A) (Ry A) (Rz A) y + (↑n + 1)⁻¹)⁻¹ * f (i.insertNth y l) ^ 2 = 4 * (1 * (∑ k, Dk k (fun y => f (i.insertNth y l)) y * Dk k (fun y => f (i.insertNth y l)) y - (4⁻¹ * (d2 (Rx A) (Ry A) (Rz A) y + (↑n + 1)⁻¹)⁻¹ - 0) * …)) -/ ring
  have K0 : 0 ≤ ∫ x, kd i f x := integral_nonneg fun x => sum_nonneg fun _ _ => sq_nonneg _
  have nn : ∀ᵐ x : Cfg, 0 ≤ (dA A (x i))⁻¹*f x^2 := ae_of_all _ fun x => by have := d0 (x i); /-> x : Cfg;  this : 0 ≤ dA A (x i)  ⊢ 0 ≤ (dA A (x i))⁻¹ * f x ^ 2 -/ positivity
  have L : ∫⁻ x : Cfg, ENNReal.ofReal ((dA A (x i))⁻¹*f x^2) ≤ ENNReal.ofReal (4*∫ x, kd i f x) := by
    refine le_trans (lintegral_mono fun x => ?_) ((lintegral_liminf_le (u := atTop) fun n => (N n).1.1.ennreal_ofReal).trans (liminf_le_of_frequently_le' (.of_forall fun n => ?_)))
    --> x : Cfg  ⊢ ENNReal.ofReal ((dA A (x i))⁻¹ * f x ^ 2) ≤ liminf (fun i => ENNReal.ofReal (F i x)) atTop
    · by_cases z : dA A (x i) = 0; /-> z : dA A (x i) = 0 -/ simp [z]
      --> z : ¬dA A (x i) = 0
      have := ENNReal.tendsto_ofReal (((tendsto_one_div_add_atTop_nhds_zero_nat.const_add (dA A (x i))).inv₀ (by simpa)).mul_const (f x^2))
      --> this : Tendsto (fun a => ENNReal.ofReal ((dA A (x i) + 1 / (↑a + 1))⁻¹ * f x ^ 2)) atTop (𝓝 (ENNReal.ofReal ((dA A (x i) + 0)⁻¹ * f x ^ 2)))
      rw [add_zero] at this; /-> this : Tendsto … atTop (𝓝 (ENNReal.ofReal ((dA A (x i))⁻¹ * f x ^ 2))) -/ exact this.liminf_eq.ge
    --> n : ℕ  ⊢ ∫⁻ (a : Cfg), ENNReal.ofReal (F n a) ≤ ENNReal.ofReal (4 * ∫ (x : Cfg), kd i f x)
    · rw [← ofReal_integral_eq_lintegral_ofReal (N n).2 (ae_of_all _ fun x => mul_nonneg (inv_pos.2 (p _ _)).le (sq_nonneg _))]; /-> ⊢ ENNReal.ofReal (∫ (x : Cfg), F n x) ≤ ENNReal.ofReal (4 * ∫ (x : Cfg), kd i f x) -/ exact ENNReal.ofReal_le_ofReal (B n)
  have m : AEStronglyMeasurable fun x : Cfg => (dA A (x i))⁻¹*f x^2 := Measurable.aestronglyMeasurable (by fun_prop)
  exact ⟨_, ENNReal.toReal_le_of_le_ofReal (by positivity) L, ⟨m, (hasFiniteIntegral_iff_ofReal nn).2 (L.trans_lt ENNReal.ofReal_lt_top)⟩, integral_eq_lintegral_of_nonneg_ae nn m⟩
lemma perm (c : ℝ) (p : Equiv.Perm (Fin 28)) : Sm fun x => c*f (x ∘ p) :=
  ⟨contDiff_const.mul (h.cd.comp (by unfold Function.comp; fun_prop)), (cs_left h.cs (· ∘ p) (· ∘ p.symm) (by fun_prop) (by simp [Function.comp_def])).mul_left⟩
lemma kd_perm (c : ℝ) (p : Equiv.Perm (Fin 28)) (i x) : kd (p i) (fun x => c*f (x ∘ p)) x = c^2*kd i f (x ∘ p) := by
  let L : Cfg →L[ℝ] Cfg := .pi fun j => .proj (p j)
  have : HasFDerivAt (fun x : Cfg => c*f (x ∘ p)) _ x := ((h.cd.differentiable (by simp) (x ∘ p)).hasFDerivAt.comp x L.hasFDerivAt).const_mul c
  --> this : HasFDerivAt (fun x => c * f (x ∘ ⇑p)) (c • fderiv ℝ f (x ∘ ⇑p) ∘SL L) x
  have e v : L (Pi.single (p i) v) = Pi.single i v := by funext j; /-> j : Fin 28  ⊢ L (Pi.single (p i) v) j = Pi.single i v j -/ simp [L, Pi.single_apply]
  simp [kd, this.fderiv, e, mul_pow, mul_sum]
end Sm
lemma ae_good : ∀ᵐ x : Cfg, (∀ i j, j < i → x i ≠ x j) ∧ ∀ i A, x i ≠ RA A := by
  simp only [eventually_and, ae_all_iff]; refine ⟨fun i j k => ?_, fun i A => Measure.ae_eval_ne _ _ _⟩
  --> i j : Fin 28;  k : j < i  ⊢ ∀ᵐ (a : Cfg), a i ≠ a j
  have := Measure.addHaar_submodule (volume : Measure Cfg) (LinearMap.eqLocus (LinearMap.proj i : Cfg →ₗ[ℝ] Space) (LinearMap.proj j)) fun e => by
    --> e : (LinearMap.proj i).eqLocus (LinearMap.proj j) = ⊤  ⊢ False
    have := Submodule.eq_top_iff'.1 e (Pi.single i (EuclideanSpace.single 0 1))
    --> this : Pi.single i (EuclideanSpace.single 0 1) ∈ (LinearMap.proj i).eqLocus (LinearMap.proj j)
    simp [k.ne] at this
  --> this : volume ↑((LinearMap.proj i).eqLocus (LinearMap.proj j)) = 0
  exact measure_eq_zero_iff_ae_notMem.1 this
instance boolMS : MeasureSpace Bool := ⟨Measure.count⟩
instance : IsFiniteMeasure (volume : Measure Bool) := inferInstanceAs (IsFiniteMeasure Measure.count)
abbrev SX := Space × Bool
lemma int_bool (f : Bool → ℝ) : ∫ s, f s = ∑ s, f s := integral_count f
lemma hi_fin {α β : Type} [MeasureSpace α] [MeasureSpace β] [SigmaFinite (volume : Measure α)] [Fintype β] [MeasurableSingletonClass β] [IsFiniteMeasure (volume : Measure β)]
    {f : α × β → ℝ} (h : ∀ s, Ni fun x => f (x,s)) : Ni f ∧ ∫ z, f z = ∫ s, ∫ x, f (x,s) := by
  have m : Measurable f := measurable_from_prod_countable_left fun s => (h s).1.1
  have I : Integrable f := (integrable_prod_iff' m.aestronglyMeasurable).2 ⟨ae_of_all _ fun s => (h s).2, .of_finite⟩
  choose C b using fun s => (h s).1.2
  --> C : β → ℝ;  b : ∀ (s : β) (x : α), |(fun x => f (x, s)) x| ≤ C s
  obtain ⟨M, k⟩ := Finite.exists_le C
  --> M : ℝ;  k : ∀ (i : β), C i ≤ M
  exact ⟨⟨⟨m, M, fun z => (b z.2 z.1).trans (k _)⟩, I⟩, integral_prod_symm _ I⟩
def lift (F : (Fin 28 → Bool) → Cfg → ℝ) (z : Fin 28 → SX) : ℝ := F (Prod.snd ∘ z) (Prod.fst ∘ z)
lemma lift_ni {F} (h : ∀ s, Ni (F s)) : Ni (lift F) ∧ ∫ z, lift F z = ∫ s, ∫ x, F s x := by
  have m := volume_measurePreserving_arrowProdEquivProdArrow Space Bool (Fin 28)
  --> m : MeasurePreserving (⇑(MeasurableEquiv.arrowProdEquivProdArrow Space Bool (Fin 28))) volume volume
  have k := hi_fin (f := fun z : Cfg × _ => F z.2 z.1) h
  --> k : (Ni fun z => F z.2 z.1) ∧ ∫ (z : Cfg × (Fin 28 → Bool)), F z.2 z.1 = ∫ (s : Fin 28 → Bool) (x : Cfg), F (x, s).2 (x, s).1
  exact ⟨⟨k.1.1.cmp m.measurable, m.integrable_comp_of_integrable k.1.2⟩, (m.integral_comp' fun z : Cfg × _ => F z.2 z.1).trans k.2⟩
lemma int_perm {X : Type} [MeasureSpace X] [SigmaFinite (volume : Measure X)] (f : (Fin 28 → X) → ℝ) (p : Equiv.Perm (Fin 28)) : ∫ z : Fin 28 → X, f (z ∘ p) = ∫ z, f z :=
  (volume_measurePreserving_piCongrLeft (fun _ => X) p).symm.integral_comp' f
def so (φ : Space → ℝ) (h : Ni φ) (s : Bool) : {f : SX → ℝ // Ni f} := ⟨fun z => dl z.2 s*φ z.1, (hi_fin (f := fun z : SX => dl z.2 s*φ z.1) fun t => h.cmul (dl t s)).1⟩
lemma int_SX {f : SX → ℝ} (h : Integrable f) : ∫ z, f z = ∑ s, ∫ x, f (x,s) := (integral_prod_symm _ h).trans (int_bool _)
lemma so_int {φ} (h : Ni φ) (s) {f : SX → ℝ} (b : Bd f) : ∫ z, (so φ h s).1 z*f z = ip φ fun x => f (x,s) := by
  rw [int_SX ((so φ h s).2.mulb b).2]; /-> ⊢ ∑ s_1, ∫ (x : Space), ↑(so φ h s) (x, s_1) * f (x, s_1) = ip φ fun x => f (x, s) -/ cases s <;> simp [so, ip]
lemma so_an {φ n} (h : Ni φ) (s) {f : (Fin (n+1) → SX) → ℝ} (b : Ni f) (l) : Fock.an (so φ h s).1 f l = ip φ fun x => f (Fin.cons (x,s) l) :=
  so_int h s (b.1.cmp (Fock.m_cons measurable_id measurable_const))
def sgn {n} (p : Equiv.Perm (Fin n)) : ℝ := ((Equiv.Perm.sign p : ℤ) : ℝ)
lemma sgn_mul {n} (p q : Equiv.Perm (Fin n)) : sgn (p*q) = sgn p*sgn q := by simp [sgn]
lemma sgn_sq {n} (p : Equiv.Perm (Fin n)) : sgn p^2 = 1 := by rcases Int.units_eq_one_or (Equiv.Perm.sign p) with e | e <;> simp [sgn, e]
lemma sgn_swap {n} {i j : Fin n} (h : i ≠ j) : sgn (Equiv.swap i j) = -1 := by simp [sgn, h]
def up (i : Fin 28) : Bool := i.val < 14
lemma pauli_perm {f : Cfg → ℝ} (h : Pauli 14 f) (p : Equiv.Perm (Fin 28)) : (∀ i, up (p i) = up i) → ∀ x, f (x ∘ p) = sgn p*f x := by
  induction' e : p.support.card using Nat.strong_induction_on with n ih generalizing p
  --> n : ℕ
  --> ih : ∀ m < n, ∀ (p : Equiv.Perm (Fin 28)), #p.support = m → (∀ (i : Fin 28), up (p i) = up i) → ∀ (x : Fin 28 → Space), f (x ∘ ⇑p) = sgn p * f x
  --> e : #p.support = n
  intro k x
  --> k : ∀ (i : Fin 28), up (p i) = up i;  x : Fin 28 → Space
  by_cases z : p = 1; /-> z : p = 1 -/ simp [z, sgn]
  --> z : ¬p = 1
  obtain ⟨i, hi⟩ : ∃ i, p i ≠ i := not_forall.1 fun k => z (Equiv.ext k)
  have := ih _ (e ▸ Equiv.Perm.card_support_swap_mul hi) _ rfl (fun j => by rw [Equiv.Perm.mul_apply, Equiv.apply_swap_eq_self (k i).symm, k]) (x ∘ Equiv.swap i (p i))
  --> this : f ((x ∘ ⇑(Equiv.swap i (p i))) ∘ ⇑(Equiv.swap i (p i) * p)) = sgn (Equiv.swap i (p i) * p) * f (x ∘ ⇑(Equiv.swap i (p i)))
  rw [h i (p i) hi.symm (decide_eq_decide.1 (k i).symm), sgn_mul, sgn_swap hi.symm] at this
  --> this : f ((x ∘ ⇑(Equiv.swap i (p i))) ∘ ⇑(Equiv.swap i (p i) * p)) = -1 * sgn p * -f x
  simpa [Function.comp_def] using this
lemma spinor {f : Cfg → ℝ} (h : Pauli 14 f) : ∃ (c : (Fin 28 → Bool) → ℝ) (P : (Fin 28 → Bool) → Equiv.Perm (Fin 28)), c up^2 = 1 ∧
    ∀ (q : Equiv.Perm (Fin 28)) s (x : Cfg), c (s ∘ q)*f ((x ∘ q) ∘ P (s ∘ q)) = sgn q*(c s*f (x ∘ P s)) := by
  obtain ⟨G, hG⟩ : ∃ G : (Fin 28 → Bool) → Prop, ∀ s, G s ↔ ∃ p : Equiv.Perm (Fin 28), ∀ i, s (p i) = up i := ⟨_, fun _ => Iff.rfl⟩
  classical
  choose! P hP using fun s => (hG s).1
  --> P : (Fin 28 → Bool) → Equiv.Perm (Fin 28)
  --> hP : ∀ (s : Fin 28 → Bool), G s → ∀ (i : Fin 28), s ((P s) i) = up i
  refine ⟨fun s => if G s then sgn (P s) else 0, P, by simp [(hG up).2 ⟨1, fun _ => rfl⟩, sgn_sq], fun q s x => ?_⟩
  --> q : Equiv.Perm (Fin 28);  s : Fin 28 → Bool;  x : Cfg
  --> ⊢ (fun s => if G s then sgn (P s) else 0) (s ∘ ⇑q) * f ((x ∘ ⇑q) ∘ ⇑(P (s ∘ ⇑q))) = sgn q * ((fun s => if G s then sgn (P s) else 0) s * f (x ∘ ⇑(P s)))
  have e : G (s ∘ q) ↔ G s := ⟨fun k => (hG _).2 ⟨q*P (s ∘ q), hP _ k⟩, fun k => (hG _).2 ⟨q⁻¹*P s, by simpa using hP _ k⟩⟩
  by_cases g : G s <;> simp only [e, g, if_true, if_false, zero_mul, mul_zero]
  --> g : G s  ⊢ sgn (P (s ∘ ⇑q)) * f ((x ∘ ⇑q) ∘ ⇑(P (s ∘ ⇑q))) = sgn q * (sgn (P s) * f (x ∘ ⇑(P s)))
  obtain ⟨r, hr⟩ : ∃ r, q*P (s ∘ q) = P s*r := ⟨_, (mul_inv_cancel_left _ _).symm⟩
  have k i : q (P (s ∘ q) i) = P s (r i) := congrArg (· i) hr
  rw [show (x ∘ q) ∘ P (s ∘ q) = (x ∘ P s) ∘ r from funext fun i => congrArg x (k i), pauli_perm h r fun i => by rw [← hP s g, ← k]; /-> i : Fin 28  ⊢ s (q ((P (s ∘ ⇑q)) i)) = up i -/ exact hP _ (e.2 g) i]
  --> ⊢ sgn (P (s ∘ ⇑q)) * (sgn r * f (x ∘ ⇑(P s))) = sgn q * (sgn (P s) * f (x ∘ ⇑(P s)))
  have := congrArg sgn hr; simp only [sgn_mul] at this
  --> this : sgn q * sgn (P (s ∘ ⇑q)) = sgn (P s) * sgn r
  linear_combination f (x ∘ P s)*(sgn q*sgn r*this-sgn (P (s ∘ q))*sgn r*sgn_sq q+sgn q*sgn (P s)*sgn_sq r)
def d1 (i : Fin 28) (f : Cfg → ℝ) (x : Cfg) : ℝ := tau*kd i f x+(Uf (x i)+kappa)*f x^2
def dW (i j : Fin 28) (f : Cfg → ℝ) (x : Cfg) : ℝ := 1/mK 0 (r2 (x i) (x j))*f x^2
def dT (f : Cfg → ℝ) (x : Cfg) : ℝ := ∑ i, d1 i f x+prs (fun i j => dW j i f x)+(Esos+2*Epauli)*f x^2
lemma two_perm {i j : Fin 28} (h : i ≠ j) : ∃ p : Equiv.Perm (Fin 28), p 0 = i ∧ p 1 = j := by
  refine ⟨Equiv.swap 0 i*Equiv.swap 1 (Equiv.swap 0 i j), ?_, by simp⟩
  --> ⊢ (Equiv.swap 0 i * Equiv.swap 1 ((Equiv.swap 0 i) j)) 0 = i
  rw [Equiv.Perm.mul_apply, Equiv.swap_apply_of_ne_of_ne (a := 1) (by decide) (by rw [Ne, eq_comm, Equiv.swap_apply_eq_iff]; simpa using h.symm)]; /-> ⊢ (Equiv.swap 0 i) 0 = i -/ simp
namespace Facts
open Fock
variable (h : Facts)
include h
lemma w_c : Continuous fun z : Space × Space => 1/mK 0 (r2 z.1 z.2) := by
  refine continuous_const.div (by simp only [mK, mo0]; fun_prop) fun z => ?_
  --> z : Space × Space  ⊢ mK 0 (r2 z.1 z.2) ≠ 0
  have := (h.radK (sqrt_nonneg (r2 z.1 z.2))).1
  --> this : 0 < mK 0 (√(r2 z.1 z.2) ^ 2)
  rw [sq_sqrt (show 0 ≤ r2 _ _ from d2_nn ..)] at this; /-> this : 0 < mK 0 (r2 z.1 z.2) -/ exact this.ne'
lemma d1_ni {f} (s : Sm f) (i) : Ni (d1 i f) := ((s.kd_ni i).cmul _).add (s.v_ni (by unfold Uf; /-> ⊢ Continuous fun x => ∑ t ∈ range nU, Uc t * gs (Ua t) (Ux t) (Uy t) (Uz t) (x i) + kappa -/ fun_prop))
lemma dW_ni {f} (s : Sm f) (i j) : Ni (dW i j f) := s.v_ni (h.w_c.comp' (f := fun x : Cfg => (x i, x j)) (by fun_prop))
lemma dT_ni {f} (s : Sm f) : Ni (dT f) := ((Ni.sum _ fun i _ => h.d1_ni s i).add (.sum _ fun i _ => .sum _ fun j _ => h.dW_ni s j i)).add (s.v_ni continuous_const)
lemma core {F} (sm : ∀ s, Sm (F s)) (A : Anti 28 (lift F)) :
    0 ≤ 28*(∫ z, lift (fun s => d1 0 (F s)) z)+378*(∫ z, lift (fun s => dW 0 1 (F s)) z)+(Esos+2*Epauli)*∫ z, lift F z*lift F z := by
  have N := (lift_ni fun s => Ni.cc (sm s).cd.continuous (sm s).cs).1
  --> N : Ni (lift F)
  obtain ⟨u, hu⟩ := is_one N A
  --> u : ↥(Sp SX);  hu : Is u 28 (lift F)
  let S := (car SX).pull fun p : Fin nM × Bool => so _ (h.pn p.1) p.2
  have sg {φ ψ} (a : Ni φ) (b : Ni ψ) s t : (car SX).g (so φ a s) (so ψ b t) = ip φ ψ*dl s t := by
    refine (so_int a s (so ψ b t).2.1).trans ?_; simp only [so]; /-> ⊢ (ip φ fun x => dl s t * ψ x) = ip φ ψ * dl s t -/ rw [ip_comm, ip_cmul, ip_comm, mul_comm]
  have s0 := h.sos S u fun ⟨p, s⟩ ⟨q, t⟩ => (sg _ _ _ _).trans (by rw [h.orth p p.2 q q.2, dl_pr]; /-> x✝¹ x✝ : Fin nM × Bool;  p : Fin nM;  s : Bool;  q : Fin nM;  t : Bool  ⊢ dl ↑p ↑q * dl (p, s).2 (q, t).2 = dl p q * dl s t -/ simp [dl, Fin.val_inj])
  --> s0 : ∑ p, ∑ q, FF ↑p ↑q * S.ga u p q - Esos * (S.B u) u ≤ Baz (S.D u) / 2
  let g {φ ψ} (a : Ni φ) (b : Ni ψ) := ∑ s, (car SX).B ((car SX).a (so φ a s) u) ((car SX).a (so ψ b s) u)
  have s1 : ∑ n ∈ range nf, g (h.fn n) (h.fn n) ≤ 2*Epauli*S.B u u := by
    rw [h.pauli_eq, mul_sum, sum_mul]; refine sum_le_sum fun n _ => (sum_le_sum fun s _ => (car SX).pauli _ u).trans_eq ?_
    --> n : ℕ;  x✝ : n ∈ range nf
    --> ⊢ ∑ i, (car SX).g (so (ff n) ⋯ i) (so (ff n) ⋯ i) * ((car SX).B u) u = 2 * ip (ff n) (ff n) * (S.B u) u
    simp only [sg, dl_self, Fintype.sum_bool, S, CAR.pull]; /-> ⊢ ip (ff n) (ff n) * 1 * ((car SX).B u) u + ip (ff n) (ff n) * 1 * ((car SX).B u) u = 2 * ip (ff n) (ff n) * ((car SX).B u) u -/ ring
  have G {φ ψ} (a : Ni φ) (b : Ni ψ) : HI (fun l => ∑ s, ip φ (fun x => lift F (Fin.cons (x,s) l))*ip ψ (fun x => lift F (Fin.cons (x,s) l))) (Nat.factorial 27*g a b) := by
    simp only [← so_an a _ N, ← so_an b _ N, g, mul_sum]; /-> ⊢ HI (fun l => ∑ x, an (↑(so φ a x)) (lift F) l * an (↑(so ψ b x)) (lift F) l) (∑ i, ↑(Nat.factorial 27) * ((car SX).B (((car SX).a (so φ a i)) u)) (((car SX).a (so ψ b i)) u)) -/ exact .sum _ fun s _ => (hu.a _).B (hu.a _)
  have N1 := (lift_ni fun s => h.d1_ni (sm s) 0).1
  --> N1 : Ni (lift fun s => d1 0 (F s))
  have s2 := ((slice0 N1.hi).add ((HI.sum univ fun (p : Fin nM) _ => HI.sum univ fun (q : Fin nM) _ => (G (h.pn p) (h.pn q)).cmul (FF p q)).add (HI.sum (range nf) fun n _ => G (h.fn n) (h.fn n)))).nn fun l => by
    --> l : Fin 27 → SX
    --> ⊢ 0 ≤ (∫ (x : SX), lift (fun s => d1 0 (F s)) (Fin.cons x l)) + ((∑ i, ∑ i_1, FF ↑i ↑i_1 * ∑ s, (ip (ph ↑i) fun x => lift F (Fin.cons (x, s) l)) * ip (ph ↑i_1) fun x => lift F (Fin.cons (x, s) l)) + ∑ i ∈ range nf, ∑ s, (ip (ff i) fun x => lift F (Fin.cons (x, s) l)) * ip (ff i) fun x => lift F (Fin.cons (x, s) l))
    let w s x := lift F (Fin.cons (x,s) l)
    have H s : H1 (w s) := by simpa only [w, lift, Fin.comp_cons, Fin.insertNth_zero'] using (sm _).sl 0 _
    have e s x : lift (fun s => d1 0 (F s)) (Fin.cons (x,s) l) = tau*∑ k, Dk k (w s) x*Dk k (w s) x+w s x*Um (w s) x+kappa*(w s x*w s x) := by
      have k s := (sm s).kd_sl 0; simp only [Fin.insertNth_zero'] at k
      --> k : ∀ (s : Fin 28 → Bool) (l : Fin 27 → Space) (y : Space), kd 0 (F s) (Fin.cons y l) = ∑ x, Dk x (fun y => F s (Fin.cons y l)) y * Dk x (fun y => F s (Fin.cons y l)) y
      simp only [w, lift, Fin.comp_cons, d1, k, Um, Fin.cons_zero]; ring
    have k s := ((((H s).kn (H s)).cmul tau).add ((H s).ni.ip (v := Um (w s)) (h.un.mul (H s).ni))).add (((H s).ni.ip (H s).ni).cmul kappa)
    --> k : ∀ (s : Bool), HI (fun x => tau * ∑ k, Dk k (w s) x * Dk k (w s) x + w s x * Um (w s) x + kappa * (w s x * w s x)) (tau * Kn (w s) (w s) + ip (w s) (Um (w s)) + kappa * ip (w s) (w s))
    rw [(hi_fin fun s => ⟨N1.1.cmp (by fun_prop), by simp only [e]; exact (k s).1⟩).2, int_bool]
    --> ⊢ 0 ≤ (∑ s, ∫ (x : Space), lift (fun s => d1 0 (F s)) (Fin.cons (x, s) l)) + …
    simp only [e, fun s => (k s).2, Fintype.sum_bool, mul_add, sum_add_distrib]
    linarith [h.one2 (H true), h.one2 (H false)]
  --> s2 : 0 ≤ (∫ (x : Fin 28 → SX), lift (fun s => d1 0 (F s)) x) + (∑ i, ∑ i_1, FF ↑i ↑i_1 * (↑(Nat.factorial 27) * g ⋯ ⋯) + ∑ i ∈ range nf, ↑(Nat.factorial 27) * g ⋯ ⋯)
  have N2 := (lift_ni fun s => h.dW_ni (sm s) 0 1).1
  --> N2 : Ni (lift fun s => dW 0 1 (F s))
  let w l s t (z : Space × Space) := lift F (Fin.cons (z.1,s) (Fin.cons (z.2,t) l))
  have wc l s t : Continuous (w l s t) := by simp only [w, lift, Fin.comp_cons]; /-> ⊢ Continuous fun z => F (Fin.cons s (Fin.cons t (Prod.snd ∘ l))) (Fin.cons z.1 (Fin.cons z.2 (Prod.fst ∘ l))) -/ exact (sm _).cd.continuous.comp (by fun_prop)
  have ws l s t : HasCompactSupport (w l s t) := by simp only [w, lift, Fin.comp_cons]; /-> ⊢ HasCompactSupport fun z => F (Fin.cons s (Fin.cons t (Prod.snd ∘ l))) (Fin.cons z.1 (Fin.cons z.2 (Prod.fst ∘ l))) -/ exact cs_left (sm _).cs _ (fun x => (x 0, x 1)) (by fun_prop) fun _ => rfl
  have wn l s t : Ni (w l s t) := .cc (wc ..) (ws ..)
  have eo l s t p q : o2 (w l s t) p q = an (so _ (h.pn q) t).1 (an (so _ (h.pn p) s).1 (lift F)) l := by
    rw [so_an _ _ (ni_an (so _ _ _).2 N)]; simp only [so_an _ _ N, ip, ← integral_const_mul]
    --> ⊢ o2 (w l s t) p q = ∫ (x : Space) (a : Space), ph q x * (ph p a * lift F (Fin.cons (a, s) (Fin.cons (x, t) l)))
    refine (integral_prod_symm _ (((h.pn p).tens (h.pn q)).mul (wn l s t)).2).trans ?_
    --> ⊢ ∫ (y : Space) (x : Space), ph p (x, y).1 * ph q (x, y).2 * w l s t (x, y) = …
    congr 1; ext y; congr 1; ext x; simp only [w]; /-> y x : Space  ⊢ ph p x * ph q y * lift F (Fin.cons (x, s) (Fin.cons (y, t) l)) = ph q y * (ph p x * lift F (Fin.cons (x, s) (Fin.cons (y, t) l))) -/ ring
  --> eo : ∀ (l : Fin 26 → SX) (s t : Bool) (p q : ℕ), o2 (w l s t) p q = an (↑(so (ph q) ⋯ t)) (an (↑(so (ph p) ⋯ s)) (lift F)) l
  have D (i j k m : Fin nM) : HI (fun l => ∑ s, ∑ t, o2 (w l s t) i j*o2 (w l s t) k m) (Nat.factorial 26*S.D u i j k m) := by
    simp only [eo, CAR.D, mul_sum]; /-> ⊢ HI (fun l => ∑ x, ∑ x_1, an (↑(so (ph ↑j) ⋯ x_1)) (an (↑(so (ph ↑i) ⋯ x)) (lift F)) l * an (↑(so (ph ↑m) ⋯ x_1)) (an (↑(so (ph ↑k) ⋯ x)) (lift F)) l) (∑ x, ∑ i_1, ↑(Nat.factorial 26) * (S.B ((S.a (j, i_1)) ((S.a (i, x)) u))) ((S.a (m, i_1)) ((S.a (k, x)) u))) -/ exact .sum _ fun s _ => .sum _ fun t _ => ((hu.a _).a _).B ((hu.a _).a _)
  have DB : HI (fun l => Baz fun i j k m => ∑ s, ∑ t, o2 (w l s t) i j*o2 (w l s t) k m) (Baz fun i j k m => Nat.factorial 26*S.D u i j k m) :=
    ((HI.sum _ fun _ _ => .sum _ fun _ _ => .sum _ fun _ _ => .sum _ fun _ _ => (D _ _ _ _).cmul _).cmul 2).sub (.sum _ fun _ _ => .sum _ fun _ _ => .sum _ fun _ _ => .sum _ fun _ _ => (D _ _ _ _).cmul _)
  have s3 := DB.le (slice0 (slice0 N2.hi)) fun l => by
    --> l : Fin 26 → SX
    --> ⊢ (Baz fun i j k m => ∑ s, ∑ t, o2 (w l s t) ↑i ↑j * o2 (w l s t) ↑k ↑m) ≤ ∫ (x : SX) (x_1 : SX), lift (fun s => dW 0 1 (F s)) (Fin.cons x_1 (Fin.cons x l))
    have I s t : Ni fun z => 1/mK 0 (r2 z.1 z.2)*w l s t z^2 := .cc (h.w_c.mul ((wc ..).pow 2)) ((ws l s t).comp_left (g := (·^2)) (by simp)).mul_left
    have e s t x y : lift (fun s => dW 0 1 (F s)) (Fin.cons (x,s) (Fin.cons (y,t) l)) = 1/mK 0 (r2 x y)*w l s t (x,y)^2 := rfl
    have e2 (y : SX) : ∫ x, lift (fun s => dW 0 1 (F s)) (Fin.cons x (Fin.cons y l)) = ∑ s, ∫ x, 1/mK 0 (r2 x y.1)*w l s y.2 (x,y.1)^2 := by
      obtain ⟨y, t⟩ := y
      --> y : Space;  t : Bool
      --> ⊢ ∫ (x : SX), lift (fun s => dW 0 1 (F s)) (Fin.cons x (Fin.cons (y, t) l)) = ∑ s, ∫ (x : Space), 1 / mK 0 (r2 x (y, t).1) * w l s (y, t).2 (x, (y, t).1) ^ 2
      rw [(hi_fin fun s => ?_).2, int_bool] <;> simp only [e]
      --> s : Bool  ⊢ Ni fun x => 1 / mK 0 (r2 x y) * w l s t (x, y) ^ 2
      exact .cc ((h.w_c.mul ((wc l s t).pow 2)).comp' (f := fun x => (x,y)) (by fun_prop)) ((cs_left (ws l s t) (·,y) Prod.fst continuous_fst fun _ => rfl).comp_left (g := (·^2)) (by simp)).mul_left
    simp only [e2]
    --> ⊢ … ≤ ∫ (x : SX), ∑ s, ∫ (x_1 : Space), 1 / mK 0 (r2 x_1 x.1) * w l s x.2 (x_1, x.1) ^ 2
    have J t : HI (fun y => ∑ s, ∫ x, 1/mK 0 (r2 x y)*w l s t (x,y)^2) (∑ s, ∫ z : Space × Space, 1/mK 0 (r2 z.1 z.2)*w l s t z^2) := .sum _ fun s _ => ⟨(I s t).2.integral_prod_right, (integral_prod_symm _ (I s t).2).symm⟩
    rw [int_SX ((integrable_prod_iff' (measurable_from_prod_countable_left fun t => Finset.measurable_sum _ fun s _ => (I s t).1.1.stronglyMeasurable.integral_prod_left'.measurable).aestronglyMeasurable).2 ⟨ae_of_all _ fun t => (J t).1, .of_finite⟩)]
    --> ⊢ … ≤ ∑ s, ∫ (x : Space), ∑ s_1, ∫ (x_1 : Space), 1 / mK 0 (r2 x_1 (x, s).1) * w l s_1 (x, s).2 (x_1, (x, s).1) ^ 2
    simp only [fun t => (J t).2]
    --> ⊢ … ≤ ∑ x, ∑ s, ∫ (z : Space × Space), 1 / mK 0 (r2 z.1 z.2) * w l s x z ^ 2
    refine le_of_eq_of_le ?_ (sum_le_sum fun t _ => sum_le_sum fun s _ => h.bazley (wn l s t) (I s t).2)
    --> ⊢ … = ∑ i, ∑ i_1, Baz fun i_2 j k l_1 => o2 (w l i_1 i) ↑i_2 ↑j * o2 (w l i_1 i) ↑k ↑l_1
    simp only [Baz, Fintype.sum_bool, mul_add, sum_add_distrib]; ring
  --> s3 : (Baz fun i j k m => ↑(Nat.factorial 26) * S.D u i j k m) ≤ ∫ (x : Fin 28 → SX), lift (fun s => dW 0 1 (F s)) x
  have bm (c : ℝ) D : (Baz fun i j k l => c*D i j k l) = c*Baz D := by unfold Baz; distr; /-> ⊢ 2 * ∑ x, ∑ x_1, ∑ x_2, ∑ x_3, Y0 ↑x ↑x_1 ↑x_2 ↑x_3 * (c * D (iP x) (iP x_1) x_2 x_3) - ∑ x, ∑ x_1, ∑ x_2, ∑ x_3, KK ↑x ↑x_1 ↑x_2 ↑x_3 * (c * D (iP x) (iP x_1) (iP x_2) (iP x_3)) = c * (2 * ∑ i, ∑ j, ∑ p, ∑ q, Y0 ↑i ↑j ↑p ↑q * D (iP i) (iP j) p q) - c * ∑ i, ∑ j, ∑ k, ∑ l, KK ↑i ↑j ↑k ↑l * D (iP i) (iP j) (iP k) (iP l) -/ terms <;> reord
  have fm (c : ℝ) (g : Fin nM → Fin nM → ℝ) : ∑ p : Fin nM, ∑ q : Fin nM, FF p q*(c*g p q) = c*∑ p : Fin nM, ∑ q : Fin nM, FF p q*g p q := by reord
  rw [bm] at s3; rw [fm, ← mul_sum] at s2; rw [(hu.B hu).2]
  --> s2 : 0 ≤ … + (↑(Nat.factorial 27) * ∑ p, ∑ q, FF ↑p ↑q * g ⋯ ⋯ + ↑(Nat.factorial 27) * ∑ i ∈ range nf, g ⋯ ⋯)
  --> s3 : ↑(Nat.factorial 26) * Baz (S.D u) ≤ ∫ (x : Fin 28 → SX), lift (fun s => dW 0 1 (F s)) x
  --> ⊢ 0 ≤ … + (Esos + 2 * Epauli) * (↑(Nat.factorial 28) * ((car SX).B u) u)
  simp only [show ∀ p q, S.ga u p q = g (h.pn p) (h.pn q) from fun _ _ => rfl, show S.B = (car SX).B from rfl] at s0 s1
  --> s0 : ∑ x, ∑ x_1, FF ↑x ↑x_1 * g ⋯ ⋯ - Esos * ((car SX).B u) u ≤ Baz (S.D u) / 2
  --> s1 : ∑ n ∈ range nf, g ⋯ ⋯ ≤ 2 * Epauli * ((car SX).B u) u
  norm_num [Nat.factorial] at s2 s3 ⊢
  --> s2 : 0 ≤ … + (10888869450418352160768000000 * ∑ p, ∑ q, FF ↑p ↑q * g ⋯ ⋯ + 10888869450418352160768000000 * ∑ i ∈ range nf, g ⋯ ⋯)
  --> s3 : 403291461126605635584000000 * Baz (S.D u) ≤ ∫ (x : Fin 28 → SX), lift (fun s => dW 0 1 (F s)) x
  --> ⊢ 0 ≤ … + (Esos + 2 * Epauli) * (304888344611713860501504000000 * ((car SX).B u) u)
  linarith only [s0, s1, s2, s3]
lemma dT_nn {f} (sm : Sm f) (pa : Pauli 14 f) : 0 ≤ ∫ x, dT f x := by
  obtain ⟨c, P, c1, eq⟩ := spinor pa
  --> c : (Fin 28 → Bool) → ℝ;  P : (Fin 28 → Bool) → Equiv.Perm (Fin 28);  c1 : c up ^ 2 = 1
  --> eq : ∀ (q : Equiv.Perm (Fin 28)) (s : Fin 28 → Bool) (x : Cfg), c (s ∘ ⇑q) * f ((x ∘ ⇑q) ∘ ⇑(P (s ∘ ⇑q))) = sgn q * (c s * f (x ∘ ⇑(P s)))
  obtain ⟨F, hF⟩ : ∃ F : (Fin 28 → Bool) → Cfg → ℝ, ∀ s, F s = fun x => c s*f (x ∘ P s) := ⟨_, fun _ => rfl⟩
  have S s : Sm (F s) := hF s ▸ sm.perm _ _
  have E (q : Equiv.Perm (Fin 28)) s x : F (s ∘ q) (x ∘ q) = sgn q*F s x := by simp only [hF]; /-> ⊢ c (s ∘ ⇑q) * f ((x ∘ ⇑q) ∘ ⇑(P (s ∘ ⇑q))) = sgn q * (c s * f (x ∘ ⇑(P s))) -/ exact eq q s x
  have E2 (q : Equiv.Perm (Fin 28)) s x : F (s ∘ q) (x ∘ q)^2 = F s x^2 := by rw [E, mul_pow, sgn_sq, one_mul]
  have K := h.core S (anti_of _ _ fun i j e z => (E (.swap i j) (Prod.snd ∘ z) (Prod.fst ∘ z)).trans (by rw [sgn_swap e, neg_one_mul, lift]))
  --> K : 0 ≤ ((28 * ∫ (z : Fin 28 → SX), lift (fun s => d1 0 (F s)) z) + 378 * ∫ (z : Fin 28 → SX), lift (fun s => dW 0 1 (F s)) z) + (Esos + 2 * Epauli) * ∫ (z : Fin 28 → SX), lift F z * lift F z
  have a i : HI (lift fun s => d1 i (F s)) (∫ z, lift (fun s => d1 0 (F s)) z) := by
    obtain ⟨q, rfl⟩ : ∃ q : Equiv.Perm (Fin 28), q 0 = i := ⟨.swap 0 i, by simp⟩
    --> ⊢ HI (lift fun s => d1 (q 0) (F s)) (∫ (z : Fin 28 → SX), lift (fun s => d1 0 (F s)) z)
    refine ⟨(lift_ni fun s => h.d1_ni (S s) _).1.2, Eq.trans (integral_congr_ae (ae_of_all _ fun z => ?_)) (int_perm _ q)⟩
    --> z : Fin 28 → SX  ⊢ lift (fun s => d1 (q 0) (F s)) z = lift (fun s => d1 0 (F s)) (z ∘ ⇑q)
    simp only [lift, ← Function.comp_assoc]; generalize Prod.snd ∘ z = s; generalize Prod.fst ∘ z = x
    --> s : Fin 28 → Bool;  x : Fin 28 → Space  ⊢ d1 (q 0) (F s) x = d1 0 (F (s ∘ ⇑q)) (x ∘ ⇑q)
    have := (S (s ∘ q)).kd_perm (sgn q) q 0 x
    --> this : kd (q 0) (fun x => sgn q * F (s ∘ ⇑q) (x ∘ ⇑q)) x = sgn q ^ 2 * kd 0 (F (s ∘ ⇑q)) (x ∘ ⇑q)
    simp only [E, ← mul_assoc, ← pow_two, sgn_sq, one_mul] at this
    --> this : kd (q 0) (fun x => F s x) x = kd 0 (F (s ∘ ⇑q)) (x ∘ ⇑q)
    rw [d1, d1, E2, ← this]; /-> ⊢ tau * kd (q 0) (F s) x + (Uf (x (q 0)) + kappa) * F s x ^ 2 = tau * kd (q 0) (fun x => F s x) x + (Uf ((x ∘ ⇑q) 0) + kappa) * F s x ^ 2 -/ rfl
  have b i j (e : i ≠ j) : HI (lift fun s => dW i j (F s)) (∫ z, lift (fun s => dW 0 1 (F s)) z) := by
    obtain ⟨q, rfl, rfl⟩ := two_perm e
    --> q : Equiv.Perm (Fin 28);  e : q 0 ≠ q 1
    --> ⊢ HI (lift fun s => dW (q 0) (q 1) (F s)) (∫ (z : Fin 28 → SX), lift (fun s => dW 0 1 (F s)) z)
    refine ⟨(lift_ni fun s => h.dW_ni (S s) _ _).1.2, Eq.trans (integral_congr_ae (ae_of_all _ fun z => ?_)) (int_perm _ q)⟩
    --> z : Fin 28 → SX  ⊢ lift (fun s => dW (q 0) (q 1) (F s)) z = lift (fun s => dW 0 1 (F s)) (z ∘ ⇑q)
    simp only [lift, ← Function.comp_assoc, dW, E2]; /-> ⊢ 1 / mK 0 (r2 ((Prod.fst ∘ z) (q 0)) ((Prod.fst ∘ z) (q 1))) * F (Prod.snd ∘ z) (Prod.fst ∘ z) ^ 2 = 1 / mK 0 (r2 (((Prod.fst ∘ z) ∘ ⇑q) 0) (((Prod.fst ∘ z) ∘ ⇑q) 1)) * F (Prod.snd ∘ z) (Prod.fst ∘ z) ^ 2 -/ rfl
  have N := (lift_ni fun s => Ni.cc (S s).cd.continuous (S s).cs).1
  --> N : Ni (lift F)
  have T := ((((HI.sum univ fun i _ => a i).add (HI.sum univ fun i _ => HI.sum (Iio i) fun j hj => b j i (mem_Iio.1 hj).ne)).add ((N.mul N).hi.cmul (Esos+2*Epauli))).cg (g := lift fun s => dT (F s)) (fun z => by simp only [lift, dT, prs, pow_two]) rfl).2
  --> T : ∫ (x : Fin 28 → SX), lift (fun s => dT (F s)) x = ((∑ i, ∫ (z : Fin 28 → SX), lift (fun s => d1 0 (F s)) z) + ∑ i, ∑ i < i, ∫ (z : Fin 28 → SX), lift (fun s => dW 0 1 (F s)) z) + (Esos + 2 * Epauli) * ∫ (x : Fin 28 → SX), lift F x * lift F x
  have pc := prs_const; simp only [prs] at pc
  --> pc : ∀ (c : ℝ), ∑ x, ∑ x < x, c = 378 * c
  rw [pc, sum_const, card_univ, Fintype.card_fin, nsmul_eq_mul, Nat.cast_ofNat] at T
  --> T : … = ((28 * …) + 378 * …) + …
  have e s x : dT (F s) x = c s^2*dT f (x ∘ P s) := by
    have k1 : ∑ i, d1 i (F s) x = c s^2*∑ i, d1 i f (x ∘ P s) := by
      rw [← Equiv.sum_comp (P s), mul_sum]; sc1; simp only [d1, hF, sm.kd_perm, Function.comp_apply]; /-> x✝¹ : Fin 28;  x✝ : x✝¹ ∈ univ  ⊢ tau * (c s ^ 2 * kd x✝¹ f (x ∘ ⇑(P s))) + (Uf (x ((P s) x✝¹)) + kappa) * (c s * f (x ∘ ⇑(P s))) ^ 2 = c s ^ 2 * (tau * kd x✝¹ f (x ∘ ⇑(P s)) + (Uf (x ((P s) x✝¹)) + kappa) * f (x ∘ ⇑(P s)) ^ 2) -/ ring
    have k2 : prs (fun i j => 1/mK 0 (r2 (x (P s j)) (x (P s i)))) = prs fun i j => 1/mK 0 (r2 (x j) (x i)) := by
      apply mul_left_cancel₀ two_ne_zero
      --> ⊢ (2 * prs fun i j => 1 / mK 0 (r2 (x ((P s) j)) (x ((P s) i)))) = 2 * prs fun i j => 1 / mK 0 (r2 (x j) (x i))
      rw [prs_two _ fun _ _ => by rw [r2_comm], prs_two _ fun _ _ => by rw [r2_comm]]; term1
      --> ⊢ ∑ i, ∑ j, 1 / mK 0 (r2 (x ((P s) j)) (x ((P s) i))) = ∑ i, ∑ j, 1 / mK 0 (r2 (x j) (x i))
      · exact Fintype.sum_equiv (P s) _ _ fun _ => Fintype.sum_equiv (P s) _ _ fun _ => rfl
      --> ⊢ ∑ i, 1 / mK 0 (r2 (x ((P s) i)) (x ((P s) i))) = ∑ i, 1 / mK 0 (r2 (x i) (x i))
      · exact Fintype.sum_equiv (P s) _ _ fun _ => rfl
    rw [dT, k1]; simp only [prs] at k2; simp only [dT, dW, prs, ← sum_mul, Function.comp_apply, k2, hF]; ring
  rw [← T, (lift_ni fun s => h.dT_ni (S s)).2] at K
  --> K : 0 ≤ ∫ (s : Fin 28 → Bool) (x : Cfg), dT (F s) x
  simp only [e, integral_const_mul, int_perm (dT f), integral_mul_const] at K
  --> K : 0 ≤ (∫ (a : Fin 28 → Bool), c a ^ 2) * ∫ (z : Fin 28 → Space), dT f z
  refine nonneg_of_mul_nonneg_right K ((integral_pos_iff_support_of_nonneg (fun _ => sq_nonneg _) .of_finite).2 (lt_of_lt_of_le ?_ (measure_mono (Set.singleton_subset_iff.2 (show c up^2 ≠ 0 by simp [c1])))))
  --> ⊢ 0 < volume {up}
  rw [volume_pi, Measure.pi_singleton]; /-> ⊢ 0 < ∏ i, volume {up i} -/ simp [show (volume : Measure Bool) = Measure.count from rfl]
lemma lower {f} (st : (molecule 28 14 nuclei).IsState f) : min 0 (Enn+378*wconst-Eons+28*mu-Esos-2*Epauli) ≤ (molecule 28 14 nuclei).energy f := by
  have sm : Sm f := ⟨st.1, st.2.1⟩
  rw [energy_eq]
  --> ⊢ … ≤ ∫ (x : Cfg), 1 / 2 * ∑ i, kd i f x + Vc x * f x ^ 2
  by_cases I : Integrable fun x => 1/2*∑ i, kd i f x+Vc x*f x^2
  swap; rw [integral_undef I]; /-> I : ¬Integrable (fun x => 1 / 2 * ∑ i, kd i f x + Vc x * f x ^ 2) volume  ⊢ min 0 (Enn + 378 * wconst - Eons + 28 * mu - Esos - 2 * Epauli) ≤ 0 -/ exact min_le_left _ _
  --> I : Integrable (fun x => 1 / 2 * ∑ i, kd i f x + Vc x * f x ^ 2) volume
  choose v v1 v2 using sm.hardy
  --> v : Fin 28 → ℕ → ℝ;  v1 : ∀ (i : Fin 28) (A : ℕ), v i A ≤ 4 * ∫ (x : Cfg), kd i f x
  --> v2 : ∀ (i : Fin 28) (A : ℕ), HI (fun x => (dA A (x i))⁻¹ * f x ^ 2) (v i A)
  have n : HI (fun x => f x^2) 1 := ⟨(Ni.cc sm.cd.continuous sm.cs).sq.2, st.2.2.2⟩
  have T := ((h.dT_ni sm).hi.add (HI.sum univ fun i _ => HI.sum (range 7) fun A _ => (((sm.kd_ni i).hi.cmul 4).sub (v2 i A)).cmul (theta A/8))).add (n.cmul (Enn+378*wconst-Eons+28*mu-Esos-2*Epauli))
  --> T : HI (fun x => dT f x + ∑ i, ∑ i_1 ∈ range 7, theta i_1 / 8 * (4 * kd i f x - (dA i_1 (x i))⁻¹ * f x ^ 2) + (Enn + 378 * wconst - Eons + 28 * mu - Esos - 2 * Epauli) * f x ^ 2) ((∫ (x : Cfg), dT f x) + ∑ i, ∑ i_1 ∈ range 7, theta i_1 / 8 * ((4 * ∫ (x : Cfg), kd i f x) - v i i_1) + (Enn + 378 * wconst - Eons + 28 * mu - Esos - 2 * Epauli) * 1)
  refine (min_le_right _ _).trans (le_trans ?_ (integral_mono_ae T.1 I (ae_good.mono fun x hx => ?_)))
  --> ⊢ … - 2 * Epauli ≤ ∫ (x : Cfg), dT f x + ∑ i, ∑ i_1 ∈ range 7, theta i_1 / 8 * (4 * kd i f x - (dA i_1 (x i))⁻¹ * f x ^ 2) + (Enn + 378 * wconst - Eons + 28 * mu - Esos - 2 * Epauli) * f x ^ 2
  · rw [T.2, mul_one]; /-> ⊢ … ≤ (∫ (x : Cfg), dT f x) + ∑ i, ∑ i_1 ∈ range 7, theta i_1 / 8 * ((4 * ∫ (x : Cfg), kd i f x) - v i i_1) + … -/ exact le_add_of_nonneg_left (add_nonneg (h.dT_nn sm st.2.2.1) (sum_nonneg fun i _ => sum_nonneg fun A hA => mul_nonneg (by linarith [h.f6.2.2.1 A (mr hA)]) (sub_nonneg.2 (v1 i A))))
  --> x : Cfg;  hx : (∀ (i j : Fin 28), j < i → x i ≠ x j) ∧ ∀ (i : Fin 28) (A : ℕ), x i ≠ RA A
  --> ⊢ (fun x => dT f x + ∑ i, ∑ i_1 ∈ range 7, theta i_1 / 8 * (4 * kd i f x - (dA i_1 (x i))⁻¹ * f x ^ 2) + … * f x ^ 2) x ≤ (fun x => …) x
  have p := mul_le_mul_of_nonneg_right (h.pot x hx.1 hx.2) (sq_nonneg (f x))
  --> p : ((378 * wconst - Eons + 28 * mu + ∑ i, (Uf (x i) + kappa) + prs fun i j => 1 / mK 0 (r2 (x j) (x i))) - ∑ i, ∑ A ∈ range 7, theta A / 8 * (dA A (x i))⁻¹) * f x ^ 2 ≤ ((prs fun i j => 1 / ‖x i - x j‖) - ∑ i, ∑ A ∈ range 7, Zc A / ‖x i - RA A‖) * f x ^ 2
  have e i A : theta A/8*(4*kd i f x-(dA A (x i))⁻¹*f x^2) = theta A*(1/2*kd i f x)-theta A/8*(dA A (x i))⁻¹*f x^2 := by ring
  simp only [e, dT, d1, dW, Vc, prs, sum_add_distrib, sum_sub_distrib, ← sum_mul, ← mul_sum, tau] at p ⊢
  --> p : (378 * wconst - Eons + 28 * mu + (∑ x_1, Uf (x x_1) + ∑ x, kappa) + ∑ x_1, ∑ x_2 < x_1, 1 / mK 0 (r2 (x x_2) (x x_1)) - …) * f x ^ 2 ≤ (∑ x_1, ∑ x_2 < x_1, 1 / ‖x x_1 - x x_2‖ - …) * f x ^ 2
  --> ⊢ (long)
  linarith only [p]
end Facts
def d2w (W : Space → Space → ℝ) (f g : Space → ℝ) (z : Space × Space) : ℝ := f z.1*g z.2*W z.1 z.2
lemma hi_prod {n} {f : Fin n → Space → ℝ} {v : Fin n → ℝ} (h : ∀ k, HI (f k) (v k)) : HI (fun x : Fin n → Space => ∏ k, f k (x k)) (∏ k, v k) := …  -- left out, as it's much like another proof
lemma HI.mp {α β : Type} [MeasureSpace α] [MeasureSpace β] {f : β → ℝ} {v} (h : HI f v) (e : α ≃ᵐ β) (m : MeasurePreserving e) : HI (fun x => f (e x)) v :=
  ⟨m.integrable_comp_of_integrable h.1, (m.integral_comp' f).trans h.2⟩
lemma hi_pair {f : Fin 28 → Space → ℝ} {v : Fin 28 → ℝ} (h : ∀ k, HI (f k) (v k)) {i j} (e : i ≠ j) {W w} (k : HI (d2w W (f i) (f j)) w) :
    HI (fun x : Cfg => W (x i) (x j)*∏ k, f k (x k)) (w*∏ k, if k = i ∨ k = j then 1 else v k) := by
  obtain ⟨p, rfl, rfl⟩ := two_perm e
  --> p : Equiv.Perm (Fin 28);  e : p 0 ≠ p 1;  k : HI (d2w W (f (p 0)) (f (p 1))) w
  --> ⊢ HI (fun x => W (x (p 0)) (x (p 1)) * ∏ k, f k (x k)) (w * ∏ k, if k = p 0 ∨ k = p 1 then 1 else v k)
  have a := (((k.tens (hi_prod fun k : Fin 26 => h (p k.succ.succ))).mp _ volume_preserving_prodAssoc.symm).mp ((MeasurableEquiv.refl _).prodCongr (MeasurableEquiv.piFinSuccAbove (fun _ : Fin 27 => Space) 0))
    ((MeasurePreserving.id volume).prod (volume_preserving_piFinSuccAbove _ 0))).mp _ (volume_preserving_piFinSuccAbove (fun _ : Fin 28 => Space) 0)
  refine (a.mp _ (volume_measurePreserving_piCongrLeft (fun _ => Space) p).symm).cg (fun x => ?_) ?_
  --> x : Fin 28 → Space  ⊢ (long)
  · show _ = f (p 0) (x (p 0))*f (p 1) (x (p 1))*W (x (p 0)) (x (p 1))*∏ k : Fin 26, f (p k.succ.succ) (x (p k.succ.succ))
    --> ⊢ … = f (p 0) (x (p 0)) * f (p 1) (x (p 1)) * W (x (p 0)) (x (p 1)) * ∏ k, f (p k.succ.succ) (x (p k.succ.succ))
    rw [← Equiv.prod_comp p, Fin.prod_univ_succ, Fin.prod_univ_succ, Fin.succ_zero_eq_one]; /-> ⊢ W (x (p 0)) (x (p 1)) * (f (p 0) (x (p 0)) * (f (p 1) (x (p 1)) * ∏ i, f (p i.succ.succ) (x (p i.succ.succ)))) = … -/ ring
  --> ⊢ (w * ∏ k, if k = p 0 ∨ k = p 1 then 1 else v k) = w * ∏ k, v (p k.succ.succ)
  · rw [← Equiv.prod_comp p, Fin.prod_univ_succ, Fin.prod_univ_succ]; /-> ⊢ w * ((if p 0 = p 0 ∨ p 0 = p 1 then 1 else v (p 0)) * ((if p (Fin.succ 0) = p 0 ∨ p (Fin.succ 0) = p 1 then 1 else v (p (Fin.succ 0))) * ∏ i, if p i.succ.succ = p 0 ∨ p i.succ.succ = p 1 then 1 else v (p i.succ.succ))) = w * ∏ k, v (p k.succ.succ) -/ simp [Fin.succ_succ_ne_one]
section Slater
variable {n : ℕ} (G : Finset (Equiv.Perm (Fin n)))
lemma perm_two {p q : Equiv.Perm (Fin n)} {i j} (h : ∀ k, ¬(k = i ∨ k = j) → p k = q k) : q = p ∨ q = p*.swap i j := …  -- left out, as it's proved elsewhere
lemma perm_one {p q : Equiv.Perm (Fin n)} {i} (h : ∀ k, k ≠ i → p k = q k) : q = p := by
  simpa [← Equiv.Perm.one_def] using perm_two (i := i) (j := i) (by simpa using h)
def slater (f : Fin n → Fin n → Space → ℝ) (x : Fin n → Space) : ℝ := ∑ p ∈ G, sgn p*∏ k, f k (p k) (x k)
lemma slater_one (φ a b : Fin n → Space → ℝ) (o : ∀ p ∈ G, ∀ q ∈ G, ∀ k, HI (fun x => φ (p k) x*φ (q k) x) (dl (p k) (q k))) (I : ∀ p q, Integrable fun x => a p x*b q x) (i) :
    HI (fun x => slater G (fun k => if k = i then a else φ) x*slater G (fun k => if k = i then b else φ) x) (∑ p ∈ G, ip (a (p i)) (b (p i))) := by
  simp only [slater, sum_mul_sum]; refine .sum _ fun p hp => ?_
  --> p : Equiv.Perm (Fin n);  hp : p ∈ G
  --> ⊢ HI (fun x => ∑ j ∈ G, (sgn p * ∏ x_1, (if x_1 = i then a else φ) (p x_1) (x x_1)) * (sgn j * ∏ x_1, (if x_1 = i then b else φ) (j x_1) (x x_1))) (ip (a (p i)) (b (p i)))
  refine (HI.sum G fun q hq => (hi_prod (f := fun k x => (if k = i then a else φ) (p k) x*(if k = i then b else φ) (q k) x) (v := fun k => if k = i then ip (a (p k)) (b (q k)) else dl (p k) (q k)) fun k => ?_).cmul (sgn p*sgn q)).cg (fun x => ?_) ?_
  --> q : Equiv.Perm (Fin n);  hq : q ∈ G;  k : Fin n
  --> ⊢ HI (fun x => (if k = i then a else φ) (p k) x * (if k = i then b else φ) (q k) x) (if k = i then ip (a (p k)) (b (q k)) else dl (p k) (q k))
  · split_ifs; /-> h✝ : k = i  ⊢ HI (fun x => a (p k) x * b (q k) x) (ip (a (p k)) (b (q k))) -/ exacts [⟨I _ _, rfl⟩, o p hp q hq k]
  --> x : Fin n → Space
  --> ⊢ … = ∑ i_1 ∈ G, sgn p * sgn i_1 * ∏ k, (if k = i then a else φ) (p k) (x k) * (if k = i then b else φ) (i_1 k) (x k)
  · simp only [prod_mul_distrib]; /-> ⊢ … = ∑ x_1 ∈ G, sgn p * sgn x_1 * ((∏ x_2, (if x_2 = i then a else φ) (p x_2) (x x_2)) * ∏ x_2, (if x_2 = i then b else φ) (x_1 x_2) (x x_2)) -/ scr
  --> ⊢ ip (a (p i)) (b (p i)) = ∑ i_1 ∈ G, sgn p * sgn i_1 * ∏ k, if k = i then ip (a (p k)) (b (i_1 k)) else dl (p k) (i_1 k)
  · rw [sum_eq_single_of_mem p hp]; /-> ⊢ ip (a (p i)) (b (p i)) = sgn p * sgn p * ∏ k, if k = i then ip (a (p k)) (b (p k)) else dl (p k) (p k) -/ simp [← pow_two, sgn_sq]
    --> ⊢ ∀ b_1 ∈ G, b_1 ≠ p → (sgn p * sgn b_1 * ∏ k, if k = i then ip (a (p k)) (b (b_1 k)) else dl (p k) (b_1 k)) = 0
    intro q _ e; obtain ⟨k, c, d⟩ : ∃ k, k ≠ i ∧ p k ≠ q k := by by_contra! k; /-> q : Equiv.Perm (Fin n);  a✝ : q ∈ G;  e : q ≠ p;  k : ∀ (k : Fin n), k ≠ i → p k = q k  ⊢ False -/ exact e (perm_one k)
    --> q : Equiv.Perm (Fin n);  a✝ : q ∈ G;  e : q ≠ p
    --> ⊢ (sgn p * sgn q * ∏ k, if k = i then ip (a (p k)) (b (q k)) else dl (p k) (q k)) = 0
    rw [prod_eq_zero (mem_univ k) (by simp [c, d, dl]), mul_zero]
lemma slater_mul (φ : Fin n → Space → ℝ) (V : Space → ℝ) (i x) : slater G (fun k => if k = i then fun p y => φ p y*V y else φ) x = V (x i)*slater G (fun _ => φ) x := by
  have e k p : (if k = i then fun p y => φ p y*V y else φ) p (x k) = (if k = i then V (x k) else 1)*φ p (x k) := by split_ifs <;> ring
  simp only [slater, e, prod_mul_distrib, prod_ite_eq', mem_univ, if_true]; /-> ⊢ ∑ x_1 ∈ G, sgn x_1 * (V (x i) * ∏ x_2, φ (x_1 x_2) (x x_2)) = V (x i) * ∑ x_1 ∈ G, sgn x_1 * ∏ x_2, φ (x_1 x_2) (x x_2) -/ reord
lemma slater_der (φ : Fin n → Space → ℝ) (H : ∀ p, H1 (φ p)) (i m x) : fderiv ℝ (slater G fun _ => φ) x (Pi.single i (EuclideanSpace.single m 1)) = slater G (fun k => if k = i then fun p => Dk m (φ p) else φ) x := by
  have d p k : HasFDerivAt (fun x : Fin n → Space => φ p (x k)) _ x := (((H p).hd 0).1 (x k)).hasFDerivAt.comp x (hasFDerivAt_apply k x)
  --> d : ∀ (p k : Fin n), HasFDerivAt (fun x => φ p (x k)) (fderiv ℝ (φ p) (x k) ∘SL ContinuousLinearMap.proj k) x
  unfold slater
  --> ⊢ (fderiv ℝ (fun x => ∑ p ∈ G, sgn p * ∏ k, (fun x => φ) k (p k) (x k)) x) … = ∑ p ∈ G, sgn p * ∏ k, … k (p k) (x k)
  rw [(HasFDerivAt.fun_sum fun (p : Equiv.Perm (Fin n)) _ => (HasFDerivAt.finset_prod fun k _ => d (p k) k).const_mul (sgn p)).fderiv]
  --> ⊢ (∑ i ∈ G, sgn i • ∑ i_1, (∏ j ∈ univ.erase i_1, φ (i j) (x j)) • fderiv ℝ (φ (i i_1)) (x i_1) ∘SL ContinuousLinearMap.proj i_1) … = …
  simp only [ContinuousLinearMap.sum_apply, ContinuousLinearMap.smul_apply, smul_eq_mul]; sc1; congr 1
  --> x✝¹ : Equiv.Perm (Fin n);  x✝ : x✝¹ ∈ G
  --> ⊢ ∑ x_1, (∏ j ∈ univ.erase x_1, φ (x✝¹ j) (x j)) * (fderiv ℝ (φ (x✝¹ x_1)) (x x_1) ∘SL ContinuousLinearMap.proj x_1) … = ∏ x_1, (if x_1 = i then fun p => Dk m (φ p) else φ) (x✝¹ x_1) (x x_1)
  rw [Fintype.sum_eq_single i fun k e => by simp [e], ← prod_erase_mul _ _ (mem_univ i)]; congr 1
  --> ⊢ ∏ j ∈ univ.erase i, φ (x✝¹ j) (x j) = ∏ x_1 ∈ univ.erase i, …
  · exact prod_congr rfl fun k hk => by rw [if_neg (ne_of_mem_erase hk)]
  --> ⊢ (fderiv ℝ (φ (x✝¹ i)) (x i) ∘SL ContinuousLinearMap.proj i) … = (if i = i then fun p => Dk m (φ p) else φ) (x✝¹ i) (x i)
  · simp [Dk]
lemma sum_G (f : Fin n → ℝ) : ∑ i, ∑ p ∈ G, f (p i) = G.card*∑ i, f i := by rw [sum_comm]; /-> ⊢ ∑ y ∈ G, ∑ x, f (y x) = ↑(#G) * ∑ i, f i -/ simp [Equiv.sum_comp]
lemma exists_G (s : Fin n → Bool) : ∃ G : Finset (Equiv.Perm (Fin n)), ∀ p, p ∈ G ↔ ∀ i, s (p i) = s i := ⟨univ.filter fun p => ∀ i, s (p i) = s i, by simp⟩
end Slater
lemma cutoff {f : Cfg → ℝ} (cd : ContDiff ℝ (⊤ : ℕ∞) f) (pa : Pauli 14 f) {N T V E : ℝ} (hN : HI (fun x => f x^2) N)
    (hI : ∀ i k, Integrable fun x => fderiv ℝ f x (Pi.single i (EuclideanSpace.single k 1))^2) (hT : ∑ i, ∑ k, ∫ x, fderiv ℝ f x (Pi.single i (EuclideanSpace.single k 1))^2 = T)
    (hV : HI (fun x => Vc x*f x^2) V) (p : 0 < N) (lt : 1/2*T+V < E*N) : ∃ g, (molecule 28 14 nuclei).IsState g ∧ (molecule 28 14 nuclei).energy g < E := by
  obtain ⟨b, sm, b0, sy⟩ : ∃ b : Cfg → ℝ, Sm b ∧ b 0 = 1 ∧ ∀ (p : Equiv.Perm (Fin 28)) x, b (x ∘ p) = b x := by
    let c : ContDiffBump (0 : Space) := ⟨1, 2, one_pos, one_lt_two⟩
    refine ⟨fun x => ∏ i, c (x i), ⟨contDiff_prod fun i _ => c.contDiff.comp (contDiff_apply _ _ i), .intro (isCompact_univ_pi fun _ => c.hasCompactSupport) fun x hx => ?_⟩, prod_eq_one fun _ _ => c.one_of_mem_closedBall (by simp [c]), fun p x => Equiv.prod_comp p fun i => c (x i)⟩
    --> x : Cfg;  hx : x ∉ Set.univ.pi fun x => tsupport ↑c  ⊢ ∏ i, ↑c (x i) = 0
    obtain ⟨i, hi⟩ := not_forall.1 (Set.mem_univ_pi.not.1 hx); /-> i : Fin 28;  hi : x i ∉ tsupport ↑c -/ exact prod_eq_zero (mem_univ i) (image_eq_zero_of_notMem_tsupport hi)
  have bc := sm.cd.continuous; have bd := sm.cd.continuous_fderiv (by simp); have fc := cd.continuous; have fd := cd.continuous_fderiv (by simp)
  --> bc : Continuous b;  bd : Continuous (fderiv ℝ b);  fc : Continuous f;  fd : Continuous (fderiv ℝ f)
  obtain ⟨C, hC⟩ := (Ni.cc bc sm.cs).sq.1.2
  --> C : ℝ;  hC : ∀ (x : Cfg), |(fun x => b x ^ 2) x| ≤ C
  let g (c t : ℝ) (x : Cfg) := c*(b (t • x)*f x)
  have pc {w : Cfg → ℝ} {v} (h : HI w v) : Tendsto (fun t : ℝ => ∫ x, b (t • x)^2*w x) (𝓝 0) (𝓝 v) :=
    (continuous_of_dominated (fun t => (Continuous.aestronglyMeasurable (by fun_prop : Continuous fun x : Cfg => b (t • x)^2)).mul h.1.1) (fun t => ae_of_all _ fun x => (norm_mul _ _).trans_le (mul_le_mul_of_nonneg_right (hC _) (norm_nonneg _))) (h.1.norm.const_mul C) (ae_of_all _ fun x => by simp only [Pi.mul_apply]; fun_prop)).tendsto' _ _ (by simp [b0, h.2])
  let D (v : Cfg) (t : ℝ) x := (b (t • x)*fderiv ℝ f x v+f x*(t*fderiv ℝ b (t • x) v))^2
  have kc v (I : Integrable fun x => fderiv ℝ f x v^2) : Tendsto (fun t => ∫ x, D v t x) (𝓝 0) (𝓝 (∫ x, fderiv ℝ f x v^2)) := by
    obtain ⟨K, hK⟩ := (Ni.cc (bd.clm_apply continuous_const) (sm.cs.fderiv_apply ℝ v)).sq.1.2
    --> K : ℝ;  hK : ∀ (x : Cfg), |(fun x => (fderiv ℝ b x) v ^ 2) x| ≤ K
    refine tendsto_integral_filter_of_dominated_convergence _ (.of_forall fun t => Continuous.aestronglyMeasurable (by fun_prop)) ?_ ((I.const_mul (2*C)).add (hN.1.const_mul (2*K))) (ae_of_all _ fun x => Continuous.tendsto' (by fun_prop) _ _ (by simp [D, b0]))
    --> ⊢ ∀ᶠ (n : ℝ) in 𝓝 0, ∀ᵐ (a : Cfg), ‖D v n a‖ ≤ ((fun x => 2 * C * (fderiv ℝ f x) v ^ 2) + fun x => 2 * K * f x ^ 2) a
    filter_upwards [Ioo_mem_nhds neg_one_lt_zero one_pos] with t ht; refine ae_of_all _ fun x => ?_
    --> t : ℝ;  ht : t ∈ Set.Ioo (-1) 1;  x : Cfg
    --> ⊢ ‖D v t x‖ ≤ ((fun x => 2 * C * (fderiv ℝ f x) v ^ 2) + fun x => 2 * K * f x ^ 2) x
    have : t^2 ≤ 1 := by nlinarith [ht.1, ht.2]
    simp only [D, norm_eq_abs, abs_sq, Pi.add_apply]
    --> ⊢ (b (t • x) * (fderiv ℝ f x) v + f x * (t * (fderiv ℝ b (t • x)) v)) ^ 2 ≤ 2 * C * (fderiv ℝ f x) v ^ 2 + 2 * K * f x ^ 2
    linarith [sq_nonneg (b (t • x)*fderiv ℝ f x v-f x*(t*fderiv ℝ b (t • x) v)), mul_le_mul_of_nonneg_right (le_of_abs_le (hC (t • x))) (sq_nonneg (fderiv ℝ f x v)), mul_le_mul_of_nonneg_right (le_of_abs_le (hK (t • x))) (sq_nonneg (f x)), mul_le_mul_of_nonneg_right this (sq_nonneg (f x*fderiv ℝ b (t • x) v))]
  have l1 := tendsto_finset_sum univ fun i _ => tendsto_finset_sum univ fun k _ => kc _ (hI i k)
  --> l1 : Tendsto (fun b => ∑ c, ∑ c_1, ∫ (x : Cfg), D (Pi.single c (EuclideanSpace.single c_1 1)) b x) (𝓝 0) (𝓝 (∑ c, ∑ c_1, ∫ (x : Cfg), (fderiv ℝ f x) (Pi.single c (EuclideanSpace.single c_1 1)) ^ 2))
  rw [hT] at l1
  --> l1 : Tendsto (fun b => ∑ c, ∑ c_1, ∫ (x : Cfg), D (Pi.single c (EuclideanSpace.single c_1 1)) b x) (𝓝 0) (𝓝 T)
  obtain ⟨t, ⟨e1, e2⟩, t0⟩ := ((((((l1.const_mul (1/2)).add (pc hV)).eventually_lt ((pc hN).const_mul E) lt).and ((pc hN).eventually (lt_mem_nhds p))).filter_mono (nhdsWithin_le_nhds (s := {0}ᶜ))).and self_mem_nhdsWithin).exists
  --> t : ℝ;  t0 : t ∉ {0}
  --> e1 : (1 / 2 * ∑ c, ∑ c_1, ∫ (x : Cfg), D (Pi.single c (EuclideanSpace.single c_1 1)) t x) + ∫ (x : Cfg), b (t • x) ^ 2 * (Vc x * f x ^ 2) < E * ∫ (x : Cfg), b (t • x) ^ 2 * f x ^ 2
  --> e2 : 0 < ∫ (x : Cfg), b (t • x) ^ 2 * f x ^ 2
  have S c : Sm (g c t) := ⟨contDiff_const.mul ((sm.cd.comp (contDiff_const_smul t)).mul cd), (sm.cs.comp_smul t0).mul_right.mul_left⟩
  have de c x v : fderiv ℝ (g c t) x v^2 = c^2*D v t x := by
    have : HasFDerivAt (g c t) _ x := (((sm.cd.differentiable (by simp) (t • x)).hasFDerivAt.comp x ((hasFDerivAt_id x).const_smul t)).mul (cd.differentiable (by simp) x).hasFDerivAt).const_mul c
    --> this : HasFDerivAt (g c t) (c • ((b ∘ HSMul.hSMul t) x • fderiv ℝ f x + f x • fderiv ℝ b (t • x) ∘SL (t • ContinuousLinearMap.id ℝ Cfg))) x
    rw [this.fderiv]; simp [D]; /-> ⊢ (c * (b (t • x) * (fderiv ℝ f x) v) + c * (f x * (t * (fderiv ℝ b (t • x)) v))) ^ 2 = c ^ 2 * (b (t • x) * (fderiv ℝ f x) v + f x * (t * (fderiv ℝ b (t • x)) v)) ^ 2 -/ ring
  have DI v : Integrable (D v t) := by simpa only [de, one_pow, one_mul] using (Ni.cc (((S 1).cd.continuous_fderiv (by simp)).clm_apply continuous_const) ((S 1).cs.fderiv_apply ℝ v)).sq.2
  obtain ⟨c, hc⟩ : ∃ c : ℝ, c^2 = (∫ x, b (t • x)^2*f x^2)⁻¹ := ⟨_, sq_sqrt (inv_pos.2 e2).le⟩
  refine ⟨g c t, ⟨(S c).cd, (S c).cs, fun i j e k x => ?_, ?_⟩, ?_⟩
  --> i j : Fin 28;  e : i ≠ j;  k : ↑i < 14 ↔ ↑j < 14;  x : Fin 28 → Space
  --> ⊢ g c t (x ∘ ⇑(Equiv.swap i j)) = -g c t x
  · simp only [g]; rw [pa i j e k, show b (t • x ∘ Equiv.swap i j) = _ from sy (.swap i j) (t • x)]; /-> ⊢ c * (b (t • x) * -f x) = -(c * (b (t • x) * f x)) -/ ring
  --> ⊢ ∫ (x : Fin 28 → Space), g c t x ^ 2 = 1
  · simp only [g, mul_pow, integral_const_mul, hc]; /-> ⊢ (∫ (x : Cfg), b (t • x) ^ 2 * f x ^ 2)⁻¹ * ∫ (a : Fin 28 → Space), b (t • a) ^ 2 * f a ^ 2 = 1 -/ exact inv_mul_cancel₀ e2.ne'
  --> ⊢ (molecule 28 14 nuclei).energy (g c t) < E
  have VI : Integrable fun x => b (t • x)^2*(Vc x*f x^2) := hV.1.bdd_mul (Continuous.aestronglyMeasurable (by fun_prop)) (ae_of_all _ fun x => hC _)
  rw [energy_eq]
  --> ⊢ ∫ (x : Cfg), 1 / 2 * ∑ i, kd i (g c t) x + Vc x * g c t x ^ 2 < E
  refine lt_of_eq_of_lt (((((HI.sum univ fun i _ => HI.sum univ fun k _ => ⟨DI (Pi.single i (EuclideanSpace.single k 1)), rfl⟩).cmul (1/2)).add ⟨VI, rfl⟩).cmul (c^2)).cg (fun x => ?_) rfl).2 ?_
  --> x : Cfg
  --> ⊢ … = c ^ 2 * (1 / 2 * ∑ i, ∑ i_1, D (Pi.single i (EuclideanSpace.single i_1 1)) t x + b (t • x) ^ 2 * (Vc x * f x ^ 2))
  · simp only [kd, de, ← mul_sum]; simp only [g]; /-> ⊢ 1 / 2 * (c ^ 2 * …) + Vc x * (c * (b (t • x) * f x)) ^ 2 = c ^ 2 * (1 / 2 * ∑ i, ∑ i_1, D (Pi.single i (EuclideanSpace.single i_1 1)) t x + b (t • x) ^ 2 * (Vc x * f x ^ 2)) -/ ring
  --> ⊢ c ^ 2 * ((1 / 2 * ∑ i, ∑ i_1, ∫ (x : Cfg), D (Pi.single i (EuclideanSpace.single i_1 1)) t x) + ∫ (x : Cfg), b (t • x) ^ 2 * (Vc x * f x ^ 2)) < E
  · rwa [hc, inv_mul_lt_iff₀' e2]
def orb (i : Fin 28) : ℕ := i.val%14
lemma sum_orb (f : Bool → ℕ → ℝ) : ∑ i, f (up i) (orb i) = ∑ s, ∑ p ∈ range 14, f s p := by
  rw [Fin.sum_univ_add (a := 14) (b := 14), Fintype.sum_bool, sum_range, sum_range]; /-> ⊢ ∑ i, f (up (Fin.castAdd 14 i)) (orb (Fin.castAdd 14 i)) + ∑ i, f (up (Fin.natAdd 14 i)) (orb (Fin.natAdd 14 i)) = ∑ i, f true ↑i + ∑ i, f false ↑i -/ term1 <;> refine sum_congr rfl fun i _ => ?_ <;> simp [up, orb, Nat.mod_eq_of_lt i.2]
lemma sum_orb1 (f : ℕ → ℝ) : ∑ i, f (orb i) = 2*∑ p ∈ range 14, f p := (sum_orb fun _ => f).trans (by simp)
lemma hartree (φ : ℕ → Space → ℝ) (H : ∀ p, H1 (φ p)) (o : ∀ p < 14, ∀ q < 14, ip (φ p) (φ q) = dl p q) (v : ℕ → ℕ → ℕ → ℝ) (g : ℕ → ℕ → ℕ → ℕ → ℝ)
    (hv : ∀ A p q, HI (fun x => φ p x*(φ q x*(1/‖x-RA A‖))) (v A p q)) (hg : ∀ p q r s, HI (d2w (fun x y => 1/‖x-y‖) (fun x => φ p x*φ q x) fun x => φ r x*φ s x) (g p q r s)) {E}
    (lt : ∑ p ∈ range 14, Kn (φ p) (φ p)-2*∑ A ∈ range 7, Zc A*∑ p ∈ range 14, v A p p+∑ p ∈ range 14, ∑ q ∈ range 14, (2*g p p q q-g p q q p)+Enn < E) :
    ∃ g, (molecule 28 14 nuclei).IsState g ∧ (molecule 28 14 nuclei).energy g < E := by
  obtain ⟨G, hG⟩ := exists_G up
  --> G : Finset (Equiv.Perm (Fin 28))
  --> hG : ∀ (p : Equiv.Perm (Fin 28)), p ∈ G ↔ ∀ (i : Fin 28), up (p i) = up i
  let ψ i := φ (orb i)
  have O : ∀ p ∈ G, ∀ q ∈ G, ∀ k, HI (fun x => ψ (p k) x*ψ (q k) x) (dl (p k) (q k)) := fun p hp q hq k => by
    --> p : Equiv.Perm (Fin 28);  hp : p ∈ G;  q : Equiv.Perm (Fin 28);  hq : q ∈ G;  k : Fin 28
    --> ⊢ HI (fun x => ψ (p k) x * ψ (q k) x) (dl (p k) (q k))
    refine ((H _).ni.ip (H _).ni).cg (fun _ => rfl) ?_
    --> ⊢ dl (p k) (q k) = ip (φ (orb (p k))) (φ (orb (q k)))
    have := decide_eq_decide.1 (((hG p).1 hp k).trans ((hG q).1 hq k).symm)
    --> this : ↑(p k) < 14 ↔ ↑(q k) < 14
    rw [orb, orb, o _ (Nat.mod_lt _ (by omega)) _ (Nat.mod_lt _ (by omega))]; /-> ⊢ dl (p k) (q k) = dl (↑(p k) % 14) (↑(q k) % 14) -/ exact if_congr (by omega) rfl rfl
  have sw {p i j} (hp : p ∈ G) : p*.swap i j ∈ G ↔ up i = up j := by
    simp only [hG, Equiv.Perm.mul_apply, (hG p).1 hp]; /-> ⊢ (∀ (i_1 : Fin 28), up ((Equiv.swap i j) i_1) = up i_1) ↔ up i = up j -/ exact ⟨fun k => by simpa using k j, fun k => Equiv.apply_swap_eq_self k⟩
  have cp : (0:ℝ) < G.card := Nat.cast_pos.2 (card_pos.2 ⟨1, (hG 1).2 fun _ => rfl⟩)
  let f := slater G fun _ => ψ
  have N : HI (fun x => f x^2) G.card := (slater_one G ψ ψ ψ O (fun _ _ => ((H _).ni.mul (H _).ni).2) 0).cg (fun x => by simp only [ite_self, f, pow_two])
    (by rw [sum_congr rfl fun p hp => show ip _ _ = _ from (O p hp p hp 0).2]; /-> ⊢ ↑(#G) = ∑ p ∈ G, dl (p 0) (p 0) -/ simp)
  have K i k : HI (fun x => fderiv ℝ f x (Pi.single i (EuclideanSpace.single k 1))^2) _ :=
    (slater_one G ψ (fun p => Dk k (ψ p)) (fun p => Dk k (ψ p)) O (fun _ _ => (((H _).d k).mul ((H _).d k)).2) i).cg (fun x => by rw [slater_der G ψ fun _ => H _, pow_two]) rfl
  --> K : ∀ (i : Fin 28) (k : Fin 3), HI (fun x => (fderiv ℝ f x) (Pi.single i (EuclideanSpace.single k 1)) ^ 2) (∑ p ∈ G, ip (Dk k (ψ (p i))) (Dk k (ψ (p i))))
  have V A : HI (fun x => ∑ i, 1/‖x i-RA A‖*f x^2) (G.card*(2*∑ p ∈ range 14, v A p p)) := by
    rw [← sum_orb1, ← sum_G]
    --> ⊢ HI (fun x => ∑ i, 1 / ‖x i - RA A‖ * f x ^ 2) (∑ i, ∑ p ∈ G, v A (orb (p i)) (orb (p i)))
    exact .sum _ fun i _ => (slater_one G ψ ψ (fun p y => ψ p y*(1/‖y-RA A‖)) O (fun _ _ => (hv A _ _).1) i).cg (fun x => by rw [slater_mul]; simp only [ite_self, f]; ring) (sum_congr rfl fun _ _ => (hv A _ _).2.symm)
  let w (a b : Fin 28) := g (orb a) (orb a) (orb b) (orb b)-dl (up a) (up b)*g (orb a) (orb b) (orb b) (orb a)
  have W i j (e : i ≠ j) : HI (fun x => 1/‖x i-x j‖*f x^2) (∑ p ∈ G, w (p i) (p j)) := by
    refine (HI.sum G fun p hp => HI.sum G fun q hq => (hi_pair (O p hp q hq) e (hg _ _ _ _)).cmul (sgn p*sgn q)).cg (fun x => ?_) (sum_congr rfl fun p hp => ?_)
    --> x : Cfg
    --> ⊢ 1 / ‖x i - x j‖ * f x ^ 2 = ∑ i_1 ∈ G, ∑ i_2 ∈ G, sgn i_1 * sgn i_2 * (1 / ‖x i - x j‖ * ∏ k, ψ (i_1 k) (x k) * ψ (i_2 k) (x k))
    · simp only [f, slater, pow_two, prod_mul_distrib]; rw [sum_mul_sum]; simp only [mul_sum]; /-> ⊢ ∑ x_1 ∈ G, ∑ i_1 ∈ G, 1 / ‖x i - x j‖ * ((sgn x_1 * ∏ k, ψ (x_1 k) (x k)) * (sgn i_1 * ∏ k, ψ (i_1 k) (x k))) = ∑ x_1 ∈ G, ∑ x_2 ∈ G, sgn x_1 * sgn x_2 * (1 / ‖x i - x j‖ * ((∏ x_3, ψ (x_1 x_3) (x x_3)) * ∏ x_3, ψ (x_2 x_3) (x x_3))) -/ scr
    --> p : Equiv.Perm (Fin 28);  hp : p ∈ G
    --> ⊢ w (p i) (p j) = ∑ i_1 ∈ G, sgn p * sgn i_1 * (g (orb (p i)) (orb (i_1 i)) (orb (p j)) (orb (i_1 j)) * ∏ k, if k = i ∨ k = j then 1 else dl (p k) (i_1 k))
    have ne : p*.swap i j ≠ p := by simpa using e
    trans ∑ q ∈ G, ((if q = p then g (orb (p i)) (orb (p i)) (orb (p j)) (orb (p j)) else 0)-if q = p*.swap i j then g (orb (p i)) (orb (p j)) (orb (p j)) (orb (p i)) else 0)
    --> ⊢ w (p i) (p j) = ∑ q ∈ G, ((if q = p then g (orb (p i)) (orb (p i)) (orb (p j)) (orb (p j)) else 0) - if q = p * Equiv.swap i j then g (orb (p i)) (orb (p j)) (orb (p j)) (orb (p i)) else 0)
    · simp [w, hp, sw hp, dl, (hG p).1 hp]
    --> ⊢ ∑ q ∈ G, ((if q = p then g (orb (p i)) (orb (p i)) (orb (p j)) (orb (p j)) else 0) - if q = p * Equiv.swap i j then g (orb (p i)) (orb (p j)) (orb (p j)) (orb (p i)) else 0) = …
    refine sum_congr rfl fun q _ => ?_
    --> q : Equiv.Perm (Fin 28);  x✝ : q ∈ G
    --> ⊢ … = sgn p * sgn q * (g (orb (p i)) (orb (q i)) (orb (p j)) (orb (q j)) * ∏ k, if k = i ∨ k = j then 1 else dl (p k) (q k))
    by_cases a : q = p
    --> a : q = p
    · rw [a, if_neg ne.symm]; /-> ⊢ (if p = p then … else 0) - 0 = sgn p * sgn p * (g (orb (p i)) (orb (p i)) (orb (p j)) (orb (p j)) * ∏ k, if k = i ∨ k = j then 1 else dl (p k) (p k)) -/ simp [← pow_two, sgn_sq]
    --> a : ¬q = p
    by_cases b : q = p*.swap i j
    --> b : q = p * Equiv.swap i j
    · rw [if_neg a, b, prod_eq_one fun k _ => by split_ifs with z; rfl; rw [not_or] at z; /-> k : Fin 28;  x✝ : k ∈ univ;  z : ¬k = i ∧ ¬k = j  ⊢ dl (p k) ((p * Equiv.swap i j) k) = 1 -/ simp [Equiv.swap_apply_of_ne_of_ne z.1 z.2]]
      --> ⊢ (0 - if p * Equiv.swap i j = p * Equiv.swap i j then … else 0) = sgn p * sgn (p * Equiv.swap i j) * (g (orb (p i)) (orb ((p * Equiv.swap i j) i)) (orb (p j)) (orb ((p * Equiv.swap i j) j)) * 1)
      simp [sgn_mul, sgn_swap e, ← pow_two, sgn_sq]
    --> b : ¬q = p * Equiv.swap i j
    obtain ⟨k, c, d⟩ := not_forall₂.1 (mt perm_two (not_or.2 ⟨a, b⟩))
    --> k : Fin 28;  c : ¬(k = i ∨ k = j);  d : ¬p k = q k
    rw [prod_eq_zero (mem_univ k) (by rw [if_neg c, dl, if_neg d])]; /-> ⊢ … = sgn p * sgn q * (… * 0) -/ simp [a, b]
  have gs p q r s : g p q r s = g r s p q := by
    rw [← (hg p q r s).2, ← (hg r s p q).2]; refine (integral_prod_swap _).symm.trans (integral_congr_ae (ae_of_all _ fun z => ?_))
    --> z : Space × Space
    --> ⊢ (fun z => d2w (fun x y => 1 / ‖x - y‖) (fun x => φ p x * φ q x) (fun x => φ r x * φ s x) z.swap) z = d2w (fun x y => 1 / ‖x - y‖) (fun x => φ r x * φ s x) (fun x => φ p x * φ q x) z
    simp only [d2w, Prod.swap, norm_sub_rev z.2]; /-> ⊢ φ p z.2 * φ q z.2 * (φ r z.1 * φ s z.1) * (1 / ‖z.1 - z.2‖) = φ r z.1 * φ s z.1 * (φ p z.2 * φ q z.2) * (1 / ‖z.1 - z.2‖) -/ ring
  have WS : HI (fun x => prs (fun i j => 1/‖x i-x j‖)*f x^2) (G.card*∑ p ∈ range 14, ∑ q ∈ range 14, (2*g p p q q-g p q q p)) := by
    refine (HI.sum univ fun i _ => HI.sum (Iio i) fun j hj => W i j (mem_Iio.1 hj).ne').cg (fun x => by simp only [prs, sum_mul]) ?_
    --> ⊢ ↑(#G) * ∑ p ∈ range 14, ∑ q ∈ range 14, (2 * g p p q q - g p q q p) = ∑ i, ∑ i_1 < i, ∑ p ∈ G, w (p i) (p i_1)
    refine Eq.trans ?_ (sum_comm.trans (sum_congr rfl fun _ _ => sum_comm)); rw [← nsmul_eq_mul, ← sum_const]; refine sum_congr rfl fun p _ => ?_
    --> p : Equiv.Perm (Fin 28);  x✝ : p ∈ G
    --> ⊢ ∑ p ∈ range 14, ∑ q ∈ range 14, (2 * g p p q q - g p q q p) = ∑ y, ∑ y_1 < y, w (p y) (p y_1)
    have a := prs_two (fun i j => w (p i) (p j)) fun i j => by simp only [w]; rw [dl_comm]; /-> i j : Fin 28  ⊢ g (orb (p i)) (orb (p i)) (orb (p j)) (orb (p j)) - dl (up (p j)) (up (p i)) * g (orb (p i)) (orb (p j)) (orb (p j)) (orb (p i)) = g (orb (p j)) (orb (p j)) (orb (p i)) (orb (p i)) - dl (up (p j)) (up (p i)) * g (orb (p j)) (orb (p i)) (orb (p i)) (orb (p j)) -/ exact congrArg₂ _ (gs ..) (congrArg _ (gs ..))
    --> a : (2 * prs fun i j => w (p i) (p j)) = ∑ i, ∑ j, w (p i) (p j) - ∑ i, w (p i) (p i)
    have b : ∑ i, ∑ j, w (p i) (p j) = ∑ s : Bool, ∑ p ∈ range 14, ∑ t : Bool, ∑ q ∈ range 14, (g p p q q-dl s t*g p q q p) := by
      simp only [← sum_orb]; /-> ⊢ ∑ i, ∑ j, w (p i) (p j) = ∑ i, ∑ i_1, (g (orb i) (orb i) (orb i_1) (orb i_1) - dl (up i) (up i_1) * g (orb i) (orb i_1) (orb i_1) (orb i)) -/ exact Fintype.sum_equiv p _ _ fun _ => Fintype.sum_equiv p _ _ fun _ => rfl
    have c i : w i i = 0 := by simp [w]
    rw [b] at a
    --> a : (2 * prs fun i j => w (p i) (p j)) = ∑ s, ∑ p ∈ range 14, ∑ t, ∑ q ∈ range 14, (g p p q q - dl s t * g p q q p) - ∑ i, w (p i) (p i)
    simp only [prs, c, sum_const_zero, Fintype.sum_bool, dl_self, dl_tf, dl_ft, sum_add_distrib, sum_sub_distrib, ← mul_sum] at a ⊢; /-> ⊢ 2 * ∑ i ∈ range 14, ∑ i_1 ∈ range 14, g i i i_1 i_1 - ∑ x ∈ range 14, ∑ x_1 ∈ range 14, g x x_1 x_1 x = ∑ y, ∑ y_1 < y, w (p y) (p y_1) -/ linarith
  refine cutoff (f := f) (ContDiff.sum fun p _ => contDiff_const.mul (contDiff_prod fun k _ => (H _).cd.comp (contDiff_apply _ _ k))) (fun i j e k x => ?_) N (fun i k => (K i k).1) (T := G.card*(2*∑ p ∈ range 14, Kn (φ p) (φ p))) ?_
    (((WS.sub (HI.sum (range 7) fun A _ => (V A).cmul (Zc A))).add (N.cmul Enn)).cg (fun x => ?_) rfl) cp ?_
  --> i j : Fin 28;  e : i ≠ j;  k : ↑i < 14 ↔ ↑j < 14;  x : Fin 28 → Space
  --> ⊢ f (x ∘ ⇑(Equiv.swap i j)) = -f x
  · simp only [f, slater, ← sum_neg_distrib]
    --> ⊢ ∑ p ∈ G, sgn p * ∏ k, ψ (p k) ((x ∘ ⇑(Equiv.swap i j)) k) = ∑ x_1 ∈ G, -(sgn x_1 * ∏ k, ψ (x_1 k) (x k))
    have m p (hp : p ∈ G) := (sw hp).2 (show up i = up j from decide_eq_decide.2 k)
    --> m : ∀ p ∈ G, p * Equiv.swap i j ∈ G
    refine sum_nbij' (·*.swap i j) (·*.swap i j) m m (by simp) (by simp) fun p _ => ?_
    --> p : Equiv.Perm (Fin 28);  x✝ : p ∈ G
    --> ⊢ … = -(sgn (p * Equiv.swap i j) * ∏ k, ψ ((p * Equiv.swap i j) k) (x k))
    rw [← Equiv.prod_comp (.swap i j)]; /-> ⊢ sgn p * ∏ i_1, ψ (p ((Equiv.swap i j) i_1)) ((x ∘ ⇑(Equiv.swap i j)) ((Equiv.swap i j) i_1)) = … -/ simp [sgn_mul, sgn_swap e]
  --> ⊢ ∑ i, ∑ k, ∫ (x : Cfg), (fderiv ℝ f x) (Pi.single i (EuclideanSpace.single k 1)) ^ 2 = ↑(#G) * (2 * ∑ p ∈ range 14, Kn (φ p) (φ p))
  · rw [← sum_orb1, ← sum_G]; sc1; simp only [fun i k => (K i k).2]; /-> x✝¹ : Fin 28;  x✝ : x✝¹ ∈ univ  ⊢ ∑ x, ∑ p ∈ G, ip (Dk x (ψ (p x✝¹))) (Dk x (ψ (p x✝¹))) = ∑ p ∈ G, Kn (φ (orb (p x✝¹))) (φ (orb (p x✝¹))) -/ exact sum_comm
  --> x : Fin 28 → Space
  --> ⊢ Vc x * f x ^ 2 = (prs fun i j => 1 / ‖x i - x j‖) * f x ^ 2 - ∑ i ∈ range 7, Zc i * ∑ i_1, 1 / ‖x i_1 - RA i‖ * f x ^ 2 + Enn * f x ^ 2
  · rw [Vc, add_mul, sub_mul]; terms; rfl; simp only [div_eq_mul_inv]; reord; /-> ⊢ Enn * f x ^ 2 = Enn * f x ^ 2 -/ rfl
  --> ⊢ 1 / 2 * (↑(#G) * (2 * ∑ p ∈ range 14, Kn (φ p) (φ p))) + (↑(#G) * ∑ p ∈ range 14, ∑ q ∈ range 14, (2 * g p p q q - g p q q p) - ∑ i ∈ range 7, Zc i * (↑(#G) * (2 * ∑ p ∈ range 14, v i p p)) + Enn * ↑(#G)) < E * ↑(#G)
  · simp only [mul_left_comm (Zc _), ← mul_sum]; /-> ⊢ … + (… - ↑(#G) * (2 * ∑ i ∈ range 7, Zc i * ∑ p ∈ range 14, v i p p) + Enn * ↑(#G)) < E * ↑(#G) -/ linarith [mul_lt_mul_of_pos_left lt cp]
def Bf (i : ℕ) := gs (Ba i) (Bx i) (By i) (Bz i)
lemma Facts.upper (h : Facts) {E} (lt : Ekin-2*∑ A ∈ range 7, Zc A*Enuc A+Eee+Enn < E) : ∃ g, (molecule 28 14 nuclei).IsState g ∧ (molecule 28 14 nuclei).energy g < E := by
  have H : ∀ i < nB, H1 (Bf i) := fun i hi => gs_h1 (h.f0 i hi) ..
  have N i hi := (H i hi).ni
  --> N : ∀ i < nB, Ni (Bf i)
  have P {i j} (hi : i ∈ range nB) (hj : j ∈ range nB) := add_pos (h.f0 i (mr hi)) (h.f0 j (mr hj))
  --> P : ∀ {i j : ℕ}, i ∈ range nB → j ∈ range nB → 0 < Ba i + Ba j
  have bb {i j} (hi : i ∈ range nB) (hj : j ∈ range nB) x : Bf i x*Bf j x = BBf i j*gs (Ba i+Ba j) (BBx i j) (BBy i j) (BBz i j) x := gs_mul (P hi hj) ..
  have pr p q x : lc nB (BC p) Bf x*lc nB (BC q) Bf x = ∑ i ∈ range nB, ∑ j ∈ range nB, BC p i*BC q j*(BBf i j*gs (Ba i+Ba j) (BBx i j) (BBy i j) (BBz i j) x) := by
    rw [lc, lc, sum_mul_sum]; /-> ⊢ ∑ i ∈ range nB, ∑ j ∈ range nB, BC p i * Bf i x * (BC q j * Bf j x) = … -/ exact sum_congr rfl fun i hi => sum_congr rfl fun j hj => by rw [← bb hi hj]; /-> i : ℕ;  hi : i ∈ range nB;  j : ℕ;  hj : j ∈ range nB  ⊢ BC p i * Bf i x * (BC q j * Bf j x) = BC p i * BC q j * (Bf i x * Bf j x) -/ ring
  refine hartree (fun p => lc nB (BC p) Bf) (fun _ => lc_h1 H _) (gram_schmidt N Bc BS BL BC (fun p q => ?_) (fun j i => by rw [BL]) (fun j i => by rw [BC]) h.f1) _ _
    (fun A p q => (HI.sum _ fun i hi => HI.sum _ fun j hj => ((nuc_hi (P hi hj) (BBx i j) (BBy i j) (BBz i j) (Rx A) (Ry A) (Rz A)).cmul (BBf i j)).cmul (BC p i*BC q j)).cg (fun x => ?_) rfl)
    (fun p q r s => (HI.sum _ fun i hi => HI.sum _ fun j hj => HI.sum _ fun k hk => HI.sum _ fun l hl => (show HI _ (eri i j k l) from (cou_hi (P hi hj) (P hk hl) (BBx i j) (BBy i j) (BBz i j) (BBx k l) (BBy k l) (BBz k l)).cmul (BBf i j*BBf k l)).cmul (BC p i*BC q j*BC r k*BC s l)).cg (fun z => ?_) rfl) (lt_of_eq_of_lt ?_ lt)
  --> p q : ℕ  ⊢ ip (lc nB (Bc p) Bf) (lc nB (Bc q) Bf) = BS p q
  · rw [ip_bf N N fun i hi j hj => (ov_hi (add_pos (h.f0 i hi) (h.f0 j hj)) _ _ _ _ _ _).2, bf, BS]; /-> ⊢ ∑ i ∈ range nB, Bc p i * ∑ j ∈ range nB, Bc q j * ov (Ba i) (Ba j) (dd (Bx i - Bx j) (By i - By j) (Bz i - Bz j)) = ∑ i ∈ range nB, ∑ j ∈ range nB, Bc p i * Bc q j * ov (Ba i) (Ba j) (dd (Bx i - Bx j) (By i - By j) (Bz i - Bz j)) -/ reord
  --> A p q : ℕ;  x : Space
  --> ⊢ lc nB (BC p) Bf x * (lc nB (BC q) Bf x * (1 / ‖x - RA A‖)) = ∑ i ∈ range nB, ∑ i_1 ∈ range nB, BC p i * BC q i_1 * (BBf i i_1 * (gs (Ba i + Ba i_1) (BBx i i_1) (BBy i i_1) (BBz i i_1) x * (1 / √(d2 (Rx A) (Ry A) (Rz A) x))))
  · rw [← mul_assoc, pr, norm_dA, dA]; /-> ⊢ (∑ i ∈ range nB, ∑ j ∈ range nB, BC p i * BC q j * (BBf i j * gs (Ba i + Ba j) (BBx i j) (BBy i j) (BBz i j) x)) * (1 / √(d2 (Rx A) (Ry A) (Rz A) x)) = … -/ reord
  --> p q r s : ℕ;  z : Space × Space  ⊢ (long)
  · rw [d2w, pr, pr, norm_r2, r2_comm]; reord
  term1; swap; /-> ⊢ Enn = Enn -/ rfl
  term1; term1
  --> ⊢ ∑ p ∈ range 14, Kn (lc nB (BC p) Bf) (lc nB (BC p) Bf) = Ekin
  · simp only [Kn_bf H H fun i hi j hj => (Kn_gs (h.f0 i hi) _ _ _ (H j hj)).trans (kin_eq (h.f0 i hi) (h.f0 j hj) ..), bf, Ekin, BD]; /-> ⊢ ∑ x ∈ range 14, ∑ x_1 ∈ range nB, BC x x_1 * ∑ x_2 ∈ range nB, BC x x_2 * kin (Ba x_1) (Ba x_2) (dd (Bx x_1 - Bx x_2) (By x_1 - By x_2) (Bz x_1 - Bz x_2)) = ∑ i ∈ range nB, ∑ j ∈ range nB, (∑ p ∈ range 14, BC p i * BC p j) * kin (Ba i) (Ba j) (dd (Bx i - Bx j) (By i - By j) (Bz i - Bz j)) -/ reord
  --> ⊢ 2 * ∑ A ∈ range 7, Zc A * ∑ p ∈ range 14, ∑ i ∈ range nB, ∑ i_1 ∈ range nB, BC p i * BC p i_1 * (BBf i i_1 * (p32 (π / (Ba i + Ba i_1)) * (2 / √π * ei (1 / √(1 / (Ba i + Ba i_1))) (dd (BBx i i_1 - Rx A) (BBy i i_1 - Ry A) (BBz i i_1 - Rz A))))) = 2 * ∑ A ∈ range 7, Zc A * Enuc A
  · refine congrArg _ ?_; sc1; refine congrArg _ ?_; simp only [Enuc, BD]; /-> x✝¹ : ℕ;  x✝ : x✝¹ ∈ range 7  ⊢ (long) -/ reord
  --> ⊢ ∑ p ∈ range 14, ∑ q ∈ range 14, (2 * ∑ i ∈ range nB, ∑ i_1 ∈ range nB, ∑ i_2 ∈ range nB, ∑ i_3 ∈ range nB, BC p i * BC p i_1 * BC q i_2 * BC q i_3 * eri i i_1 i_2 i_3 - ∑ i ∈ range nB, ∑ i_1 ∈ range nB, ∑ i_2 ∈ range nB, ∑ i_3 ∈ range nB, BC p i * BC q i_1 * BC q i_2 * BC p i_3 * eri i i_1 i_2 i_3) = Eee
  have s1 i j k l : eri i j k l = eri j i k l := by simp only [eri, BBf, BBx, BBy, BBz, pf, mid, add_comm (Ba j), mul_comm (Ba j) (Ba i), add_comm (Ba j*_), dd_comm (Bx j)]
  have s2 i j k l : eri i j k l = eri i j l k := by simp only [eri, BBf, BBx, BBy, BBz, pf, mid, add_comm (Ba l), mul_comm (Ba l) (Ba k), add_comm (Ba l*_), dd_comm (Bx l)]
  have bs i j : BD i j = BD j i := sum_congr rfl fun _ _ => mul_comm _ _
  have t i j := tri nB (fun k l => (2*BD i j*BD k l-(BD i l*BD j k+BD i k*BD j l)/2)*eri i j k l) fun k l => by rw [s2, bs k l]; /-> i j k l : ℕ  ⊢ (2 * BD i j * BD l k - (BD i l * BD j k + BD i k * BD j l) / 2) * eri i j l k = (2 * BD i j * BD l k - (BD i k * BD j l + BD i l * BD j k) / 2) * eri i j l k -/ ring
  --> t : ∀ (i j : ℕ), (∑ i_1 ∈ range nB, ∑ j_1 ∈ range nB, if j_1 ≤ i_1 then tw i_1 j_1 * ((2 * BD i j * BD i_1 j_1 - (BD i j_1 * BD j i_1 + BD i i_1 * BD j j_1) / 2) * eri i j i_1 j_1) else 0) = ∑ i_1 ∈ range nB, ∑ j_1 ∈ range nB, (2 * BD i j * BD i_1 j_1 - (BD i j_1 * BD j i_1 + BD i i_1 * BD j j_1) / 2) * eri i j i_1 j_1
  have s3 i j k l : eri i j k l = eri k l i j := by
    rw [eri, eri, dd_comm, cou, cou, add_comm (1/(Ba i+Ba j))]; /-> ⊢ BBf i j * BBf k l * (p32 (π / (Ba i + Ba j)) * p32 (π / (Ba k + Ba l)) * (2 / √π * ei (1 / √(1 / (Ba k + Ba l) + 1 / (Ba i + Ba j))) (dd (BBx k l - BBx i j) (BBy k l - BBy i j) (BBz k l - BBz i j)))) = BBf k l * BBf i j * (p32 (π / (Ba k + Ba l)) * p32 (π / (Ba i + Ba j)) * (2 / √π * ei (1 / √(1 / (Ba k + Ba l) + 1 / (Ba i + Ba j))) (dd (BBx k l - BBx i j) (BBy k l - BBy i j) (BBz k l - BBz i j)))) -/ ring
  have s4 i k : Eik i k = Eik k i := by
    have m i k : Eik i k = ∑ j ∈ range nB, ∑ l ∈ range nB, if j ≤ i then tw i j*(if l ≤ k then tw k l*((2*BD i j*BD k l-(BD i l*BD j k+BD i k*BD j l)/2)*eri i j k l) else 0) else 0 := by
      simp only [Eik, sum_ite_irrel, sum_const_zero, ← mul_sum]
    rw [m, m, sum_comm]; refine sum_congr rfl fun l _ => sum_congr rfl fun j _ => ?_
    --> l : ℕ;  x✝¹ : l ∈ range nB;  j : ℕ;  x✝ : j ∈ range nB
    --> ⊢ (if j ≤ i then tw i j * if l ≤ k then tw k l * ((2 * BD i j * BD k l - (BD i l * BD j k + BD i k * BD j l) / 2) * eri i j k l) else 0 else 0) = if l ≤ k then tw k l * if j ≤ i then tw i j * ((2 * BD k l * BD i j - (BD k j * BD l i + BD k i * BD l j) / 2) * eri k l i j) else 0 else 0
    rw [s3 k l, bs k j, bs l i, bs k i, bs l j]; /-> ⊢ … = if l ≤ k then tw k l * if j ≤ i then tw i j * ((2 * BD k l * BD i j - (BD j k * BD i l + BD i k * BD j l) / 2) * eri i j k l) else 0 else 0 -/ split_ifs <;> ring
  have s5 : Eee = ∑ i ∈ range nB, ∑ j ∈ range nB, if j ≤ i then tw i j*∑ k ∈ range nB, ∑ l ∈ range nB, (if l ≤ k then tw k l*((2*BD i j*BD k l-(BD i l*BD j k+BD i k*BD j l)/2)*eri i j k l) else 0) else 0 := by
    rw [Eee, sum_comm, tri _ _ s4]; sc1; simp only [Eik]; rw [sum_comm]; simp only [sum_ite_irrel, sum_const_zero, ← mul_sum]
  simp only [s5, t]; rw [tri _ _ fun i j => by sc1; sc1; rw [s1, bs i j]; /-> i j x✝³ : ℕ;  x✝² : x✝³ ∈ range nB;  x✝¹ : ℕ;  x✝ : x✝¹ ∈ range nB  ⊢ (2 * BD j i * BD x✝³ x✝¹ - (BD i x✝¹ * BD j x✝³ + BD i x✝³ * BD j x✝¹) / 2) * eri j i x✝³ x✝¹ = (2 * BD j i * BD x✝³ x✝¹ - (BD j x✝¹ * BD i x✝³ + BD j x✝³ * BD i x✝¹) / 2) * eri j i x✝³ x✝¹ -/ ring]
  --> ⊢ … = ∑ i ∈ range nB, ∑ j ∈ range nB, ∑ i_1 ∈ range nB, ∑ j_1 ∈ range nB, (2 * BD i j * BD i_1 j_1 - (BD i j_1 * BD j i_1 + BD i i_1 * BD j j_1) / 2) * eri i j i_1 j_1
  simp only [mul_sum, ← sum_sub_distrib]; rw [pl3]; refine sum_congr rfl fun i _ => ?_; rw [pl3]; refine sum_congr rfl fun j _ => ?_
  --> i : ℕ;  x✝¹ : i ∈ range nB;  j : ℕ;  x✝ : j ∈ range nB
  --> ⊢ ∑ x ∈ range 14, ∑ y ∈ range 14, ∑ x_1 ∈ range nB, ∑ x_2 ∈ range nB, (2 * (BC x i * BC x j * BC y x_1 * BC y x_2 * eri i j x_1 x_2) - BC x i * BC y j * BC y x_1 * BC x x_2 * eri i j x_1 x_2) = …
  trans ∑ k ∈ range nB, ∑ l ∈ range nB, (2*(BD i j*BD k l*eri i j k l)-BD i l*BD j k*eri i j k l)
  --> ⊢ … = ∑ k ∈ range nB, ∑ l ∈ range nB, (2 * (BD i j * BD k l * eri i j k l) - BD i l * BD j k * eri i j k l)
  · simp only [BD, sum_sub_distrib]; terms <;> reord
  --> ⊢ ∑ k ∈ range nB, ∑ l ∈ range nB, (2 * (BD i j * BD k l * eri i j k l) - BD i l * BD j k * eri i j k l) = …
  have e k l : (2*BD i j*BD k l-(BD i l*BD j k+BD i k*BD j l)/2)*eri i j k l = 2*(BD i j*BD k l*eri i j k l)-1/2*(BD i l*BD j k*eri i j k l)-1/2*(BD i k*BD j l*eri i j l k) := by rw [s2 i j l]; /-> ⊢ … = … - 1 / 2 * (BD i k * BD j l * eri i j k l) -/ ring
  simp only [e, sum_sub_distrib, ← mul_sum]; rw [sum_comm (f := fun k l => BD i k*BD j l*eri i j l k)]; /-> ⊢ 2 * ∑ i_1 ∈ range nB, ∑ i_2 ∈ range nB, BD i j * BD i_1 i_2 * eri i j i_1 i_2 - ∑ x ∈ range nB, ∑ x_1 ∈ range nB, BD i x_1 * BD j x * eri i j x x_1 = 2 * ∑ i_1 ∈ range nB, ∑ i_2 ∈ range nB, BD i j * BD i_1 i_2 * eri i j i_1 i_2 - 1 / 2 * ∑ i_1 ∈ range nB, ∑ i_2 ∈ range nB, BD i i_2 * BD j i_1 * eri i j i_1 i_2 - 1 / 2 * ∑ y ∈ range nB, ∑ x ∈ range nB, BD i x * BD j y * eri i j y x -/ ring
lemma Facts.final (h : Facts) {L U : ℝ} (a : L ≤ 0) (b : L ≤ Enn+378*wconst-Eons+28*mu-Esos-2*Epauli) (c : Ekin-2*∑ A ∈ range 7, Zc A*Enuc A+Eee+Enn < U) : Claim L ∧ ¬Claim U := by
  obtain ⟨g, s, e⟩ := h.upper c
  --> g : (Fin 28 → Space) → ℝ;  s : (molecule 28 14 nuclei).IsState g
  --> e : (molecule 28 14 nuclei).energy g < U
  have l : L ∈ lowerBounds ((molecule 28 14 nuclei).energy '' {ψ | (molecule 28 14 nuclei).IsState ψ}) := by
    rintro _ ⟨f, k, rfl⟩; /-> f : (Fin 28 → Space) → ℝ;  k : f ∈ {ψ | (molecule 28 14 nuclei).IsState ψ}  ⊢ L ≤ (molecule 28 14 nuclei).energy f -/ exact (le_min a b).trans (h.lower k)
  exact ⟨le_csInf ⟨_, g, s, rfl⟩ l, not_le.2 ((csInf_le ⟨L, l⟩ ⟨g, s, rfl⟩).trans_lt e)⟩
theorem main : Facts → Claim (-364.082) ∧ ¬Claim (-352.5135) :=
  fun h => h.final (by norm_num) h.f21 h.f2
```
